# The best site for a proton on BeNH: bounds proved in Lean

## Problem

I want rigorous lower and upper bounds on the infimum of the ground-state energy of BeNH (12 electrons) together with a proton, in hartree, over all positions of the added nucleus. The other nuclei stay at the positions that the Lean file below lists in bohr. The Hamiltonian is the nonrelativistic Coulomb one, with point nuclei clamped at each geometry, and the energy includes their repulsion.

## Result

The exact value is between -73.1965 and -69.85566. The bounds differ by 4.6% of the size of the lower one.

## The claim in Lean 4

```lean
import Mathlib

open MeasureTheory

abbrev Space := EuclideanSpace ℝ (Fin 3)

/-- `N` quantum particles: their masses, their potential energy, and a condition on their wave function. -/
structure Particles (N : ℕ) where
  mass : Fin N → ℝ
  potential : (Fin N → Space) → ℝ
  Allowed : ((Fin N → Space) → ℝ) → Prop

def Particles.IsState {N : ℕ} (S : Particles N) (ψ : (Fin N → Space) → ℝ) : Prop :=
  ContDiff ℝ (⊤ : ℕ∞) ψ ∧ HasCompactSupport ψ ∧ S.Allowed ψ ∧ ∫ x, ψ x ^ 2 = 1

noncomputable def kinetic {N : ℕ} (mass : Fin N → ℝ) (ψ : (Fin N → Space) → ℝ)
    (x : Fin N → Space) : ℝ :=
  ∑ i, ∑ k, fderiv ℝ ψ x (Pi.single i (EuclideanSpace.single k 1)) ^ 2 / (2 * mass i)

noncomputable def Particles.energy {N : ℕ} (S : Particles N) (ψ : (Fin N → Space) → ℝ) : ℝ :=
  ∫ x, (kinetic S.mass ψ x + S.potential x * ψ x ^ 2)

noncomputable def Particles.groundEnergy {N : ℕ} (S : Particles N) : ℝ :=
  sInf (S.energy '' {ψ | S.IsState ψ})

/-- The Pauli principle for electrons, of which the first `up` have spin up and the rest spin down. -/
def Pauli {N : ℕ} (up : ℕ) (ψ : (Fin N → Space) → ℝ) : Prop :=
  ∀ i j : Fin N, i ≠ j → (i.val < up ↔ j.val < up) → ∀ x, ψ (x ∘ Equiv.swap i j) = -ψ x

/-- The Coulomb energy of electrons at `x`, among nuclei given as (charge, position). -/
noncomputable def coulomb {N : ℕ} (nuclei : List (ℝ × Space)) (x : Fin N → Space) : ℝ :=
  ∑ i, ((∑ j ∈ Finset.Iio i, 1 / ‖x i - x j‖) - (nuclei.map fun n => n.1 / ‖x i - n.2‖).sum)

/-- The Coulomb repulsion of the nuclei, with each pair counted once. -/
noncomputable def nuclearRepulsion : List (ℝ × Space) → ℝ
  | [] => 0
  | n :: rest => (rest.map fun m => n.1 * m.1 / ‖n.2 - m.2‖).sum + nuclearRepulsion rest

/-- `N` electrons, `up` of them with spin up, among fixed nuclei. -/
noncomputable def molecule (N up : ℕ) (nuclei : List (ℝ × Space)) : Particles N where
  mass _ := 1
  potential x := coulomb nuclei x + nuclearRepulsion nuclei
  Allowed := Pauli up

/-- The same particles, with a further condition on their wave function. -/
def Particles.restrict {N : ℕ} (S : Particles N) (P : ((Fin N → Space) → ℝ) → Prop) : Particles N :=
  { S with Allowed := fun ψ => S.Allowed ψ ∧ P ψ }

/-- The same particles, with `V` added to their potential energy. -/
def Particles.perturb {N : ℕ} (S : Particles N) (V : (Fin N → Space) → ℝ) : Particles N :=
  { S with potential := fun x => S.potential x + V x }

/-- The energy levels, by the min-max principle. They are counted from 0, with multiplicity. -/
noncomputable def Particles.level {N : ℕ} (S : Particles N) (k : ℕ) : ℝ :=
  sInf {E | ∃ ψ : Fin (k + 1) → (Fin N → Space) → ℝ, ∀ c : Fin (k + 1) → ℝ, ∑ a, c a ^ 2 = 1 →
    S.IsState (∑ a, c a • ψ a) ∧ S.energy (∑ a, c a • ψ a) ≤ E}

noncomputable def mean {N : ℕ} (f ψ : (Fin N → Space) → ℝ) : ℝ :=
  ∫ x, f x * ψ x ^ 2

/-- The value of `A` in the ground state, or its least value if there are several: the lower limit of
`A ψ` as the energy of `ψ` tends to the lowest. -/
noncomputable def Particles.groundValue {N : ℕ} (S : Particles N) (A : ((Fin N → Space) → ℝ) → ℝ) : ℝ :=
  sSup {a | ∃ ε > 0, ∀ ψ, S.IsState ψ → S.energy ψ ≤ S.groundEnergy + ε → a ≤ A ψ}

noncomputable def nuclei : List (ℝ × Space) :=
  [(7, !₂[0, 0, 1.472]), (4, !₂[0, 0, -1.561]), (1, !₂[0, 0, -4.06])]

noncomputable def quantity : ℝ :=
  sInf ((fun p => (molecule 12 6 ((1, p) :: nuclei)).groundEnergy) '' {p | ∀ n ∈ nuclei, p ≠ n.2})

def Claim (bound : ℝ) : Prop :=
  bound ≤ quantity
```

## Numerical facts

These assertions were checked in ball arithmetic. The proof assumes them, as the proposition `Facts` about exact real numbers, with their definitions in the namespace `Numerics`. A body of `...` stands for an array in the certificate.

```python
# Certificate for bounds on the energy of HBeN plus a proton.
def nat(k: Nat) -> Nat: ...
def par(k: Nat) -> Real: ...
nA = nat(0)   # active functions (the first of the fixed basis)
nB = nat(1)   # fixed basis
nV = nat(2)   # functions that move with the proton
nT = nat(3)   # planar factors
nZ = nat(4)   # axial factors
nX = nB + nV
nK = nB + nA
cc = par(0)   # H = T + cc
assert nA <= nB and 0 < cc and nA <= 100

def dl(i: Nat, j: Nat) -> Real:
    return 1 if i == j else 0
def ZN(A: Nat) -> Real:
    return 7 if A == 0 else 4 if A == 1 else 1
def zN(A: Nat) -> Real:
    return 1.472 if A == 0 else -1.561 if A == 1 else -4.06

# ---------- radial Gaussian sums ----------
# 0-2 nuclear clouds, 3 proton cloud, 4 far cloud, 5 kernel w, 6-8 Jensen of 9-11, 12 empty, 13-15 u_A, 16-18 u_p,
# 19 u_far, 20 pair potential, 21-28 their reciprocals, 29-34 monotone majorants, 35 far local, 36-37 upper bound
def wc(k: Nat) -> Real: ...
def wt(k: Nat) -> Real: ...
def cq(f: Nat, c: Nat) -> Real: ...
def cw(f: Nat, c: Nat) -> Real: ...
def dn(f: Nat) -> Nat: ...
def dc(f: Nat, k: Nat) -> Real: ...
def de(f: Nat, k: Nat) -> Real: ...
def hl(l: Nat) -> Nat: ...
nw = nat(5)
def fn(f: Nat) -> Nat:
    return 4 * nw if f < 6 else dn(f + 3) if f < 9 else 0 if f == 12 else dn(f)
def jen(l: Nat, a: Real) -> Real:
    return exp(a * (hl(l) / 8) ** 2 / 2)
def nm(t: Real) -> Real:
    return 1 / sqrt(t) ** 3
@table(38, 128)
def fe(f: Nat, k: Nat) -> Real:
    return 1 / (wt(k % nw) + cw(f, k // nw)) if f < 6 else de(f + 3, k) if f < 9 else de(f, k)
@table(38, 128)
def fc(f: Nat, k: Nat) -> Real:
    return cq(f, k // nw) * wc(k % nw) * nm(wt(k % nw) + cw(f, k // nw)) if f < 6 else dc(f + 3, k) * jen(f - 6, de(f + 3, k)) if f < 9 else dc(f, k)
assert all(0 <= fe(f, k) for f in range(38) for k in range(fn(f)))
assert all(0 <= wc(k) and 0 < wt(k) for k in range(nw)) and all(0 < wt(k) / 2 + cw(f, c) for f in range(6) for c in range(4) for k in range(nw)) and all(cq(5, c) == dl(c, 0) and cw(5, c) == 0 for c in range(4))
ns = nat(6)
@table(ns + 1)
def sn(i: Nat) -> Real:
    return 0 if i == 0 else exp(i / 400 - 42)
@table(38, ns + 1)
def gv(f: Nat, i: Nat) -> Real:
    return sum(fc(f, k) * exp(-fe(f, k) * sn(i)) for k in range(fn(f)))
@table(38, ns)
def ge(f: Nat, i: Nat) -> Real:
    return sum(abs(fc(f, k)) * (exp(-fe(f, k) * sn(i)) * (fe(f, k) * (sn(i + 1) - sn(i))) ** 2) for k in range(fn(f)))
def gtv(f: Nat) -> Real:
    return sum(fc(f, k) * (0 if 0 < fe(f, k) else real(1)) for k in range(fn(f)))
def gte(f: Nat) -> Real:
    return sum(abs(fc(f, k)) * (exp(-fe(f, k) * sn(ns)) if 0 < fe(f, k) else 0) for k in range(fn(f)))
# flux number k: strength xk, range xb, kinetic weight xe exp(-xa s), constant x0
def xk(k: Nat) -> Real: ...
def xb(k: Nat) -> Real: ...
def xa(k: Nat) -> Real: ...
def xe(k: Nat) -> Real: ...
def x0(k: Nat) -> Real: ...
assert all(0 <= xk(k) and 0 <= xa(k) and xa(k) <= xb(k) and 0 < xe(k) for k in range(22))
# nonnegative for all i <= ns means z/r + x0 + f - g - h <= flux
def mg(z: Real, k: Nat, f: Nat, g: Nat, h: Nat, i: Nat) -> Real:
    a = 2 * xb(k) - xa(k)
    w = xk(k) ** 2 / (2 * xe(k))
    def B(j: Nat) -> Real:
        return gv(g, j) + gv(h, j) - gv(f, j) - x0(k) - w * exp(-a * sn(j)) - (ge(f, i) + ge(g, i) + ge(h, i))
    y = xk(k) * exp(-xb(k) * sn(min(i + 1, ns))) - z - xk(k) * xb(k) * sn(min(i + 1, ns)) * exp(-xb(k) * sn(i))
    return min(y + sqrt(sn(i)) * B(i), min(y * (3 - sn(i) / sn(i + 1)) / 2 + sqrt(sn(i + 1)) * B(i), y + sqrt(sn(i + 1)) * B(i + 1))) if i < ns else (
        gtv(g) + gtv(h) - gtv(f) - x0(k) - w * exp(-a * sn(ns)) - (gte(f) + gte(g) + gte(h)) - (abs(z) + xk(k)) / sqrt(sn(ns)))
assert 0 < ns and all(
    all(0 <= mg(ZN(A), A, 12, A, 13 + A, i) for i in range(ns + 1)) and
    all(0 <= mg(1, 3 + A, 12, 12, 9 + A, i) for i in range(ns + 1)) and
    all(0 <= mg(0, 6 + A, 6 + A, 3, 16 + A, i) for i in range(ns + 1)) and
    all(0 <= mg(0, 9 + A, 13 + A, 12, 29 + A, i) for i in range(ns + 1)) and
    all(0 <= mg(0, 12 + A, 16 + A, 12, 32, i) for i in range(ns + 1)) and
    xk(6 + A) == 0 and x0(3 + A) == 0 and x0(9 + A) == 0 and x0(12 + A) == 0 for A in range(3))
assert (all(0 <= mg(1, 15, 12, 4, 19, i) for i in range(ns + 1)) and all(0 <= mg(0, 16, 34, 12, 12, i) for i in range(ns + 1)) and
        all(0 <= mg(0, 21, 19, 12, 34, i) for i in range(ns + 1)) and x0(21) == 0 and
        all(0 <= mg(0, 17, 19, 12, 35, i) for i in range(ns + 1)))
# function 33 is minus the pair potential
assert (all(0 <= mg(-1, 18, 5, 12, 33, i) for i in range(ns + 1)) and xk(18) == 0 and fn(33) == fn(20) and
        all(fc(33, k) == -fc(20, k) and fe(33, k) == fe(20, k) for k in range(fn(20))))
assert (all(0 <= mg(1, 19, 12, 12, 36, i) for i in range(ns + 1)) and all(0 <= mg(-1, 20, 37, 12, 12, i) for i in range(ns + 1)) and
        xk(20) == 0 and x0(19) == 0 and x0(20) == 0)
assert all(all(0 < gv(13 + f, i + j) - ge(13 + f, i) and 1 <= (gv(13 + f, i + j) - ge(13 + f, i)) * (gv(21 + f, i + j) - ge(21 + f, i))
               for i in range(ns) for j in range(2)) and
           0 < gtv(13 + f) - gte(13 + f) and 1 <= (gtv(13 + f) - gte(13 + f)) * (gtv(21 + f) - gte(21 + f)) for f in range(8))

# ---------- one-electron integrals ----------
def ty(i: Nat) -> Nat: ...
def zt(i: Nat) -> Nat: ...
def ta(t: Nat) -> Real: ...
def tn(t: Nat) -> Real: ...
def ts(t: Nat) -> Nat: ...
def tv(t: Nat) -> Nat: ...
def za(t: Nat) -> Real: ...
def z0(t: Nat) -> Real: ...
def zv(t: Nat) -> Nat: ...
nE = nat(29)   # with auxiliary functions
assert nX <= nE and all(0 < ta(ty(i)) and 0 < za(zt(i)) and ts(ty(i)) < 13 for i in range(nE))
assert all(tv(ty(i)) == (0 if i < nB else 1) and zv(zt(i)) == (0 if i < nB else 1) for i in range(nX))
def sp(s: Nat) -> Nat:
    return (s - 1) % 2
def nt(s: Nat) -> Nat:
    return ((s + 1) // 2 + 2 - sp(s)) // 2
def oy(s: Nat, t: Nat) -> Nat:
    return 2 * t + sp(s)
def ox(s: Nat, t: Nat) -> Nat:
    return (s + 1) // 2 - oy(s, t)
@table(13, 4)
def cf(s: Nat, t: Nat) -> Real:
    return (-1) ** t * choose((s + 1) // 2, oy(s, t))
def mom1(v: Real, s: Real, j: Nat) -> Real:
    return 1 if j == 0 else (0 if v == 0 else v * mom1(v, s, j - 1)) + (0 if j == 1 else (j - 1) * s * mom1(v, s, j - 2))
def mom(u: Real, v: Real, p: Real, q: Real, s: Real, i: Nat, j: Nat) -> Real:
    return mom1(v, s, j) if i == 0 else ((0 if u == 0 else u * mom(u, v, p, q, s, i - 1, j)) + (0 if i == 1 else (i - 1) * p * mom(u, v, p, q, s, i - 2, j))
                                         + (0 if j == 0 else j * q * mom(u, v, p, q, s, i - 1, j - 1)))
def I1o(a: Real, A: Real, i: Nat, b: Real, B: Real, j: Nat, c: Real, C: Real) -> Real:
    g = a + b + c
    p = -2 * a / g
    q = -2 * b / g
    return sqrt(pi / g) * exp(-(a * b * (A - B) ** 2 + c * (a * (A - C) ** 2 + b * (B - C) ** 2)) / g) * mom(
        p * (b * (B - A) + c * (C - A)), q * (a * (A - B) + c * (C - B)), p * (b + c), -p * b, q * (a + c), i, j)
def I1z(a: Real, A: Real, b: Real, B: Real, c: Real, C: Real) -> Real:
    g = a + b + c
    return sqrt(pi / g) * exp(-(a * b * (A - B) ** 2 + c * (a * (A - C) ** 2 + b * (B - C) ** 2)) / g)
def I1(a: Real, A: Real, i: Nat, b: Real, B: Real, j: Nat, c: Real, C: Real) -> Real:
    return I1z(a, A, b, B, c, C) if i + j == 0 else I1o(a, A, i, b, B, j, c, C)
def P2(x: Real, c: Real, C: Real, s: Nat, dx: Nat, dy: Nat, t: Nat, ex: Nat, ey: Nat) -> Real:
    return tn(s) * tn(t) * sum(cf(ts(s), k) * cf(ts(t), l) * I1(ta(s), tv(s) * x, ox(ts(s), k) + dx, ta(t), tv(t) * x, ox(ts(t), l) + ex, c, C)
                               * I1(ta(s), 0, oy(ts(s), k) + dy, ta(t), 0, oy(ts(t), l) + ey, c, 0) for k in range(nt(ts(s))) for l in range(nt(ts(t))))
def Z1(z: Real, c: Real, C: Real, s: Nat, d: Nat, t: Nat, e: Nat) -> Real:
    return I1(za(s), z0(s) + zv(s) * z, d, za(t), z0(t) + zv(t) * z, e, c, C)
def PS(x: Real, c: Real, C: Real, s: Nat, t: Nat) -> Real:
    return P2(x, c, C, s, 0, 0, t, 0, 0)
def PT(x: Real, c: Real, C: Real, s: Nat, t: Nat) -> Real:
    return P2(x, c, C, s, 1, 0, t, 1, 0) + P2(x, c, C, s, 0, 1, t, 0, 1)
# proton at (x, 0, z), Gaussian weight of exponent c at (X, 0, Z)
def Sg(x: Real, z: Real, c: Real, X: Real, Z: Real, i: Nat, j: Nat) -> Real:
    return PS(x, c, X, ty(i), ty(j)) * Z1(z, c, Z, zt(i), 0, zt(j), 0)
def Tg(x: Real, z: Real, c: Real, X: Real, Z: Real, i: Nat, j: Nat) -> Real:
    return (PT(x, c, X, ty(i), ty(j)) * Z1(z, c, Z, zt(i), 0, zt(j), 0) + PS(x, c, X, ty(i), ty(j)) * Z1(z, c, Z, zt(i), 1, zt(j), 1)) / 2
@table(nX, nX)
def S0(i: Nat, j: Nat) -> Real:
    return Sg(0, 0, 0, 0, 0, i, j)
@table(nX, nX)
def H0(i: Nat, j: Nat) -> Real:
    return Tg(0, 0, 0, 0, 0, i, j) + cc * S0(i, j)

# ---------- two-electron integrals ----------
def mo2(s: Real, p: Real, q: Real, i: Nat, j: Nat) -> Real:
    return mom1(0, s, i) if j == 0 else p * mo2(s, p, q, i + 1, j - 1) + (0 if j == 1 else (j - 1) * q * mo2(s, p, q, i, j - 2))
def E3(g: Real, h: Real, d: Real, c: Real, i: Nat, j: Nat, k: Nat, l: Nat) -> Real:
    B = h + c
    D = g * B + c * h
    s = B / (2 * D)
    p = c / B
    q = 1 / (2 * B)
    return exp(-d * c / D) / (D * sqrt(D)) * mo2(s, p, q, i, j) * mo2(s, p, q, k, l)
@table(nB, nB)
def pg(p: Nat, r: Nat) -> Real:
    return ta(ty(p)) + ta(ty(r))
@table(nB, nB)
def pc(p: Nat, r: Nat) -> Real:
    return (ta(ty(p)) * z0(zt(p)) + ta(ty(r)) * z0(zt(r))) / pg(p, r)
def mc(t: Nat) -> Real:
    return tn(t) * (-2 * ta(t)) ** ((ts(t) + 1) // 2)
@table(nB, nB)
def pk(p: Nat, r: Nat) -> Real:
    return mc(ty(p)) * mc(ty(r)) * exp(-ta(ty(p)) * ta(ty(r)) * (z0(zt(p)) - z0(zt(r))) ** 2 / pg(p, r))
assert all(za(zt(i)) == ta(ty(i)) for i in range(nX))
def E4(f: Nat, p: Nat, r: Nat, q: Nat, s: Nat, a: Nat, b: Nat, c: Nat, d: Nat) -> Real:
    i = ox(ts(ty(p)), a) + ox(ts(ty(r)), b)
    j = ox(ts(ty(q)), c) + ox(ts(ty(s)), d)
    k = oy(ts(ty(p)), a) + oy(ts(ty(r)), b)
    l = oy(ts(ty(q)), c) + oy(ts(ty(s)), d)
    def F(e: Real) -> Real:
        return sum(fc(f, t) * E3(pg(p, r), pg(q, s), e, fe(f, t), i, j, k, l) for t in range(fn(f)))
    return 0 if (i + j) % 2 == 1 or (k + l) % 2 == 1 else (
        pi ** 3 * pk(p, r) * pk(q, s) * cf(ts(ty(p)), a) * cf(ts(ty(r)), b) * cf(ts(ty(q)), c) * cf(ts(ty(s)), d) * F(pg(p, r) * pg(q, s) * (pc(p, r) - pc(q, s)) ** 2))
def ERI(f: Nat, p: Nat, r: Nat, q: Nat, s: Nat) -> Real:
    return sum(E4(f, p, r, q, s, a, b, c, d) for a in range(nt(ts(ty(p)))) for b in range(nt(ts(ty(r)))) for c in range(nt(ts(ty(q)))) for d in range(nt(ts(ty(s)))))

# ---------- upper bound: one determinant ----------
nU = nat(7)
def ui(a: Nat) -> Nat: ...
def uc(k: Nat, a: Nat) -> Real: ...
# Gram-Schmidt within each spin; orbitals below t are finished
@table(13, 12, nU)
def gsm(t: Nat, k: Nat, a: Nat) -> Real:
    return uc(k, a) if t == 0 else gsm(t - 1, k, a) - (
        sum(gsm(t - 1, t - 1, b) * S0(ui(b), ui(c)) * gsm(t - 1, k, c) for b in range(nU) for c in range(nU)) /
        sum(gsm(t - 1, t - 1, b) * S0(ui(b), ui(c)) * gsm(t - 1, t - 1, c) for b in range(nU) for c in range(nU))
        if t <= k and (t - 1) // 6 == k // 6 else 0) * gsm(t - 1, t - 1, a)
@table(12)
def un(k: Nat) -> Real:
    return sum(gsm(k, k, b) * S0(ui(b), ui(c)) * gsm(k, k, c) for b in range(nU) for c in range(nU))
@table(12, nU)
def uo(k: Nat, a: Nat) -> Real:
    return gsm(k, k, a) / sqrt(un(k))
@table(2, nU, nU)
def uD(s: Nat, a: Nat, b: Nat) -> Real:
    return sum(uo(6 * s + k, a) * uo(6 * s + k, b) for k in range(6))
@table(nU, nU, nU, nU)
def UT(p: Nat, r: Nat, q: Nat, s: Nat) -> Real:
    return ERI(36, ui(p), ui(r), ui(q), ui(s)) if r <= p and s <= q and q <= p else 0
def UE(p: Nat, r: Nat, q: Nat, s: Nat) -> Real:
    return UT(max(p, r), min(p, r), max(q, s), min(q, s)) if max(q, s) <= max(p, r) else UT(max(q, s), min(q, s), max(p, r), min(p, r))
@table(nU, nU)
def uh(a: Nat, b: Nat) -> Real:
    return (1 + 11 / 2 * xe(19)) * Tg(0, 0, 0, 0, 0, ui(a), ui(b)) - sum(
        ZN(A) * sum(fc(37, k) * Sg(0, 0, fe(37, k), 0, zN(A), ui(a), ui(b)) for k in range(fn(37))) for A in range(3)) - sum(
        fc(37, k) * Sg(0, 0, fe(37, k), 0, par(1), ui(a), ui(b)) for k in range(fn(37)))
ENN = 28 / 3.033 + 7 / 5.532 + 4 / 2.499
EU = (sum(uo(k, a) * uh(a, b) * uo(k, b) for k in range(12) for a in range(nU) for b in range(nU)) +
      sum(uD(s, p, r) * uD(t, q, u) * (UE(p, r, q, u) - dl(s, t) * UE(p, u, q, r))
          for s in range(2) for t in range(2) for p in range(nU) for r in range(nU) for q in range(nU) for u in range(nU)) / 2 +
      ENN + sum(ZN(A) / (par(1) - zN(A)) for A in range(3)))
assert all(ui(a) < nB for a in range(nU)) and all(0 < un(k) for k in range(12)) and 2 < par(1) and show(EU) < -69.85566

# ---------- pair repulsion: G conditions ----------
nP = nA * nA
@table(nA, nA, nA, nA)
def RT(p: Nat, r: Nat, q: Nat, s: Nat) -> Real:
    return ERI(28, p, r, q, s) if r <= p and s <= q and q <= p else 0
def RE(p: Nat, r: Nat, q: Nat, s: Nat) -> Real:
    return RT(max(p, r), min(p, r), max(q, s), min(q, s)) if max(q, s) <= max(p, r) else RT(max(q, s), min(q, s), max(p, r), min(p, r))
# the multipliers are stored in orthonormal orbitals, by blocks
nG = nat(8)
def gb(g: Nat) -> Nat: ...
def go(b: Nat) -> Nat: ...
def gz(b: Nat) -> Nat: ...
def grow(g: Nat) -> Nat: ...
def zb0(t: Nat, k: Nat) -> Nat: ...
def zb1(t: Nat, k: Nat) -> Nat: ...
def zb2(t: Nat, k: Nat) -> Nat: ...
def gl(w: Nat, g: Nat) -> Nat: ...
def gi(w: Nat, g: Nat, u: Nat) -> Nat: ...
def gp(w: Nat, g: Nat) -> Nat: ...
def gc(p: Nat, u: Nat) -> Real: ...
def zig(k: Nat) -> Real:
    return real(k // 2) if k % 2 == 0 else -real(k // 2 + 1)
def ZD(t: Nat, k: Nat) -> Real:
    return zig(zb0(t, k) + 256 * zb1(t, k) + 65536 * zb2(t, k)) * par(2)
@table(nG, 2, gz(0))
def Za(g: Nat, t: Nat, j: Nat) -> Real:
    o = go(gb(g))
    return sum(gc(gp(0, g), u) * ZD(t, grow(o + max(gi(0, g, u), j)) + min(gi(0, g, u), j)) for u in range(gl(0, g))) if j < gz(gb(g)) else 0
@table(nG, 2, gz(0))
def Zb(g: Nat, t: Nat, j: Nat) -> Real:
    return sum(gc(gp(1, g), u) * Za(go(gb(g)) + gi(1, g, u), t, j) for u in range(gl(1, g))) if j < gz(gb(g)) else 0
@table(nG, 2, gz(0))
def Zc(g: Nat, t: Nat, j: Nat) -> Real:
    h = go(gb(g)) + j
    return sum(gc(gp(0, h), u) * Zb(g, t, gi(0, h, u)) for u in range(gl(0, h))) if j < gz(gb(g)) else 0
@table(nG, 2, gz(0))
def Zd(g: Nat, t: Nat, j: Nat) -> Real:
    h = go(gb(g)) + j
    return sum(gc(gp(1, h), u) * Zc(g, t, gi(1, h, u)) for u in range(gl(1, h))) if j < gz(gb(g)) else 0
def il(p: Nat, q: Nat) -> Nat: ...
def ib(p: Nat, q: Nat, u: Nat) -> Nat: ...
def ii(p: Nat, q: Nat, u: Nat) -> Nat: ...
def ic(p: Nat, q: Nat, u: Nat) -> Real: ...
assert (all(psd(gz(b), lambda i, j: Zd(go(b) + i, t, j)) for t in range(2) for b in range(nat(9))) and
        all(ib(p, q, u) < 2 * nat(9) and ii(p, q, u) < gz(ib(p, q, u) // 2) for p in range(nA) for q in range(nA) for u in range(il(p, q))))
def ZZ(t: Nat, p: Nat, q: Nat, r: Nat, s: Nat) -> Real:
    return sum(ic(p, q, u) * Zd(go(ib(p, q, u) // 2) + ii(p, q, u), t, ii(r, s, v)) * ic(r, s, v) if ib(p, q, u) == ib(r, s, v) else 0
               for u in range(il(p, q)) for v in range(il(r, s)))
def W0(q: Nat, r: Nat, p: Nat, s: Nat) -> Real:
    return ZZ(0, p, q, r, s) - ZZ(1, p, q, r, s) - 2 * ZZ(1, s, q, r, p)
@table(nA, nA, nA, nA)
def WW(q: Nat, r: Nat, p: Nat, s: Nat) -> Real:
    return W0(q, r, p, s) + W0(r, q, s, p)
def g0(p: Nat, q: Nat) -> Real: ...
@table(nA, nA)
def KK(q: Nat, s: Nat) -> Real:
    return sum(g0(p, r) * (ZZ(0, p, r, q, s) + ZZ(0, q, s, p, r)) - (ZZ(0, p, q, r, s) + 3 * ZZ(1, p, q, r, s)) * S0(p, r) for p in range(nA) for r in range(nA))
K0 = sum(g0(p, q) * ZZ(0, p, q, r, s) * g0(r, s) for p in range(nA) for q in range(nA) for r in range(nA) for s in range(nA))
# symmetry-adapted pair functions
def al(k: Nat) -> Nat: ...
def ap(k: Nat, u: Nat) -> Nat: ...
def ac(k: Nat, u: Nat) -> Real: ...
def an(k: Nat) -> Real: ...
def ab(k: Nat) -> Nat: ...
def ao(b: Nat) -> Nat: ...
def az(b: Nat) -> Nat: ...
assert (all(ap(k, u) < nP for k in range(nP) for u in range(al(k))) and
        all(an(k) * sum(ac(k, u) * ac(l, v) if ap(k, u) == ap(l, v) else 0 for u in range(al(k)) for v in range(al(l))) == dl(k, l) for k in range(nP) for l in range(nP)) and
        all(ab(k) < nat(10) and ao(ab(k)) <= k and k < ao(ab(k)) + az(ab(k)) for k in range(nP)) and
        all(ao(b) + i < nP and ab(ao(b) + i) == b for b in range(nat(10)) for i in range(az(b))))
def RA(k: Nat, l: Nat) -> Real:
    return sum(ac(k, u) * RE(ap(k, u) // nA, ap(l, v) // nA, ap(k, u) % nA, ap(l, v) % nA) * ac(l, v) for u in range(al(k)) for v in range(al(l)))
def XA(k: Nat, l: Nat) -> Real:
    return an(k) * sum(ac(k, u) * WW(ap(k, u) // nA, ap(k, u) % nA, ap(l, v) // nA, ap(l, v) % nA) * ac(l, v) for u in range(al(k)) for v in range(al(l))) * an(l)
tiny = 1 / real(10) ** 20
assert all(ab(k) == ab(l) or (abs(RA(k, l)) <= tiny and abs(XA(k, l)) <= tiny) for k in range(nP) for l in range(nP))
@table(nP, nat(11))
def Rb(k: Nat, j: Nat) -> Real:
    return RA(k, ao(ab(k)) + j) + 10000 * tiny * dl(k, ao(ab(k)) + j) if j < az(ab(k)) else 0
@table(nP, nat(11))
def Xb(k: Nat, j: Nat) -> Real:
    return XA(k, ao(ab(k)) + j) + 10000 * tiny * dl(k, ao(ab(k)) + j) if j < az(ab(k)) else 0
@table(nP, nat(11))
def XT(k: Nat, t: Nat) -> Real:
    j = k - ao(ab(k))
    return Xb(k, t) + Xb(ao(ab(k)) + t, j) if t < j else Xb(k, t)
@table(nP, nat(11))
def XR(k: Nat, j: Nat) -> Real:
    h = ao(ab(k)) + j
    return sum(XT(h, t) * Rb(k, t) for t in range(j + 1)) if j < az(ab(k)) else 0
@table(nP, nat(11))
def RXR(k: Nat, j: Nat) -> Real:
    h = ao(ab(k)) + j
    return sum(Rb(k, t) * XR(h, t) for t in range(az(ab(k)))) if j < az(ab(k)) else 0
assert all(psd(az(b), lambda i, j: Rb(ao(b) + i, j) - tiny * dl(i, j)) and psd(az(b), lambda i, j: Rb(ao(b) + i, j) - RXR(ao(b) + i, j)) for b in range(nat(10)))

# ---------- lattice bounds on the complement of the basis (q = 0 nuclei, q = 1 proton) ----------
def nr(q: Nat) -> Nat: ...
def nz(q: Nat) -> Nat: ...
def lr(q: Nat, i: Nat) -> Real: ...
def lz(q: Nat, j: Nat) -> Real: ...
def lam(q: Nat) -> Real: ...
def thf(q: Nat) -> Real: ...
def thc(q: Nat) -> Real: ...
def lout(q: Nat) -> Real: ...
def ln(q: Nat, m: Nat) -> Nat: ...
def lk(q: Nat, m: Nat) -> Nat: ...
def lf(q: Nat, s: Nat, a: Nat) -> Nat: ...
def LC(q: Nat, m: Nat, k: Nat, a: Nat) -> Real: ...
mr = nat(12)
mz = nat(13)
ml = nat(14)
def ncen(q: Nat) -> Nat:
    return 3 if q == 0 else 1
def cen(q: Nat, A: Nat) -> Real:
    return zN(A) if q == 0 else 0
def gs(f: Nat, s: Real) -> Real:
    return sum(fc(f, k) * exp(-fe(f, k) * s) for k in range(fn(f)))
@table(2, mr, mz)
def LU(q: Nat, i: Nat, j: Nat) -> Real:
    return max(0, sum(gs(29 + 3 * q + A, lr(q, i) ** 2 + max(0, max(lz(q, j) - cen(q, A), cen(q, A) - lz(q, j + 1))) ** 2) for A in range(ncen(q))) - thc(q))
# one dimension, with the weight u + v x on the cell [a, b]
def mass(u: Real, v: Real, a: Real, b: Real) -> Real:
    return (b - a) * (u + v * (a + b) / 2)
def resL(u: Real, v: Real, a: Real, b: Real) -> Real:
    return (b - a) * (3 * u + v * (2 * a + b)) / (3 * (u + v * a) * (2 * u + v * (a + b)))
def resR(u: Real, v: Real, a: Real, b: Real) -> Real:
    return (b - a) * (3 * u + v * (2 * b + a)) / (3 * (u + v * b) * (2 * u + v * (a + b)))
def poin(u: Real, v: Real, a: Real, b: Real) -> Real:
    return (b - a) ** 2 / 8 * (u + v * b) / (u + v * (a + b) / 2)
@table(2, mr)
def mu(q: Nat, i: Nat) -> Real:
    return mass(0, 1, lr(q, i), lr(q, i + 1))
@table(2, mz)
def nu(q: Nat, j: Nat) -> Real:
    return mass(1, 0, lz(q, j), lz(q, j + 1))
@table(2, 7, mr, mr)
def Kr(q: Nat, m: Nat, i: Nat, j: Nat) -> Real:
    return dl(i, j) * (cc * mu(q, i) + real(m) ** 2 / 2 * (mu(q, i) ** 2 / ((lr(q, i + 1) ** 4 - lr(q, i) ** 4) / 4))) + sum(
        1 / (resR(0, 1, lr(q, e), lr(q, e + 1)) + resL(0, 1, lr(q, e + 1), lr(q, e + 2))) * (dl(e + 1, i) - dl(e, i)) * (dl(e + 1, j) - dl(e, j)) for e in range(nr(q) - 1)) / 2
@table(2, mz, mz)
def Kz(q: Nat, i: Nat, j: Nat) -> Real:
    return sum(1 / (resR(1, 0, lz(q, e), lz(q, e + 1)) + resL(1, 0, lz(q, e + 1), lz(q, e + 2))) * (dl(e + 1, i) - dl(e, i)) * (dl(e + 1, j) - dl(e, j)) for e in range(nz(q) - 1)) / 2
# an antiderivative of x^n exp(-a x^2)
def anti(a: Real, x: Real, n: Nat) -> Real:
    return sqrt(pi) / (2 * sqrt(a)) * erf(sqrt(a) * x) if n == 0 else ((0 if n == 1 else (n - 1) * anti(a, x, n - 2)) - x ** (n - 1) * exp(-a * x ** 2)) / (2 * a)
@table(2, 7, ml, mr)
def Br(q: Nat, m: Nat, a: Nat, i: Nat) -> Real:
    t = ty(lf(q, 2 * m, a))
    return sqrt(pi * (1 + dl(m, 0))) * mc(t) * (anti(ta(t), lr(q, i + 1), m + 1) - anti(ta(t), lr(q, i), m + 1)) / mu(q, i)
@table(2, 7, ml, mz)
def Bz(q: Nat, m: Nat, a: Nat, j: Nat) -> Real:
    t = zt(lf(q, 2 * m, a))
    return (anti(za(t), lz(q, j + 1) - z0(t), 0) - anti(za(t), lz(q, j) - z0(t), 0)) / nu(q, j)
@table(2, 7, ml, mr)
def KBr(q: Nat, m: Nat, a: Nat, i: Nat) -> Real:
    return sum(Kr(q, m, i, k) * Br(q, m, a, k) for k in range(nr(q)))
@table(2, 7, ml, mz)
def KBz(q: Nat, m: Nat, a: Nat, j: Nat) -> Real:
    return sum(Kz(q, j, k) * Bz(q, m, a, k) for k in range(nz(q)))
@table(2, 7, ml, mr, mz)
def HB(q: Nat, m: Nat, a: Nat, i: Nat, j: Nat) -> Real:
    return KBr(q, m, a, i) * nu(q, j) * Bz(q, m, a, j) + mu(q, i) * Br(q, m, a, i) * KBz(q, m, a, j)
@table(2, 7, ml, ml)
def LD(q: Nat, m: Nat, a: Nat, b: Nat) -> Real:
    return H0(lf(q, 2 * m, a), lf(q, 2 * m, b)) + 10000 * tiny * dl(a, b) - sum(
        HB(q, m, b, i, j) * (Br(q, m, a, i) * Bz(q, m, a, j)) for i in range(nr(q)) for j in range(nz(q))) if a < ln(q, m) and b < ln(q, m) else 0
@table(2, 7, mr, mz, ml)
def LY(q: Nat, m: Nat, i: Nat, j: Nat, k: Nat) -> Real:
    return sum(LC(q, m, k, a) * HB(q, m, a, i, j) for a in range(ln(q, m)))
def LM(q: Nat, m: Nat, i: Nat, j: Nat, k: Nat, l: Nat) -> Real:
    return lam(q) * ((nu(q, j) * Kr(q, m, i, k) if j == l else 0) + (mu(q, i) * Kz(q, j, l) if i == k else 0) + sum(
        LY(q, m, i, j, t) * LY(q, m, k, l, t) for t in range(lk(q, m)))) - (dl(j, l) * (LU(q, i, j) * mu(q, i) * nu(q, j)) if i == k else 0)
assert all(0 < nr(q) and 0 < nz(q) and lr(q, 0) == 0 and all(lr(q, i) < lr(q, i + 1) for i in range(nr(q))) and all(lz(q, j) < lz(q, j + 1) for j in range(nz(q))) and
           0 <= lam(q) and 0 <= thf(q) and 0 <= lout(q) and lout(q) <= lr(q, nr(q)) and sum(gs(29 + 3 * q + A, lout(q) ** 2) for A in range(ncen(q))) <= thc(q) and
           all(lz(q, 0) + lout(q) <= cen(q, A) and cen(q, A) + lout(q) <= lz(q, nz(q)) and all(0 <= fc(29 + 3 * q + A, k) for k in range(fn(29 + 3 * q + A))) for A in range(ncen(q))) and
           all(LU(q, i, j) * poin(0, 1, lr(q, i), lr(q, i + 1)) <= thf(q) / 2 and LU(q, i, j) * poin(1, 0, lz(q, j), lz(q, j + 1)) <= thf(q) / 2 and
               (LU(q, i, j) - lam(q) * cc) * lr(q, i + 1) ** 2 <= lam(q) * 49 / 2 for i in range(nr(q)) for j in range(nz(q))) for q in range(2))
assert all(ln(q, (s + 1) // 2) <= 500 and all(
    lf(q, s, a) < nX and (0 if lf(q, s, a) < nB else 1) == q and ts(ty(lf(q, s, a))) == s and zt(lf(q, s, a)) == zt(lf(q, 2 * ((s + 1) // 2), a)) and
    ta(ty(lf(q, s, a))) == ta(ty(lf(q, 2 * ((s + 1) // 2), a))) and tn(ty(lf(q, s, a))) == tn(ty(lf(q, 2 * ((s + 1) // 2), a))) and
    all(abs(H0(lf(q, s, a), lf(q, t, b)) - (H0(lf(q, 2 * ((s + 1) // 2), a), lf(q, 2 * ((s + 1) // 2), b)) if s == t else 0)) <= tiny
        for t in range(13) for b in range(ln(q, (t + 1) // 2))) for a in range(ln(q, (s + 1) // 2))) for q in range(2) for s in range(13))
assert all(psd(lk(q, m), lambda k, l: dl(k, l) - sum(LC(q, m, k, a) * sum(LD(q, m, a, b) * LC(q, m, l, b) for b in range(ln(q, m))) for a in range(ln(q, m)))) and
           psd(nr(q) * nz(q), lambda a, b: LM(q, m, a // nz(q), a % nz(q), b // nz(q), b % nz(q))) for q in range(2) for m in range(7))
# u_A <= lamN H and u_p <= lamP H on the complement
lamN = par(3)
lamP = par(4)
assert (lam(0) + thf(0) + xe(9) + xe(10) + xe(11) <= lamN and lam(0) * cc + thc(0) <= lamN * cc and
        all(lam(1) + thf(1) + xe(12 + l) <= lamP for l in range(3)) and lam(1) * cc + thc(1) <= lamP * cc)

# ---------- residuals ----------
# test functions: H b_i (h = 1) or b_i (h = 0); o = 0 is no derivative, o = 1, 2, 3 a second derivative
@table(2, 4)
def ow(h: Nat, o: Nat) -> Real:
    return dl(o, 0) if h == 0 else cc if o == 0 else -1 / 2
def od(o: Nat, k: Nat) -> Nat:
    return 2 if o == k else 0
def GG(c: Real, Z: Real, i: Nat, h: Nat, j: Nat, k: Nat) -> Real:
    return sum(0 if ow(h, o) * ow(k, p) == 0 else ow(h, o) * ow(k, p) * (P2(0, c, 0, ty(i), od(o, 1), od(o, 2), ty(j), od(p, 1), od(p, 2)) * Z1(0, c, Z, zt(i), od(o, 3), zt(j), od(p, 3)))
               for o in range(4) for p in range(4))
@table(nT, nT, 3, nat(15), 3, 3)
def PL(s: Nat, t: Nat, A: Nat, g: Nat, o: Nat, p: Nat) -> Real:
    return P2(0, fe(21 + A, g), 0, s, od(o, 1), od(o, 2), t, od(p, 1), od(p, 2))
@table(nZ, nZ, 3, nat(15), 2, 2)
def ZL(s: Nat, t: Nat, A: Nat, g: Nat, o: Nat, p: Nat) -> Real:
    return Z1(0, fe(21 + A, g), zN(A), s, 2 * o, t, 2 * p)
def GT(A: Nat, g: Nat, i: Nat, h: Nat, j: Nat, k: Nat) -> Real:
    return sum(ow(h, o) * ow(k, p) * (PL(ty(i), ty(j), A, g, o % 3, p % 3) * ZL(zt(i), zt(j), A, g, o // 3, p // 3)) for o in range(4) for p in range(4))
def ki(k: Nat) -> Nat:
    return k if k < nB else k - nB
def kh(k: Nat) -> Nat:
    return 1 if k < nB else 0
@table(3, nK, nK)
def GN(A: Nat, k: Nat, l: Nat) -> Real:
    return sum(fc(21 + A, g) * GT(A, g, ki(k), kh(k), ki(l), kh(l)) for g in range(fn(21 + A)))
def CN(A: Nat, k: Nat, l: Nat) -> Real: ...
@table(3, nK, nK)
def GC(A: Nat, l: Nat, a: Nat) -> Real:
    return sum(GN(A, a, b) * CN(A, l, b) for b in range(nK))
assert all(psd(nK, lambda k, l: dl(k, l) - sum(CN(A, k, a) * GC(A, l, a) for a in range(nK))) for A in range(3))
# the active values on eta are small against H
def Ef(k: Nat, p: Nat) -> Real: ...
def Ex(k: Nat, i: Nat) -> Real: ...
def Ey(k: Nat, i: Nat) -> Real: ...
def th(w: Nat) -> Real: ...
@table(nA, nE, 2)
def Eg(k: Nat, i: Nat, h: Nat) -> Real:
    return cc * Ex(k, i) + (Ef(k, i) if i < nA else 0) if h == 0 else -Ex(k, i) - (Ey(k, i) if i < nB else 0)
@table(nE, 2, nE, 2)
def G0(i: Nat, h: Nat, j: Nat, k: Nat) -> Real:
    return GG(0, 0, i, h, j, k)
@table(nE, nE)
def T0(i: Nat, j: Nat) -> Real:
    return Tg(0, 0, 0, 0, 0, i, j)
@table(nA, nE, 2)
def E1(l: Nat, i: Nat, h: Nat) -> Real:
    return sum(G0(i, h, j, k) * Eg(l, j, k) for j in range(nE) for k in range(2))
@table(nA, nE)
def E2(l: Nat, i: Nat) -> Real:
    return sum(T0(i, j) * Ex(l, j) for j in range(nE))
assert psd(nA, lambda k, l: dl(k, l) - (sum(Ex(k, i) * E2(l, i) for i in range(nE)) + sum(Eg(k, i, h) * E1(l, i, h) for i in range(nE) for h in range(2)) / cc))
def BF(i: Nat, k: Nat) -> Real:
    return 0 if i < nK else Ef(k, i - nK)
# case w = 0: proton near, w = 1: far. The variables are the test values on phi, then the active values on eta.
def t0(w: Nat) -> Real: ...
def EB(w: Nat, k: Nat, l: Nat) -> Real: ...
def eb(w: Nat, k: Nat) -> Real: ...
@table(2, 3, nK + nA, nK)
def BL(w: Nat, A: Nat, i: Nat, k: Nat) -> Real:
    return CN(A, k, i) if i < nK else -t0(w) * CN(A, k, i - nA)
def BE(w: Nat, k: Nat, i: Nat) -> Real:
    return EB(w, k, i) if i < nK else 0
def BS(p: Nat, i: Nat) -> Real:
    return dl(nB + p, i) + dl(nK + p, i)
@table(nK + nA, nA)
def BK(j: Nat, p: Nat) -> Real:
    return sum(KK(p, q) * BS(q, j) for q in range(nA))
assert all(0 < t0(w) and 0 <= th(w) and psd(nK + nA, lambda i, j: 1 / t0(w) * sum(BL(w, A, i, k) * BL(w, A, j, k) for A in range(3) for k in range(nK))
               + th(w) * sum(BF(i, k) * BF(j, k) for k in range(nA)) + sum(BS(p, i) * BK(j, p) for p in range(nA)) - sum(eb(w, k) * BE(w, k, i) * BE(w, k, j) for k in range(nK))) for w in range(2))
@table(nB, nK)
def XiB(i: Nat, l: Nat) -> Real:
    return H0(l, i) if l < nB else S0(l - nB, i)
@table(2, nB, nK)
def DB(w: Nat, i: Nat, k: Nat) -> Real:
    return sum(EB(w, k, l) * XiB(i, l) for l in range(nK))
mU = nat(16)
@table(nT, nT, 3, mU)
def PU(s: Nat, t: Nat, A: Nat, g: Nat) -> Real:
    return PS(0, fe(13 + A, g), 0, s, t)
@table(nB, nB)
def U0(i: Nat, j: Nat) -> Real:
    return sum(fc(13 + A, g) * (PU(ty(i), ty(j), A, g) * Z1(0, fe(13 + A, g), zN(A), zt(i), 0, zt(j), 0)) for A in range(3) for g in range(fn(13 + A)))
kin = 1 - (xe(0) + xe(1) + xe(2) + xe(15))
@table(2, nB, nB)
def M0(w: Nat, i: Nat, j: Nat) -> Real:
    return kin * H0(i, j) - (1 + 1 / t0(w)) * U0(i, j) + sum(eb(w, k) * DB(w, i, k) * DB(w, j, k) for k in range(nK))
# the occupied levels are lifted within the span of nO functions H b
nO = nat(17)
def Om(o: Nat, i: Nat) -> Real: ...
@table(nO, nB)
def G2(p: Nat, i: Nat) -> Real:
    return sum(G0(i, 1, j, 1) * Om(p, j) for j in range(nB))
@table(nO, nO)
def GO(o: Nat, p: Nat) -> Real:
    return sum(Om(o, i) * G2(p, i) for i in range(nB))
@table(nB, nO)
def OB(i: Nat, o: Nat) -> Real:
    return sum(Om(o, l) * H0(l, i) for l in range(nB))
def ny(v: Nat) -> Nat: ...
def Yd(v: Nat, k: Nat, o: Nat) -> Real: ...
nv = nat(18)
def Wk(t: Real, s: Real) -> Real:
    return sum(wc(k) * nm(wt(k) + t) * exp(-(1 / (wt(k) + t)) * s) for k in range(nw))
def Wcl(f: Nat, g: Nat, s: Real) -> Real:
    return sum(cq(f, a) * cq(g, b) * Wk(cw(f, a) + cw(g, b), s) for a in range(4) for b in range(4))
E0 = (ENN - K0 + 66 * x0(18) - 6 * Wk(0, 0) + 12 * (x0(0) + x0(1) + x0(2) - kin * cc)
      - sum(Wcl(A, B, (zN(A) - zN(B)) ** 2) for A in range(3) for B in range(3)) / 2)
costF = 2 * sum(Yd(nv, k, o) * GO(o, p) * Yd(nv, k, p) for k in range(ny(nv)) for o in range(nO) for p in range(nO))
def Ecl(f: Nat, x: Real, z: Real) -> Real:
    return Wcl(f, f, 0) / 2 + sum(Wcl(A, f, x ** 2 + (z - zN(A)) ** 2) for A in range(3))
LB = -73.1965

# ---------- proton at least nat(19) / 8 from (0, 0, -1.25) ----------
sF = par(5)
bF = par(6)
DF = nat(19) / 8
def dec(b: Real) -> Real:
    return exp(-(b * bF / (b + bF)) * DF ** 2)
@table(nB, ny(nv))
def YF(i: Nat, k: Nat) -> Real:
    return sum(Yd(nv, k, o) * OB(i, o) for o in range(nO))
assert (0 < sF and 0 < bF and 3 <= DF and DF <= 14 and all(bF < 2 * ta(ty(i)) for i in range(nB)) and fn(35) == 1 and 0 <= fc(35, 0) and
        -x0(16) <= (xe(16) + xe(21)) * cc and (1 + t0(1)) * lamN + th(1) + (1 + sF) * (xe(16) + xe(21)) <= kin and all(0 <= cq(f, a) for f in range(5) for a in range(4)) and
        psd(nB, lambda i, j: M0(1, i, j) + sum(YF(i, k) * YF(j, k) for k in range(ny(nv))) - (1 + 1 / sF) * (
            xe(17) * dec(xa(17)) * Tg(0, 0, -bF, 0, -1.25, i, j) + fc(35, 0) * dec(fe(35, 0)) * Sg(0, 0, -bF, 0, -1.25, i, j) - x0(17) * S0(i, j))))
# far away the repulsion of nucleus A exceeds that of its cloud, up to par(7)
def rF(i: Nat) -> Real:
    return DF - 2.81 + real(i) ** 2 / 400
assert (all(all(Wcl(A, 4, rF(i) ** 2) <= ZN(A) / rF(i + 1) + par(7) for i in range(2000)) and Wcl(A, 4, rF(2000) ** 2) <= par(7) for A in range(3)) and
        LB <= show(E0 + 12 * x0(15) - costF - Wcl(4, 4, 0) / 2 - 3 * par(7)))

# ---------- proton at the vertices of a grid ----------
def ri(r: Nat) -> Nat: ...
def rl(r: Nat) -> Nat: ...
def si(s: Nat) -> Nat: ...
def sl(s: Nat) -> Nat: ...
def vr(v: Nat) -> Nat: ...
def vs(v: Nat) -> Nat: ...
def tp(l: Nat) -> Real: ...
def tt(l: Nat) -> Real: ...
mR = nat(20)
mS = nat(21)
mP = nat(22)
mT = nat(23)   # the moving factors come first
mZ = nat(24)
def px(r: Nat) -> Real:
    return ri(r) / 8
def pz(s: Nat) -> Real:
    return si(s) / 8 - 16
@table(mR, nT, mT, 2)
def PV(r: Nat, s: Nat, t: Nat, d: Nat) -> Real:
    return PS(px(r), 0, 0, s, t) if d == 0 else PT(px(r), 0, 0, s, t)
@table(mS, nZ, mZ, 2)
def ZV(r: Nat, s: Nat, t: Nat, d: Nat) -> Real:
    return Z1(pz(r), 0, 0, s, d, t, d)
def SV(v: Nat, i: Nat, j: Nat) -> Real:
    return PV(vr(v), ty(i), ty(j), 0) * ZV(vs(v), zt(i), zt(j), 0)
@table(nv, nV, nX)
def HV(v: Nat, a: Nat, i: Nat) -> Real:
    j = nB + a
    return (PV(vr(v), ty(i), ty(j), 1) * ZV(vs(v), zt(i), zt(j), 0) + PV(vr(v), ty(i), ty(j), 0) * ZV(vs(v), zt(i), zt(j), 1)) / 2 + cc * SV(v, i, j)
@table(nv, nV, nA)
def AV(v: Nat, a: Nat, p: Nat) -> Real:
    return SV(v, p, nB + a)
@table(nB, nK)
def DE(i: Nat, k: Nat) -> Real:
    return eb(0, k) * DB(0, i, k)
# lists of the test functions by sector (c = 0) and by parity (c = 1)
@table(2, nK)
def ksec(c: Nat, k: Nat) -> Nat:
    s = ts(ty(ki(k)))
    return s if c == 0 else (s + 1) // 2 % 2 * 2 + sp(s)
@table(2, 13, nK + 1)
def kcnt(c: Nat, s: Nat, n: Nat) -> Nat:
    return sum(1 if ksec(c, l) == s else 0 for l in range(n))
@table(2, 13, nK)
def kidx(c: Nat, s: Nat, u: Nat) -> Nat:
    return sum(l if ksec(c, l) == s and kcnt(c, s, l) == u else 0 for l in range(nK))
@table(2, 13, nK)
def kmul(c: Nat, s: Nat, l: Nat) -> Nat:
    return sum(1 if kidx(c, s, u) == l else 0 for u in range(kcnt(c, s, nK)))
assert (all(kidx(c, ksec(c, k), u) < nK for c in range(2) for k in range(nK) for u in range(kcnt(c, ksec(c, k), nK))) and
        all(kmul(0, ksec(0, k), l) == 1 or EB(0, k, l) == 0 for k in range(nK) for l in range(nK)) and
        all(kmul(1, ksec(1, i), l) == 1 or DE(i, l) == 0 for i in range(nB) for l in range(nK)))
def XiV(v: Nat, a: Nat, l: Nat) -> Real:
    return HV(v, a, l) if l < nB else AV(v, a, l - nB)
@table(nv, nV, nK)
def DV(v: Nat, a: Nat, k: Nat) -> Real:
    s = ksec(0, k)
    return sum(EB(0, k, kidx(0, s, u)) * XiV(v, a, kidx(0, s, u)) for u in range(kcnt(0, s, nK)))
def DEV(v: Nat, a: Nat, i: Nat) -> Real:
    s = ksec(1, i)
    return sum(DE(i, kidx(1, s, u)) * DV(v, a, kidx(1, s, u)) for u in range(kcnt(1, s, nK)))
@table(mR, nT, mT, 3, mU)
def PUV(r: Nat, s: Nat, t: Nat, A: Nat, g: Nat) -> Real:
    return fc(13 + A, g) * PS(px(r), fe(13 + A, g), 0, s, t)
@table(mS, nZ, mZ, 3, mU)
def ZUV(r: Nat, s: Nat, t: Nat, A: Nat, g: Nat) -> Real:
    return Z1(pz(r), fe(13 + A, g), zN(A), s, 0, t, 0)
@table(nv, nV, nX)
def MV(v: Nat, a: Nat, i: Nat) -> Real:
    r = vr(v)
    s = vs(v)
    j = nB + a
    return (kin * HV(v, a, i) - (1 + 1 / t0(0)) * sum(PUV(r, ty(i), ty(j), A, g) * ZUV(s, zt(i), zt(j), A, g) for A in range(3) for g in range(fn(13 + A)))
            + (DEV(v, a, i) if i < nB else sum(eb(0, k) * DV(v, i - nB, k) * DV(v, a, k) for k in range(nK))))
@table(nv, nV, nO)
def OV(v: Nat, a: Nat, o: Nat) -> Real:
    return sum(Om(o, l) * HV(v, a, l) for l in range(nB))
@table(nv, nX, nat(25))
def YV(v: Nat, i: Nat, k: Nat) -> Real:
    return sum(Yd(v, k, o) * ((OB(i, o) if i < nB else OV(v, i - nB, o)) if o < nO else HV(v, o - nO, i)) for o in range(nO + nV)) if k < ny(v) else 0
@table(mR, nT, mT, 3, 3)
def PH(r: Nat, s: Nat, t: Nat, o: Nat, p: Nat) -> Real:
    return P2(px(r), 0, 0, s, od(o, 1), od(o, 2), t, od(p, 1), od(p, 2))
@table(mS, nZ, mZ, 2, 2)
def ZH(r: Nat, s: Nat, t: Nat, o: Nat, p: Nat) -> Real:
    return Z1(pz(r), 0, 0, s, 2 * o, t, 2 * p)
@table(nv, nV, nX)
def G3(v: Nat, a: Nat, i: Nat) -> Real:
    j = nB + a
    return sum(ow(1, o) * ow(1, p) * (PH(vr(v), ty(i), ty(j), o % 3, p % 3) * ZH(vs(v), zt(i), zt(j), o // 3, p // 3)) for o in range(4) for p in range(4))
@table(nv, nV, nO + nV)
def G4(v: Nat, a: Nat, o: Nat) -> Real:
    return sum(Om(o, l) * G3(v, a, l) for l in range(nB)) if o < nO else G3(v, a, nB + (o - nO))
def cost(v: Nat) -> Real:
    return 2 * sum(Yd(v, k, o) * ((GO(o, p) if o < nO else G4(v, o - nO, p)) if p < nO else G4(v, p - nO, o)) * Yd(v, k, p) for k in range(ny(v)) for o in range(nO + nV) for p in range(nO + nV))
# test functions H b for the residual of the proton
nW = nat(27)
def wi(a: Nat) -> Nat: ...
@table(mR, nW, nW, nat(28), 3, 3)
def PW(r: Nat, a: Nat, b: Nat, g: Nat, o: Nat, p: Nat) -> Real:
    return P2(px(r), fe(24 + rl(r), g), px(r), ty(wi(a)), od(o, 1), od(o, 2), ty(wi(b)), od(p, 1), od(p, 2))
@table(mS, nW, nW, nat(28), 2, 2)
def ZW(s: Nat, a: Nat, b: Nat, g: Nat, o: Nat, p: Nat) -> Real:
    return Z1(pz(s), fe(24 + sl(s), g), pz(s), zt(wi(a)), 2 * o, zt(wi(b)), 2 * p)
@table(mR, nW, nW, nat(28), 2, 2)
def PW2(r: Nat, a: Nat, b: Nat, g: Nat, x: Nat, y: Nat) -> Real:
    return sum(ow(1, 3 * x + o) * ow(1, 3 * y + p) * PW(r, a, b, g, o, p) for o in range(3 - 2 * x) for p in range(3 - 2 * y))
def GP1(r: Nat, s: Nat, a: Nat, b: Nat, g: Nat) -> Real:
    return sum(PW2(r, a, b, g, x // 2, x % 2) * ZW(s, a, b, g, x // 2, x % 2) for x in range(4))
@table(nv, nW, nW)
def GP(v: Nat, a: Nat, b: Nat) -> Real:
    r = vr(v)
    s = vs(v)
    return sum(fc(24 + rl(r), g) * GP1(r, s, a, b, g) for g in range(fn(24 + rl(r))))
@table(nv, nW, nW)
def LP(v: Nat, j: Nat, i: Nat) -> Real:
    return 0 if i < j else GP(v, i, j) * (1 + 0.000000001 * dl(i, j)) - sum(LP(v, k, i) * LP(v, k, j) / LP(v, k, k) if k < j else 0 for k in range(j))
@table(nv, nW, nW)
def CI(v: Nat, k: Nat, a: Nat) -> Real:
    return 0 if k < a else (dl(k, a) - sum(LP(v, j, k) * CI(v, j, a) if j < k else 0 for j in range(k))) / LP(v, k, k)
@table(nv, nW, nW)
def CP(v: Nat, k: Nat, a: Nat) -> Real:
    return CI(v, k, a) * sqrt(LP(v, k, k)) * 0.9999998
@table(nv, nW, nW)
def GCP(v: Nat, l: Nat, a: Nat) -> Real:
    return sum(GP(v, a, b) * CP(v, l, b) for b in range(nW))
assert all(wi(a) < nX for a in range(nW)) and all(psd(nW, lambda k, l: dl(k, l) - sum(CP(v, k, a) * GCP(v, l, a) for a in range(nW))) for v in range(nv))
def HW(v: Nat, a: Nat, i: Nat) -> Real:
    return HV(v, wi(a) - nB, i) if nB <= wi(a) else H0(wi(a), i) if i < nB else HV(v, i - nB, wi(a))
@table(nv, nX, nW)
def FV(v: Nat, i: Nat, k: Nat) -> Real:
    return sum(CP(v, k, a) * HW(v, a, i) for a in range(nW))
@table(mR, nT, nT, mP)
def PP(r: Nat, s: Nat, t: Nat, g: Nat) -> Real:
    return fc(16 + rl(r), g) * PS(px(r), fe(16 + rl(r), g), px(r), s, t)
@table(mS, nZ, nZ, mP)
def ZP(r: Nat, s: Nat, t: Nat, g: Nat) -> Real:
    return Z1(pz(r), fe(16 + sl(r), g), pz(r), s, 0, t, 0)
@table(mR, nT, nT, 2)
def PQ(r: Nat, s: Nat, t: Nat, d: Nat) -> Real:
    return PS(px(r), xa(3 + rl(r)), px(r), s, t) if d == 0 else PT(px(r), xa(3 + rl(r)), px(r), s, t)
@table(mS, nZ, nZ, 2)
def ZQ(r: Nat, s: Nat, t: Nat, d: Nat) -> Real:
    return Z1(pz(r), xa(3 + sl(r)), pz(r), s, d, t, d)
@table(3)
def tip(l: Nat) -> Real:
    return xe(3 + l) * jen(l, xa(3 + l))
@table(3, 3)
def co(l: Nat, k: Nat) -> Real:
    return 1 / tp(l) if k == 0 else 1 + 1 / tp(l) if k == 1 else (1 + 1 / tt(l)) * tip(l) / 2
def MM(v: Nat, i: Nat, j: Nat) -> Real:
    r = vr(v)
    s = vs(v)
    l = rl(r)
    a = ty(i)
    b = ty(j)
    c = zt(i)
    d = zt(j)
    return ((M0(0, i, j) if j < nB else MV(v, j - nB, i)) + sum(YV(v, i, k) * YV(v, j, k) for k in range(ny(v)))
            + co(l, 0) * sum(FV(v, i, k) * FV(v, j, k) for k in range(nW)) - co(l, 1) * sum(PP(r, a, b, g) * ZP(s, c, d, g) for g in range(fn(16 + l)))
            - co(l, 2) * (PQ(r, a, b, 1) * ZQ(s, c, d, 0) + PQ(r, a, b, 0) * ZQ(s, c, d, 1)))
assert all(0 < hl(l) and 0 < tp(l) and 0 < tt(l) and (1 + t0(0)) * lamN + th(0) + (1 + tp(l)) * lamP + (1 + tt(l)) * tip(l) <= kin and
           all(0 <= fc(9 + l, k) for k in range(fn(9 + l))) for l in range(3))
assert all(rl(vr(v)) < 3 and sl(vs(v)) == rl(vr(v)) and psd(nX, lambda i, j: 2 * MM(v, i, j) if i < j else MM(v, i, j) if i == j else 0) for v in range(nv))
@table(nv)
def EV(v: Nat) -> Real:
    return E0 + 12 * x0(6 + rl(vr(v))) - cost(v) - Ecl(3, px(vr(v)), pz(vs(v)))
def cv(c: Nat, a: Nat, b: Nat) -> Nat: ...
def cx(c: Nat) -> Nat: ...
def cz(c: Nat) -> Nat: ...
def cl(c: Nat) -> Nat: ...
def cr(c: Nat, A: Nat) -> Real: ...
def cov(a: Nat, b: Nat) -> Nat: ...
assert all(all(0 < cr(c, A) for A in range(3)) and all(
    cv(c, a, b) < nv and rl(vr(cv(c, a, b))) == cl(c) and ri(vr(cv(c, a, b))) == cx(c) + a * hl(cl(c)) and si(vs(cv(c, a, b))) == cz(c) + b * hl(cl(c)) and
    LB <= EV(cv(c, a, b)) + sum(ZN(A) * (3 * cr(c, A) - cr(c, A) ** 3 * (px(vr(cv(c, a, b))) ** 2 + (pz(vs(cv(c, a, b))) - zN(A)) ** 2)) / 2 for A in range(3))
    for a in range(2) for b in range(2)) for c in range(nat(26)))
assert all(nat(19) ** 2 <= a ** 2 + ((b - 118) + (117 - b)) ** 2 or (
    cov(a, b) < nat(26) and cx(cov(a, b)) <= a and a < cx(cov(a, b)) + hl(cl(cov(a, b))) and cz(cov(a, b)) <= b and b < cz(cov(a, b)) + hl(cl(cov(a, b))))
    for a in range(128) for b in range(256))
```

The certificate's arrays, by value or by size: nat: 30; par = [0.4, 3.39, 1.0430490227544767e-07, 0.29700710025339233, 0.13316420064902496, 0.027, 0.11, 0.00930593516141171]; wc: 21; wt: 21; cq: 6 × 8; cw: 6 × 8; dn: 38; dc: 38 × 128; de: 38 × 128; hl = [1, 2, 3]; xk: 22; xb: 22; xa: 22; xe: 22; x0: 22; ty: 401; zt: 401; ta: 189; tn: 189; ts: 189; tv: 189; za: 182; z0: 182; zv: 182; ui: 60; uc: 12 × 60; gb: 4318; go = [0, 1418, 2768, 3521, 3857, 4186, 4290, 4314, 4318]; gz = [1418, 1350, 753, 336, 329, 104, 24, 4]; grow: 4318; zb0: 2 × 2318548; zb1: 2 × 2318548; zb2: 2 × 2318548; gl: 2 × 4318; gi: 2 × 4318 × 33; gp: 2 × 4318; gc: 166 × 33; il: 83 × 83; ib: 83 × 83 × 4; ii: 83 × 83 × 4; ic: 83 × 83 × 4; g0: 83 × 83; al: 6889; ap: 6889 × 4; ac: 6889 × 4; an: 6889; ab: 6889; ao: 29; az: 28; nr = [29, 16]; nz = [95, 30]; lr: 2 × 30; lz: 2 × 96; lam = [0.2430070992533923, 0.12116419064902495]; thf = [0.05, 0.012]; thc = [0.021600000000000005, 0.0048000000000000004]; lout = [8.767812037414192, 3.5070121061542037]; ln = [[103, 46, 28, 16, 9, 2, 0], [10, 5, 1, 0, 0, 0, 0]]; lk = [[96, 46, 28, 16, 9, 2, 0], [10, 5, 1, 0, 0, 0, 0]]; lf: 2 × 13 × 103; LC: 2 × 7 × 103 × 103; CN: 3 × 388 × 388; Ef: 83 × 83; Ex: 83 × 401; Ey: 83 × 305; th = [0.015, 0.012]; t0 = [0.6, 0.15313056376027898]; EB: 2 × 388 × 388; eb: 2 × 388; Om: 56 × 305; ny: 3274; Yd: 3274 × 7 × 78; ri: 78; rl: 78; si: 194; sl: 194; vr: 3273; vs: 3273; tp = [2.061430348312452, 1.5132349651373374, 0.9462657674699254]; tt = [0.7, 0.75, 0.67]; ….

The calls to `show` printed:

```text
[-69.85566064851572983849141 +/- 9.33e-25]
[-73.00578015799320887348162 +/- 1.43e-24]
```

## Proof

Comments that start with `-->` or `/->` are Lean's own output: what is new in the first goal and its hypotheses before the next tactic, apart from very long entries. In them, … is a subterm that hasn't changed since that goal or hypothesis was last shown.

```lean
-- Left out here: 32 repetitive declarations (F0, F1, F2, …, F31).
theorem Numerics.F32 [h : Fact Facts] : True := h.out.2.2.2.2.2.2.2.2.2.2.2.2.2.2.2.2.2.2.2.2.2.2.2.2.2.2.2.2.2.2.2.2
namespace Numerics
open MeasureTheory Finset Real
noncomputable section
section
variable {α ι : Type*} [MeasureSpace α] {f g : α → ℝ} {a b : ℝ}
def HI (f : α → ℝ) (a : ℝ) : Prop := Integrable f ∧ ∫ x, f x = a
lemma HI.of (h : Integrable f) : HI f (∫ x, f x) := ⟨h, rfl⟩
lemma HI.add (h : HI f a) (k : HI g b) : HI (fun x => f x + g x) (a + b) := ⟨h.1.add k.1, by rw [integral_add h.1 k.1, h.2, k.2]⟩
lemma HI.sub (h : HI f a) (k : HI g b) : HI (fun x => f x - g x) (a - b) := ⟨h.1.sub k.1, by rw [integral_sub h.1 k.1, h.2, k.2]⟩
lemma HI.mul (h : HI f a) (c : ℝ) : HI (fun x => c * f x) (c * a) := ⟨h.1.const_mul c, by rw [integral_const_mul, h.2]⟩
lemma HI.sum (s : Finset ι) {f : ι → α → ℝ} {a : ι → ℝ} (h : ∀ i ∈ s, HI (f i) (a i)) : HI (fun x => ∑ i ∈ s, f i x) (∑ i ∈ s, a i) := …  -- left out, as it's much like another proof
lemma HI.cg (h : HI f a) (e : ∀ x, f x = g x) (k : a = b) : HI g b := by rwa [← funext e, ← k]
lemma HI.le (h : HI f a) (k : HI g b) (e : ∀ x, f x ≤ g x) : a ≤ b := h.2 ▸ k.2 ▸ integral_mono h.1 k.1 e
lemma HI.ale (h : HI f a) (k : HI g b) (e : ∀ᵐ x, f x ≤ g x) : a ≤ b := h.2 ▸ k.2 ▸ integral_mono_ae h.1 k.1 e
lemma HI.eq (h : HI f a) (e : ∀ x, f x = g x) : ∫ x, g x = a := (h.cg e rfl).2
lemma HI.pos (h : HI f a) (e : ∀ x, 0 ≤ f x) : 0 ≤ a := h.2 ▸ integral_nonneg e
def Bd (u : α → ℝ) : Prop := Measurable u ∧ ∃ C, ∀ x, |u x| ≤ C
lemma Bd.int (h : Bd f) (k : Integrable g) : Integrable fun x => f x * g x := by
  obtain ⟨m, C, h⟩ := h; exact k.bdd_mul m.aestronglyMeasurable (.of_forall h)
lemma Bd.const (c : ℝ) : Bd fun _ : α => c := ⟨measurable_const, _, fun _ => le_rfl⟩
lemma Bd.add (h : Bd f) (k : Bd g) : Bd fun x => f x + g x := …  -- left out, as it's much like another proof
lemma Bd.mul (h : Bd f) (k : Bd g) : Bd fun x => f x * g x := …  -- left out, as it's much like another proof
lemma Bd.sum (s : Finset ι) {f : ι → α → ℝ} (h : ∀ i ∈ s, Bd (f i)) : Bd fun x => ∑ i ∈ s, f i x := by
  rw [← sum_fn]; exact sum_induction _ Bd (fun _ _ => Bd.add) (Bd.const 0) h
lemma Bd.comp {β : Type*} [MeasureSpace β] (h : Bd f) {k : β → α} (m : Measurable k) : Bd fun x => f (k x) :=
  ⟨h.1.comp m, h.2.imp fun _ h _ => h _⟩
end
lemma sumc {M : Type*} [AddCommMonoid M] {n : ℕ} {f g : ℕ → M} (h : ∀ i < n, f i = g i) : ∑ i ∈ range n, f i = ∑ i ∈ range n, g i :=
  sum_congr rfl fun i hi => h i (mem_range.1 hi)
lemma dl_eq (i j : ℕ) : dl i j = if i = j then 1 else 0 := by simp [dl]
lemma int3 (f g h : ℝ → ℝ) : ∫ x : Space, f (x 0) * g (x 1) * h (x 2) = (∫ t, f t) * (∫ t, g t) * ∫ t, h t := …  -- left out, as it's much like another proof
lemma HI.p3 {f g h : ℝ → ℝ} {a b c : ℝ} (hf : HI f a) (hg : HI g b) (hh : HI h c) : HI (fun x : Space => f (x 0) * g (x 1) * h (x 2)) (a * b * c) := by
  refine ⟨?_, by rw [int3, hf.2, hg.2, hh.2]⟩
  rw [← (PiLp.volume_preserving_toLp (Fin 3)).integrable_comp_emb (MeasurableEquiv.toLp 2 _).measurableEmbedding]
  have := Integrable.fintype_prod (f := ![f, g, h]) (μ := fun _ => volume) (by intro i; fin_cases i; exacts [hf.1, hg.1, hh.1])
  simp only [Fin.prod_univ_three] at this; exact this
def om (x : Space) : ℝ := (1 + x 0 ^ 2)⁻¹ * (1 + x 1 ^ 2)⁻¹ * (1 + x 2 ^ 2)⁻¹
lemma om_pos (x) : 0 < om x := by unfold om; positivity
lemma om_le (x) : om x ≤ 1 := by
  have h (t : ℝ) : (1 + t ^ 2)⁻¹ ≤ 1 := inv_le_one_of_one_le₀ (by nlinarith)
  exact mul_le_one₀ (mul_le_one₀ (h _) (by positivity) (h _)) (by positivity) (h _)
@[fun_prop] lemma om_cont : Continuous om := by unfold om; /-> ⊢ Continuous fun x => (1 + x.ofLp 0 ^ 2)⁻¹ * (1 + x.ofLp 1 ^ 2)⁻¹ * (1 + x.ofLp 2 ^ 2)⁻¹ -/ fun_prop (disch := intro x; positivity)
lemma om_int : Integrable om := have h := HI.of integrable_inv_one_add_sq; (h.p3 h h).1
def Dec (f : Space → ℝ) : Prop := ∃ C, ∀ x, |f x| ≤ C * om x
def pd (k : Fin 3) (f : Space → ℝ) (x : Space) : ℝ := fderiv ℝ f x (EuclideanSpace.single k 1)
def Sm (f : Space → ℝ) : Prop := ∃ P : (Space → ℝ) → Prop, P f ∧ ∀ g, P g → ContDiff ℝ (⊤ : ℕ∞) g ∧ Dec g ∧ ∀ k, P (pd k g)
lemma Sm.out {f} (h : Sm f) : ContDiff ℝ (⊤ : ℕ∞) f ∧ Dec f ∧ ∀ k, Sm (pd k f) := by
  obtain ⟨P, a, b⟩ := h; /-> P : (Space → ℝ) → Prop;  a : P f;  b : ∀ (g : Space → ℝ), P g → ContDiff ℝ (↑⊤) g ∧ Dec g ∧ ∀ (k : Fin 3), P (pd k g) -/ exact ⟨(b f a).1, (b f a).2.1, fun k => ⟨P, (b f a).2.2 k, b⟩⟩
lemma Sm.df {f} (h : Sm f) : Differentiable ℝ f := h.out.1.differentiable (by simp)
lemma pd_lin {f g} (h : Sm f) (k : Sm g) (a b : ℝ) (i) : pd i (a • f + b • g) = a • pd i f + b • pd i g := by
  ext x; unfold pd; rw [(((h.df x).hasFDerivAt.const_smul a).add ((k.df x).hasFDerivAt.const_smul b)).fderiv]; /-> x : Space  ⊢ (a • fderiv ℝ f x + b • fderiv ℝ g x) (EuclideanSpace.single i 1) = ((a • fun x => (fderiv ℝ f x) (EuclideanSpace.single i 1)) + b • fun x => (fderiv ℝ g x) (EuclideanSpace.single i 1)) x -/ simp
lemma Sm.lin {f g} (h : Sm f) (k : Sm g) (a b : ℝ) : Sm (a • f + b • g) := by
  refine ⟨fun u => ∃ f g, Sm f ∧ Sm g ∧ u = a • f + b • g, ⟨f, g, h, k, rfl⟩, ?_⟩
  --> ⊢ ∀ (g : Space → ℝ), (fun u => ∃ f g, Sm f ∧ Sm g ∧ u = a • f + b • g) g → ContDiff ℝ (↑⊤) g ∧ Dec g ∧ ∀ (k : Fin 3), (fun u => ∃ f g, Sm f ∧ Sm g ∧ u = a • f + b • g) (pd k g)
  rintro _ ⟨f, g, h, k, rfl⟩
  --> h✝ : Sm f✝;  k✝ : Sm g✝
  --> ⊢ ContDiff ℝ (↑⊤) (a • f + b • g) ∧ Dec (a • f + b • g) ∧ ∀ (k : Fin 3), … (pd k (a • f + b • g))
  obtain ⟨h1, ⟨C, h2⟩, h3⟩ := h.out; obtain ⟨k1, ⟨D, k2⟩, k3⟩ := k.out
  --> h1 : ContDiff ℝ (↑⊤) f;  h3 : ∀ (k : Fin 3), Sm (pd k f);  C : ℝ
  --> h2 : ∀ (x : Space), |f x| ≤ C * om x;  k1 : ContDiff ℝ (↑⊤) g;  k3 : ∀ (k : Fin 3), Sm (pd k g)
  --> D : ℝ;  k2 : ∀ (x : Space), |g x| ≤ D * om x
  refine ⟨(h1.const_smul a).add (k1.const_smul b), ⟨|a| * C + |b| * D, fun x => (abs_add_le _ _).trans ?_⟩, fun i => ⟨_, _, h3 i, k3 i, pd_lin h k a b i⟩⟩
  --> x : Space  ⊢ |(a • f) x| + |(b • g) x| ≤ (|a| * C + |b| * D) * om x
  simp; /-> ⊢ |a| * |f x| + |b| * |g x| ≤ (|a| * C + |b| * D) * om x -/ nlinarith [h2 x, k2 x, abs_nonneg a, abs_nonneg b]
lemma cpt_dec {α : Type*} [TopologicalSpace α] {f w : α → ℝ} (h : Continuous f) (k : HasCompactSupport f) (c : Continuous w) (p : ∀ x, 0 < w x) : ∃ C, ∀ x, |f x| ≤ C * w x := …  -- left out, as it's much like another proof
lemma Sm.cpt {f} (h : ContDiff ℝ (⊤ : ℕ∞) f) (k : HasCompactSupport f) : Sm f :=
  ⟨fun f => ContDiff ℝ (⊤ : ℕ∞) f ∧ HasCompactSupport f, ⟨h, k⟩, fun _ ⟨h, k⟩ => ⟨h, cpt_dec h.continuous k om_cont om_pos, fun _ =>
    ⟨(h.fderiv_right (by simp)).clm_apply contDiff_const, k.fderiv_apply ℝ _⟩⟩⟩
def SS : Submodule ℝ (Space → ℝ) where
  carrier := {f | Sm f}
  zero_mem' := Sm.cpt contDiff_const .zero
  add_mem' h k := by simpa using Sm.lin h k 1 1
  smul_mem' c _ h := by simpa using Sm.lin h h c 0
def S : Type := SS
instance : AddCommGroup S := inferInstanceAs (AddCommGroup SS)
instance : Module ℝ S := inferInstanceAs (Module ℝ SS)
@[coe] def S.v (f : S) : Space → ℝ := Subtype.val f
instance : CoeFun S fun _ => Space → ℝ := ⟨S.v⟩
lemma S.sm (f : S) : Sm f := Subtype.property f
def S.mk (f) (h : Sm f) : S := (⟨f, h⟩ : SS)
@[simp] lemma S.mk_v (f h) : (S.mk f h).v = f := rfl
@[ext] lemma S.ext {f g : S} (h : ∀ x, f x = g x) : f = g := Subtype.ext (funext h)
@[simp] lemma S.add_v (f g : S) (x) : (f + g) x = f x + g x := rfl
@[simp] lemma S.sub_v (f g : S) (x) : (f - g) x = f x - g x := rfl
@[simp] lemma S.smul_v (c : ℝ) (f : S) (x) : (c • f) x = c * f x := rfl
@[simp] lemma S.sum_v {ι : Type*} (s : Finset ι) (f : ι → S) (x) : (∑ i ∈ s, f i) x = ∑ i ∈ s, f i x :=
  map_sum (AddMonoidHom.mk' (fun f : S => f x) fun _ _ => rfl) f s
@[fun_prop] lemma S.cont (f : S) : Continuous f.v := f.sm.df.continuous
lemma S.dec (f : S) : Dec f := f.sm.out.2.1
lemma S.int (f : S) : Integrable f.v := f.dec.elim fun C h => (om_int.const_mul C).mono' f.cont.aestronglyMeasurable (.of_forall h)
lemma S.bd (f : S) : Bd f.v := f.dec.elim fun C h => ⟨f.cont.measurable, |C|, fun x => by nlinarith [h x, om_pos x, om_le x, le_abs_self C, abs_nonneg C]⟩
def D (k : Fin 3) : S →ₗ[ℝ] S where
  toFun f := .mk (pd k f) (f.sm.out.2.2 k)
  map_add' f g := by ext x; have := congrFun (pd_lin f.sm g.sm 1 1 k) x; simp only [one_smul] at this; /-> x : Space;  this : pd k (↑f + ↑g) x = (pd k ↑f + pd k ↑g) x  ⊢ ↑(S.mk (pd k ↑(f + g)) ⋯) x = ↑(S.mk (pd k ↑f) ⋯ + S.mk (pd k ↑g) ⋯) x -/ exact this
  map_smul' c f := by ext x; have := congrFun (pd_lin f.sm f.sm c 0 k) x; simp only [zero_smul, add_zero] at this; /-> x : Space;  this : pd k (c • ↑f) x = (c • pd k ↑f) x  ⊢ ↑(S.mk (pd k ↑(c • f)) ⋯) x = ↑((RingHom.id ℝ) c • S.mk (pd k ↑f) ⋯) x -/ exact this
lemma D_v (k) (f : S) : (D k f).v = pd k f := rfl
abbrev Fm := S →ₗ[ℝ] S →ₗ[ℝ] ℝ
open Classical in
def W (u : Space → ℝ) : Fm := if h : Bd u then LinearMap.mk₂ ℝ (fun f g : S => ∫ x, u x * (f x * g x))
  (fun f k g => by simp only [S.add_v, add_mul, mul_add]; /-> ⊢ ∫ (x : Space), u x * (↑f x * ↑g x) + u x * (↑k x * ↑g x) = (∫ (x : Space), u x * (↑f x * ↑g x)) + ∫ (x : Space), u x * (↑k x * ↑g x) -/ exact integral_add (h.int (f.bd.int g.int)) (h.int (k.bd.int g.int)))
  (fun c f g => by simp only [S.smul_v, smul_eq_mul, ← integral_const_mul]; congr 1; ext; /-> x✝ : Space  ⊢ u x✝ * (c * ↑f x✝ * ↑g x✝) = c * (u x✝ * (↑f x✝ * ↑g x✝)) -/ ring)
  (fun f k g => by simp only [S.add_v, mul_add]; /-> ⊢ ∫ (x : Space), u x * (↑f x * ↑k x) + u x * (↑f x * ↑g x) = (∫ (x : Space), u x * (↑f x * ↑k x)) + ∫ (x : Space), u x * (↑f x * ↑g x) -/ exact integral_add (h.int (f.bd.int k.int)) (h.int (f.bd.int g.int)))
  (fun c f g => by simp only [S.smul_v, smul_eq_mul, ← integral_const_mul]; congr 1; ext; ring) else 0
lemma Bd.W {u} (h : Bd u) (f g : S) : HI (fun x => u x * (f x * g x)) (W u f g) := ⟨h.int (f.bd.int g.int), by simp [Numerics.W, h]⟩
lemma W_symm (u) (f g : S) : W u f g = W u g f := by unfold W; /-> ⊢ ((if h : Bd u then LinearMap.mk₂ ℝ (fun f g => ∫ (x : Space), u x * (↑f x * ↑g x)) ⋯ ⋯ ⋯ ⋯ else 0) f) g = ((if h : Bd u then LinearMap.mk₂ ℝ (fun f g => ∫ (x : Space), u x * (↑f x * ↑g x)) ⋯ ⋯ ⋯ ⋯ else 0) g) f -/ split_ifs <;> simp [mul_comm]
def TW (u : Space → ℝ) : Fm := (1 / 2 : ℝ) • ∑ k, (W u).compl₁₂ (D k) (D k)
lemma TW_eq (u) (f g : S) : TW u f g = 1 / 2 * ∑ k, W u (D k f) (D k g) := by simp [TW]
lemma TW_symm (u) (f g : S) : TW u f g = TW u g f := by simp only [TW_eq, W_symm u (D _ f)]
def gr (f : S) (x : Space) : ℝ := (∑ k, D k f x ^ 2) / 2
lemma gr_pos (f x) : 0 ≤ gr f x := by unfold gr; positivity
lemma Bd.T {u} (h : Bd u) (f : S) : HI (fun x => u x * gr f x) (TW u f f) :=
  ((HI.sum univ fun k _ => h.W (D k f) (D k f)).mul (1 / 2)).cg (fun x => by simp only [gr, ← mul_sum, sq]; ring) (TW_eq ..).symm
def gw (c : ℝ) (p x : Space) : ℝ := exp (-c * ‖x - p‖ ^ 2)
lemma gw_pos (c p x) : 0 < gw c p x := exp_pos _
lemma gw_le {c} (h : 0 ≤ c) (p x) : gw c p x ≤ 1 := exp_le_one_iff.2 (by nlinarith [sq_nonneg ‖x - p‖])
lemma gw_bd {c} (h : 0 ≤ c) (p) : Bd (gw c p) := ⟨by unfold gw; fun_prop, 1, fun x => by rw [abs_of_pos (gw_pos ..)]; /-> ⊢ gw c p x ≤ 1 -/ exact gw_le h p x⟩
lemma gw0 (p) : gw 0 p = fun _ => 1 := by ext; /-> ⊢ gw 0 p x✝ = 1 -/ simp [gw]
def Sx : Fm := W fun _ => 1
def Tx : Fm := TW fun _ => 1
def Hx : Fm := Tx + cc • Sx
lemma Hx_eq (f g) : Hx f g = Tx f g + cc * Sx f g := rfl
lemma Sx_hi (f g : S) : HI (fun x => f x * g x) (Sx f g) := ((Bd.const 1).W f g).cg (by simp) rfl
lemma Tx_hi (f : S) : HI (gr f) (Tx f f) := ((Bd.const 1).T f).cg (by simp) rfl
lemma Sx_pos (f) : 0 ≤ Sx f f := (Sx_hi f f).pos fun _ => mul_self_nonneg _
lemma Tx_pos (f) : 0 ≤ Tx f f := (Tx_hi f).pos (gr_pos f)
lemma Sx_symm (f g) : Sx f g = Sx g f := W_symm ..
lemma Tx_symm (f g) : Tx f g = Tx g f := TW_symm ..
lemma Hx_symm (f g) : Hx f g = Hx g f := by rw [Hx_eq, Hx_eq, Sx_symm, Tx_symm]
lemma TW_le {c} (h : 0 ≤ c) (p f) : TW (gw c p) f f ≤ Tx f f := ((gw_bd h p).T f).le (Tx_hi f) fun x => mul_le_of_le_one_left (gr_pos f x) (gw_le h p x)
lemma TW_pos {c} (h : 0 ≤ c) (p f) : 0 ≤ TW (gw c p) f f := ((gw_bd h p).T f).pos fun x => mul_nonneg (gw_pos ..).le (gr_pos f x)
lemma Sx_D (k) (f g : S) : Sx (D k f) g = -Sx f (D k g) := by
  rw [← (Sx_hi _ _).2, ← (Sx_hi _ _).2, eq_comm, neg_eq_iff_eq_neg]
  --> ⊢ ∫ (x : Space), (fun x => ↑f x * ↑((D k) g) x) x = -∫ (x : Space), (fun x => ↑((D k) f) x * ↑g x) x
  exact integral_mul_fderiv_eq_neg_fderiv_mul_of_integrable (Sx_hi (D k f) g).1 (Sx_hi f (D k g)).1 (Sx_hi f g).1 (fun x _ => f.sm.df x) (fun x _ => g.sm.df x)
def pt (X Z : ℝ) : Space := !₂[X, 0, Z]
lemma nsq (x y : Space) : ‖x - y‖ ^ 2 = (x 0 - y 0) ^ 2 + (x 1 - y 1) ^ 2 + (x 2 - y 2) ^ 2 := by
  simp [EuclideanSpace.norm_sq_eq, Fin.sum_univ_three]
@[simp] lemma pt0 (X Z) : pt X Z 0 = X := rfl
@[simp] lemma pt1 (X Z) : pt X Z 1 = 0 := rfl
@[simp] lemma pt2 (X Z) : pt X Z 2 = Z := rfl
def qf (n : ℕ) (M : ℕ → ℕ → ℝ) (c d : ℕ → ℝ) : ℝ := ∑ i ∈ range n, ∑ j ∈ range n, c i * M i j * d j
def lc (n : ℕ) (c : ℕ → ℝ) (g : ℕ → S) : S := ∑ i ∈ range n, c i • g i
lemma lc_l (B : Fm) (n c g f) : B (lc n c g) f = ∑ i ∈ range n, c i * B (g i) f := by simp [lc]
lemma lc_r (B : S →ₗ[ℝ] ℝ) (n c g) : B (lc n c g) = ∑ i ∈ range n, B (g i) * c i := by simp [lc, mul_comm]
lemma lc_qf (B : Fm) {n g M} (h : ∀ i < n, ∀ j < n, B (g i) (g j) = M i j) (c d) : B (lc n c g) (lc n d g) = qf n M c d := by
  rw [lc_l]; refine sumc fun i hi => ?_; rw [lc_r, mul_sum]; /-> i : ℕ;  hi : i < n  ⊢ ∑ i_1 ∈ range n, c i * ((B (g i)) (g i_1) * d i_1) = ∑ j ∈ range n, c i * M i j * d j -/ exact sumc fun j hj => by rw [h i hi j hj, mul_assoc]
lemma qf_add (n M N c d) : qf n (fun i j => M i j + N i j) c d = qf n M c d + qf n N c d := by simp only [qf, mul_add, add_mul, sum_add_distrib]
lemma qf_sub (n M N c d) : qf n (fun i j => M i j - N i j) c d = qf n M c d - qf n N c d := by simp only [qf, mul_sub, sub_mul, sum_sub_distrib]
lemma qf_mul (n a M c d) : qf n (fun i j => a * M i j) c d = a * qf n M c d := by
  simp only [qf, mul_sum]; exact sumc fun _ _ => sumc fun _ _ => by ring
lemma qf_sum (n m) (M : ℕ → ℕ → ℕ → ℝ) (c d) : qf n (fun i j => ∑ k ∈ range m, M i j k) c d = ∑ k ∈ range m, qf n (fun i j => M i j k) c d := by
  simp only [qf, mul_sum, sum_mul]; rw [eq_comm, sum_comm]; /-> ⊢ ∑ y ∈ range n, ∑ x ∈ range m, ∑ x_1 ∈ range n, c y * M y x_1 x * d x_1 = ∑ x ∈ range n, ∑ x_1 ∈ range n, ∑ i ∈ range m, c x * M x x_1 i * d x_1 -/ exact sumc fun _ _ => sum_comm
lemma qf_one (n) (u v c d : ℕ → ℝ) : qf n (fun i j => u i * v j) c d = (∑ i ∈ range n, u i * c i) * ∑ i ∈ range n, v i * d i := by
  rw [sum_mul_sum]; exact sumc fun _ _ => sumc fun _ _ => by ring
lemma qf_dl (n c) : qf n dl c c = ∑ i ∈ range n, c i ^ 2 := sumc fun i h => by simp [dl_eq, h, sq]
lemma qf_cg {n M N} (h : ∀ i < n, ∀ j < n, M i j = N i j) (c d) : qf n M c d = qf n N c d := sumc fun i hi => sumc fun j hj => by rw [h i hi j hj]
lemma psd.q {n M} (h : psd n M) (c) : 0 ≤ qf n M c c := h c
lemma psd.le {n M} (h : psd n fun i j => dl i j - M i j) (c) : qf n M c c ≤ ∑ i ∈ range n, c i ^ 2 := by
  have := h.q c; rw [qf_sub, qf_dl] at this; /-> this : 0 ≤ ∑ i ∈ range n, c i ^ 2 - qf n M c c -/ linarith
lemma small_q {ι : Type*} (s : Finset ι) (M N : ι → ι → ℝ) (c : ι → ℝ) (hs : s.card ≤ 10000) (h : ∀ i ∈ s, ∀ j ∈ s, |M i j - N i j| ≤ tiny) :
    ∑ i ∈ s, ∑ j ∈ s, c i * M i j * c j ≤ ∑ i ∈ s, ∑ j ∈ s, c i * N i j * c j + 10000 * tiny * ∑ i ∈ s, c i ^ 2 := by
  have t : 0 ≤ tiny * ∑ i ∈ s, c i ^ 2 := by unfold tiny; /-> ⊢ 0 ≤ 1 / 10 ^ 20 * ∑ i ∈ s, c i ^ 2 -/ positivity
  have : ∑ i ∈ s, ∑ j ∈ s, c i * M i j * c j ≤ ∑ i ∈ s, ∑ j ∈ s, (c i * N i j * c j + tiny / 2 * (c i ^ 2 + c j ^ 2)) :=
    sum_le_sum fun i hi => sum_le_sum fun j hj => by
      --> i : ι;  hi : i ∈ s;  j : ι;  hj : j ∈ s
      --> ⊢ c i * M i j * c j ≤ c i * N i j * c j + tiny / 2 * (c i ^ 2 + c j ^ 2)
      obtain ⟨a, b⟩ := abs_le.1 (h i hi j hj)
      --> a : -tiny ≤ M i j - N i j;  b : M i j - N i j ≤ tiny
      nlinarith [mul_nonneg (sub_nonneg.2 a) (sq_nonneg (c i - c j)), mul_nonneg (sub_nonneg.2 b) (sq_nonneg (c i + c j))]
  simp only [sum_add_distrib, ← mul_sum, sum_const, nsmul_eq_mul] at this
  --> this : ∑ i ∈ s, ∑ j ∈ s, c i * M i j * c j ≤ ∑ x ∈ s, ∑ x_1 ∈ s, c x * N x x_1 * c x_1 + tiny / 2 * (↑(#s) * ∑ x ∈ s, c x ^ 2 + ↑(#s) * ∑ x ∈ s, c x ^ 2)
  have k : (s.card : ℝ) ≤ 10000 := by exact_mod_cast hs
  nlinarith
variable [Fact Facts]
def ru (f : ℕ) (p x : Space) : ℝ := gs f (‖x - p‖ ^ 2)
lemma ru_eq (f p x) : ru f p x = ∑ k ∈ range (fn f), fc f k * gw (fe f k) p x := rfl
lemma ru_bd {f} (h : f < 38) (p) : Bd (ru f p) := Bd.sum _ fun k hk => (Bd.const _).mul (gw_bd (F1 f h k (mem_range.1 hk)) p)
lemma W_ru {f} (h : f < 38) (p a b) : W (ru f p) a b = ∑ k ∈ range (fn f), fc f k * W (gw (fe f k) p) a b := by
  rw [← ((ru_bd h p).W a b).2]
  --> ⊢ ∫ (x : Space), (fun x => ru f p x * (↑a x * ↑b x)) x = ∑ k ∈ range (fn f), fc f k * ((W (gw (fe f k) p)) a) b
  exact (HI.sum _ fun k hk => ((gw_bd (F1 f h k (mem_range.1 hk)) p).W a b).mul _).eq fun x => by simp only [ru_eq, sum_mul, mul_assoc]
lemma Hx_pos (f) : 0 ≤ Hx f f := add_nonneg (Tx_pos f) (mul_nonneg F0.2.1.le (Sx_pos f))
end
end Numerics
namespace Numerics
open MeasureTheory Finset Real
noncomputable section
def hp (a A : ℝ) : ℕ → ℝ → ℝ
  | 0, _ => 1
  | n + 1, t => -2 * a * (t - A) * hp a A n t - 2 * a * n * hp a A (n - 1) t
def he (a A : ℝ) (n : ℕ) (t : ℝ) : ℝ := hp a A n t * exp (-a * (t - A) ^ 2)
lemma he0 (a A t) : he a A 0 t = exp (-a * (t - A) ^ 2) := by simp [he, hp]
lemma heS (a A n t) : he a A (n + 1) t = -2 * a * (t - A) * he a A n t - 2 * a * n * he a A (n - 1) t := by simp only [he, hp]; /-> ⊢ (-2 * a * (t - A) * hp a A n t - 2 * a * ↑n * hp a A (n - 1) t) * rexp (-a * (t - A) ^ 2) = -2 * a * (t - A) * (hp a A n t * rexp (-a * (t - A) ^ 2)) - 2 * a * ↑n * (hp a A (n - 1) t * rexp (-a * (t - A) ^ 2)) -/ ring
lemma he_d (a A n t) : HasDerivAt (he a A n) (he a A (n + 1) t) t := by
  induction n using Nat.strong_induction_on with | _ n ih =>
  --> ih : ∀ m < n, HasDerivAt (he a A m) (he a A (m + 1) t) t
  rcases n with _ | n
  --> ih : ∀ m < 0, HasDerivAt (he a A m) (he a A (m + 1) t) t
  --> ⊢ HasDerivAt (he a A 0) (he a A (0 + 1) t) t
  · rw [heS, funext (he0 a A)]
    --> ⊢ HasDerivAt (fun x => rexp (-a * (x - A) ^ 2)) (-2 * a * (t - A) * (fun x => rexp (-a * (x - A) ^ 2)) t - 2 * a * ↑0 * (fun x => rexp (-a * (x - A) ^ 2)) t) t
    exact (((((hasDerivAt_id' t).sub_const A).fun_pow 2).const_mul (-a)).exp).congr_deriv (by simp; /-> ⊢ rexp (-(a * (t - A) ^ 2)) * (a * (2 * (t - A))) = 2 * a * (t - A) * rexp (-(a * (t - A) ^ 2)) -/ ring)
  --> ih : ∀ m < n + 1, HasDerivAt (he a A m) (he a A (m + 1) t) t
  --> ⊢ HasDerivAt (he a A (n + 1)) (he a A (n + 1 + 1) t) t
  · have := ((((hasDerivAt_id' t).sub_const A).const_mul (-2 * a)).fun_mul (ih n (by omega))).fun_sub ((ih (n - 1) (by omega)).const_mul (2 * a * n))
    --> this : HasDerivAt (fun i => -2 * a * (i - A) * he a A n i - 2 * a * ↑n * he a A (n - 1) i) (-2 * a * 1 * he a A n t + -2 * a * (t - A) * he a A (n + 1) t - 2 * a * ↑n * he a A (n - 1 + 1) t) t
    rw [← funext (heS a A n)] at this
    --> this : HasDerivAt (he a A (n + 1)) … t
    refine this.congr_deriv ?_
    --> ⊢ -2 * a * 1 * he a A n t + -2 * a * (t - A) * he a A (n + 1) t - 2 * a * ↑n * he a A (n - 1 + 1) t = he a A (n + 1 + 1) t
    rw [heS a A (n + 1)]; /-> ⊢ … = -2 * a * (t - A) * he a A (n + 1) t - 2 * a * ↑(n + 1) * he a A (n + 1 - 1) t -/ rcases n with _ | n <;> simp <;> ring
def Ex1 (f : ℝ → ℝ) : Prop := ContDiff ℝ (⊤ : ℕ∞) f ∧ ∃ C k, 0 ≤ C ∧ ∀ t, |f t| ≤ C * exp (k * |t|)
lemma Ex1.c (c : ℝ) : Ex1 fun _ => c := ⟨contDiff_const, |c|, 0, by simp⟩
lemma Ex1.id : Ex1 fun t => t := ⟨contDiff_id, 1, 1, by simp, fun t => by simp; /-> ⊢ |t| ≤ rexp |t| -/ linarith [add_one_le_exp |t|]⟩
lemma Ex1.mul {f g} : Ex1 f → Ex1 g → Ex1 fun t => f t * g t := fun ⟨a, C, k, p, h⟩ ⟨b, D, l, q, j⟩ =>
  ⟨a.mul b, C * D, k + l, by positivity, fun t => by
    --> ⊢ |(fun t => f t * g t) t| ≤ C * D * rexp ((k + l) * |t|)
    rw [abs_mul, add_mul, exp_add, mul_mul_mul_comm]; /-> ⊢ |f t| * |g t| ≤ C * rexp (k * |t|) * (D * rexp (l * |t|)) -/ exact mul_le_mul (h t) (j t) (abs_nonneg _) (by positivity)⟩
lemma Ex1.sub {f g} : Ex1 f → Ex1 g → Ex1 fun t => f t - g t := fun ⟨a, C, k, p, h⟩ ⟨b, D, l, q, j⟩ =>
  ⟨a.sub b, C + D, max k l, by positivity, fun t => (abs_sub _ _).trans ((add_le_add (h t) (j t)).trans (by rw [add_mul]; /-> ⊢ C * rexp (k * |t|) + D * rexp (l * |t|) ≤ C * rexp (max k l * |t|) + D * rexp (max k l * |t|) -/ gcongr <;> simp))⟩
lemma hp_ex (a A n) : Ex1 (hp a A n) := by
  induction n using Nat.strong_induction_on with | _ n ih =>
  --> ih : ∀ m < n, Ex1 (hp a A m)
  show Ex1 fun t => hp a A n t
  rcases n with _ | n <;> simp only [hp]
  --> ih : ∀ m < 0, Ex1 (hp a A m)  ⊢ Ex1 fun t => 1
  · exact .c 1
  --> ih : ∀ m < n + 1, Ex1 (hp a A m)
  --> ⊢ Ex1 fun t => -2 * a * (t - A) * hp a A n t - 2 * a * ↑n * hp a A (n - 1) t
  · exact (((Ex1.c _).mul (Ex1.id.sub (.c _))).mul (ih _ (by omega))).sub ((Ex1.c _).mul (ih _ (by omega)))
lemma Ex1.dec {f} (h : Ex1 f) {a : ℝ} (ha : 0 < a) (A : ℝ) : ∃ C, ∀ t, |f t * exp (-a * (t - A) ^ 2)| ≤ C * (1 + t ^ 2)⁻¹ := by
  obtain ⟨-, C, k, p, h⟩ := h.mul ((Ex1.id.mul .id).sub (.c (-1)))
  --> C k : ℝ;  p : 0 ≤ C;  h : ∀ (t : ℝ), |(fun t => f t * (t * t - -1)) t| ≤ C * rexp (k * |t|)
  refine ⟨C * exp (k ^ 2 / (2 * a) + a * A ^ 2), fun t => ?_⟩
  --> t : ℝ  ⊢ |f t * rexp (-a * (t - A) ^ 2)| ≤ C * rexp (k ^ 2 / (2 * a) + a * A ^ 2) * (1 + t ^ 2)⁻¹
  have h := h t
  --> h : |(fun t => f t * (t * t - -1)) t| ≤ C * rexp (k * |t|)
  simp only [abs_mul] at h; rw [abs_of_pos (a := t * t - -1) (by nlinarith)] at h
  --> h : |f t| * (t * t - -1) ≤ C * rexp (k * |t|)
  have e : k * |t| + -a * (t - A) ^ 2 ≤ k ^ 2 / (2 * a) + a * A ^ 2 := by
    have : k * |t| - a * |t| ^ 2 / 2 ≤ k ^ 2 / (2 * a) := by rw [le_div_iff₀ (by positivity)]; /-> ⊢ (k * |t| - a * |t| ^ 2 / 2) * (2 * a) ≤ k ^ 2 -/ nlinarith [sq_nonneg (k - a * |t|)]
    rw [sq_abs] at this; /-> this : k * |t| - a * t ^ 2 / 2 ≤ k ^ 2 / (2 * a) -/ nlinarith [mul_nonneg ha.le (sq_nonneg (t - 2 * A))]
  have e := exp_le_exp.2 e
  --> e : rexp (k * |t| + -a * (t - A) ^ 2) ≤ rexp (k ^ 2 / (2 * a) + a * A ^ 2)
  rw [exp_add] at e
  --> e : rexp (k * |t|) * rexp (-a * (t - A) ^ 2) ≤ rexp (k ^ 2 / (2 * a) + a * A ^ 2)
  rw [le_mul_inv_iff₀ (by positivity), abs_mul, abs_exp]
  --> ⊢ |f t| * rexp (-a * (t - A) ^ 2) * (1 + t ^ 2) ≤ C * rexp (k ^ 2 / (2 * a) + a * A ^ 2)
  nlinarith [exp_pos (-a * (t - A) ^ 2)]
lemma Ex1.int {f} (h : Ex1 f) {a : ℝ} (ha : 0 < a) (A : ℝ) : Integrable fun t => f t * exp (-a * (t - A) ^ 2) :=
  (h.dec ha A).elim fun C k => (integrable_inv_one_add_sq.const_mul C).mono' (h.1.continuous.fun_mul (by fun_prop)).aestronglyMeasurable (.of_forall k)
lemma gauss0 {a : ℝ} (ha : 0 < a) (A : ℝ) : HI (fun t => exp (-a * (t - A) ^ 2)) √(π / a) :=
  ⟨by simpa using (Ex1.c 1).int ha A, by rw [← integral_gaussian]; exact integral_sub_right_eq_self (fun t => exp (-a * t ^ 2)) A⟩
lemma mom1S (v s j) : mom1 v s (j + 1) = v * mom1 v s j + j * s * mom1 v s (j - 1) := by
  rw [mom1]; /-> ⊢ (if j + 1 = 0 then 1 else (if v = 0 then 0 else v * mom1 v s (j + 1 - 1)) + if j + 1 = 1 then 0 else ↑(j + 1 - 1) * s * mom1 v s (j + 1 - 2)) = … -/ by_cases h : v = 0 <;> by_cases k : j = 0 <;> simp [h, k]
lemma mom10 (v s) : mom1 v s 0 = 1 := by rw [mom1]; /-> ⊢ (if 0 = 0 then 1 else (if v = 0 then 0 else v * mom1 v s (0 - 1)) + if 0 = 1 then 0 else ↑(0 - 1) * s * mom1 v s (0 - 2)) = 1 -/ simp
lemma mom0 (u v p q s j) : mom u v p q s 0 j = mom1 v s j := by rw [mom]; /-> ⊢ (if 0 = 0 then mom1 v s j else ((if u = 0 then 0 else u * mom u v p q s (0 - 1) j) + if 0 = 1 then 0 else ↑(0 - 1) * p * mom u v p q s (0 - 2) j) + if j = 0 then 0 else ↑j * q * mom u v p q s (0 - 1) (j - 1)) = mom1 v s j -/ simp
lemma momS (u v p q s i j) : mom u v p q s (i + 1) j = u * mom u v p q s i j + i * p * mom u v p q s (i - 1) j + j * q * mom u v p q s i (j - 1) := by
  rw [mom]; /-> ⊢ (if i + 1 = 0 then mom1 v s j else ((if u = 0 then 0 else u * mom u v p q s (i + 1 - 1) j) + if i + 1 = 1 then 0 else ↑(i + 1 - 1) * p * mom u v p q s (i + 1 - 2) j) + if j = 0 then 0 else ↑j * q * mom u v p q s (i + 1 - 1) (j - 1)) = … -/ by_cases h : u = 0 <;> by_cases k : j = 0 <;> by_cases l : i = 0 <;> simp [h, k, l]
lemma I1_eq (a A i b B j c C) : I1 a A i b B j c C = I1o a A i b B j c C := by
  rw [I1]; split_ifs with h
  --> h : i + j = 0  ⊢ I1z a A b B c C = I1o a A i b B j c C
  · obtain ⟨rfl, rfl⟩ : i = 0 ∧ j = 0 := by omega
    --> ⊢ I1z a A b B c C = I1o a A 0 b B 0 c C
    have e (u v p q s) : mom u v p q s 0 0 = 1 := by rw [mom, mom1]; /-> ⊢ (if 0 = 0 then if 0 = 0 then 1 else (if v = 0 then 0 else v * mom1 v s (0 - 1)) + if 0 = 1 then 0 else ↑(0 - 1) * s * mom1 v s (0 - 2) else ((if u = 0 then 0 else u * mom u v p q s (0 - 1) 0) + if 0 = 1 then 0 else ↑(0 - 1) * p * mom u v p q s (0 - 2) 0) + if 0 = 0 then 0 else ↑0 * q * mom u v p q s (0 - 1) (0 - 1)) = 1 -/ simp
    simp only [I1z, I1o, e, mul_one]
  --> h : ¬i + j = 0  ⊢ I1o a A i b B j c C = I1o a A i b B j c C
  · rfl
lemma sparse {n m : ℕ} {ix : ℕ → ℕ} {f : ℕ → ℝ} (g : ℕ → ℝ) (h : ∀ u < m, ix u < n) (e : ∀ l < n, (∑ u ∈ range m, if ix u = l then 1 else 0 : ℕ) = 1 ∨ f l = 0) :
    ∑ u ∈ range m, f (ix u) * g (ix u) = ∑ l ∈ range n, f l * g l := by
  rw [← sum_fiberwise_of_maps_to' (g := ix) (s := range m) (t := range n) (fun u hu => mem_range.2 (h u (mem_range.1 hu))) (fun l => f l * g l)]
  --> ⊢ ∑ j ∈ range n, ∑ i ∈ range m with ix i = j, f j * g j = ∑ l ∈ range n, f l * g l
  refine sumc fun l hl => ?_
  --> l : ℕ;  hl : l < n  ⊢ ∑ i ∈ range m with ix i = l, f l * g l = f l * g l
  rw [sum_const, card_filter]; /-> ⊢ (∑ i ∈ range m, if ix i = l then 1 else 0) • (f l * g l) = f l * g l -/ rcases e l hl with e | e <;> rw [e] <;> simp
lemma qf_tri (n) (M : ℕ → ℕ → ℝ) (x) : qf n (fun i j => if j < i + 1 then (if j < i then M i j + M j i else M i j) else 0) x x = qf n M x x := by
  have e (N : ℕ → ℕ → ℝ) : 2 * qf n N x x = qf n (fun i j => N i j + N j i) x x := by
    simp only [qf, mul_add, add_mul, sum_add_distrib, two_mul]; congr 1; rw [sum_comm]; /-> ⊢ ∑ y ∈ range n, ∑ x_1 ∈ range n, x x_1 * N x_1 y * x y = ∑ x_1 ∈ range n, ∑ x_2 ∈ range n, x x_1 * N x_2 x_1 * x x_2 -/ exact sumc fun _ _ => sumc fun _ _ => by ring
  apply mul_left_cancel₀ (two_ne_zero' ℝ); rw [e, e M]; refine qf_cg (fun i _ j _ => ?_) _ _
  --> i : ℕ;  x✝¹ : i < n;  j : ℕ;  x✝ : j < n
  --> ⊢ ((if j < i + 1 then … else 0) + if i < j + 1 then if i < j then M j i + M i j else M j i else 0) = M i j + M j i
  split_ifs <;> first | (exfalso; omega) | ring
lemma sum_cut {n m : ℕ} (h : m ≤ n) (f g : ℕ → ℝ) : ∑ j ∈ range n, (if j < m then f j else 0) * g j = ∑ j ∈ range m, f j * g j := by
  simp only [ite_mul, zero_mul]; rw [← sum_filter]; congr 1; ext j; simp; /-> j : ℕ  ⊢ j < m → j < n -/ omega
lemma I1_hi {a b c : ℝ} (hg : 0 < a + b + c) (A B C i j) : HI (fun t => he a A i t * he b B j t * he c C 0 t) (I1 a A i b B j c C) := by
  set K := exp (-(a * b * (A - B) ^ 2 + c * (a * (A - C) ^ 2 + b * (B - C) ^ 2)) / (a + b + c)) with hK
  have e (i j t) : K * (hp a A i t * hp b B j t * exp (-(a + b + c) * (t - (a * A + b * B + c * C) / (a + b + c)) ^ 2)) = he a A i t * he b B j t * he c C 0 t := by
    have : K * exp (-(a + b + c) * (t - (a * A + b * B + c * C) / (a + b + c)) ^ 2) = exp (-a * (t - A) ^ 2) * exp (-b * (t - B) ^ 2) * exp (-c * (t - C) ^ 2) := by
      simp only [hK, ← exp_add]; congr 1; field_simp; /-> ⊢ -(a * b * (A - B) ^ 2 + c * (a * (A - C) ^ 2 + b * (B - C) ^ 2)) + -((a + b + c) * t - (a * A + b * B + c * C)) ^ 2 = (a + b + c) * (-(a * (t - A) ^ 2) + -(b * (t - B) ^ 2) + -(c * (t - C) ^ 2)) -/ ring
    rw [he0, he, he]; /-> ⊢ … = hp a A i t * rexp (-a * (t - A) ^ 2) * (hp b B j t * rexp (-b * (t - B) ^ 2)) * rexp (-c * (t - C) ^ 2) -/ linear_combination hp a A i t * hp b B j t * this
  let J i j := ∫ t, he a A i t * he b B j t * he c C 0 t
  have H (i j) : HI (fun t => he a A i t * he b B j t * he c C 0 t) (J i j) := .of (by
    --> ⊢ Integrable (fun t => he a A i t * he b B j t * he c C 0 t) volume
    simp only [← e]; /-> ⊢ Integrable (fun t => K * (hp a A i t * hp b B j t * rexp (-(a + b + c) * (t - (a * A + b * B + c * C) / (a + b + c)) ^ 2))) volume -/ exact (((hp_ex ..).mul (hp_ex ..)).int hg _).const_mul K)
  have R (i j : ℕ) : ∃ X, J (i + 1) j = -2 * a * (X - A * J i j) - 2 * a * i * J (i - 1) j ∧ J i (j + 1) = -2 * b * (X - B * J i j) - 2 * b * j * J i (j - 1) ∧
      J (i + 1) j + J i (j + 1) - 2 * c * (X - C * J i j) = 0 := by
    have X := (HI.of ((((Ex1.id.mul (hp_ex a A i)).mul (hp_ex b B j)).int hg ((a * A + b * B + c * C) / (a + b + c))).const_mul K)).cg
      (g := fun t => t * (he a A i t * he b B j t * he c C 0 t)) (fun t => by rw [← e]; ring) rfl
    --> X : HI (fun t => t * (he a A i t * he b B j t * he c C 0 t)) (∫ (x : ℝ), K * (x * hp a A i x * hp b B j x * rexp (-(a + b + c) * (x - (a * A + b * B + c * C) / (a + b + c)) ^ 2)))
    refine ⟨_, (((X.sub ((H i j).mul _)).mul _).sub ((H _ _).mul _)).eq fun t => by rw [heS]; ring, (((X.sub ((H i j).mul _)).mul _).sub ((H _ _).mul _)).eq fun t => by rw [heS]; ring, ?_⟩
    --> ⊢ J (i + 1) j + J i (j + 1) - 2 * c * ((∫ (x : ℝ), K * (x * hp a A i x * hp b B j x * rexp (-(a + b + c) * (x - (a * A + b * B + c * C) / (a + b + c)) ^ 2))) - C * J i j) = 0
    have Y := ((H (i + 1) j).add (H i (j + 1))).sub ((X.sub ((H i j).mul C)).mul (2 * c))
    --> Y : HI (fun x => he a A (i + 1) x * he b B j x * he c C 0 x + he a A i x * he b B (j + 1) x * he c C 0 x - 2 * c * (x * (he a A i x * he b B j x * he c C 0 x) - C * (he a A i x * he b B j x * he c C 0 x))) (J (i + 1) j + J i (j + 1) - 2 * c * ((∫ (x : ℝ), K * (x * hp a A i x * hp b B j x * rexp (-(a + b + c) * (x - (a * A + b * B + c * C) / (a + b + c)) ^ 2))) - C * J i j))
    rw [← Y.2]
    --> ⊢ ∫ (x : ℝ), (fun x => he a A (i + 1) x * he b B j x * he c C 0 x + he a A i x * he b B (j + 1) x * he c C 0 x - 2 * c * (x * (he a A i x * he b B j x * he c C 0 x) - C * (he a A i x * he b B j x * he c C 0 x))) x = 0
    exact integral_eq_zero_of_hasDerivAt_of_integrable (fun t => (((he_d a A i t).fun_mul (he_d b B j t)).fun_mul (he_d c C 0 t)).congr_deriv (by rw [heS c]; simp; ring)) Y.1 (H i j).1
  refine (H i j).cg (fun _ => rfl) ?_
  --> ⊢ J i j = I1 a A i b B j c C
  simp only [I1_eq, I1o, ← hK]
  --> ⊢ J i j = √(π / (a + b + c)) * K * mom (-2 * a / (a + b + c) * (b * (B - A) + c * (C - A))) (-2 * b / (a + b + c) * (a * (A - B) + c * (C - B))) (-2 * a / (a + b + c) * (b + c)) (-(-2 * a / (a + b + c)) * b) (-2 * b / (a + b + c) * (a + c)) i j
  induction i using Nat.strong_induction_on generalizing j with | _ i ih =>
  --> ih : ∀ m < i, ∀ (j : ℕ), J m j = √(π / (a + b + c)) * K * mom (-2 * a / (a + b + c) * (b * (B - A) + c * (C - A))) (-2 * b / (a + b + c) * (a * (A - B) + c * (C - B))) (-2 * a / (a + b + c) * (b + c)) (-(-2 * a / (a + b + c)) * b) (-2 * b / (a + b + c) * (a + c)) m j
  rcases i with _ | i
  --> ih : ∀ m < 0, ∀ (j : ℕ), J m j = √(π / (a + b + c)) * K * mom (-2 * a / (a + b + c) * (b * (B - A) + c * (C - A))) (-2 * b / (a + b + c) * (a * (A - B) + c * (C - B))) (-2 * a / (a + b + c) * (b + c)) (-(-2 * a / (a + b + c)) * b) (-2 * b / (a + b + c) * (a + c)) m j
  --> ⊢ J 0 j = √(π / (a + b + c)) * K * mom … … (-2 * a / (a + b + c) * (b + c)) (-(-2 * a / (a + b + c)) * b) (-2 * b / (a + b + c) * (a + c)) 0 j
  · rw [mom0]
    --> ⊢ J 0 j = √(π / (a + b + c)) * K * mom1 … (-2 * b / (a + b + c) * (a + c)) j
    induction j using Nat.strong_induction_on with | _ j ih =>
    --> ih : ∀ m < j, J 0 m = √(π / (a + b + c)) * K * mom1 … (-2 * b / (a + b + c) * (a + c)) m
    rcases j with _ | j
    --> ih : ∀ m < 0, J 0 m = √(π / (a + b + c)) * K * mom1 (-2 * b / (a + b + c) * (a * (A - B) + c * (C - B))) (-2 * b / (a + b + c) * (a + c)) m
    --> ⊢ J 0 0 = √(π / (a + b + c)) * K * mom1 … (-2 * b / (a + b + c) * (a + c)) 0
    · rw [mom10, mul_one, mul_comm]; /-> ⊢ J 0 0 = K * √(π / (a + b + c)) -/ exact ((gauss0 hg _).mul K).eq fun t => by rw [← e, hp, hp, one_mul, one_mul]
    --> ih : ∀ m < j + 1, …
    --> ⊢ J 0 (j + 1) = √(π / (a + b + c)) * K * mom1 … (-2 * b / (a + b + c) * (a + c)) (j + 1)
    · obtain ⟨X, h1, h2, h3⟩ := R 0 j
      --> X : ℝ;  h1 : J (0 + 1) j = -2 * a * (X - A * J 0 j) - 2 * a * ↑0 * J (0 - 1) j
      --> h2 : J 0 (j + 1) = -2 * b * (X - B * J 0 j) - 2 * b * ↑j * J 0 (j - 1)
      --> h3 : J (0 + 1) j + J 0 (j + 1) - 2 * c * (X - C * J 0 j) = 0
      have : J 0 (j + 1) = (-2 * b * (a * (A - B) + c * (C - B)) * J 0 j - 2 * b * j * (a + c) * J 0 (j - 1)) / (a + b + c) := by
        rw [eq_div_iff hg.ne']; push_cast at h1; /-> h1 : J 1 j = -2 * a * (X - A * J 0 j) - 2 * a * 0 * J 0 j  ⊢ J 0 (j + 1) * (a + b + c) = -2 * b * (a * (A - B) + c * (C - B)) * J 0 j - 2 * b * ↑j * (a + c) * J 0 (j - 1) -/ linear_combination (a + c) * h2 + b * (h3 - h1)
      rw [this, mom1S, ih j (by omega), ih (j - 1) (by omega)]; ring
  --> ih : ∀ m < i + 1, …
  --> ⊢ J (i + 1) j = √(π / (a + b + c)) * K * mom … … (-2 * a / (a + b + c) * (b + c)) (-(-2 * a / (a + b + c)) * b) (-2 * b / (a + b + c) * (a + c)) (i + 1) j
  · obtain ⟨X, h1, h2, h3⟩ := R i j
    --> X : ℝ;  h1 : J (i + 1) j = -2 * a * (X - A * J i j) - 2 * a * ↑i * J (i - 1) j
    --> h2 : J i (j + 1) = -2 * b * (X - B * J i j) - 2 * b * ↑j * J i (j - 1)
    --> h3 : J (i + 1) j + J i (j + 1) - 2 * c * (X - C * J i j) = 0
    have : J (i + 1) j = (-2 * a * (b * (B - A) + c * (C - A)) * J i j - 2 * a * i * (b + c) * J (i - 1) j + 2 * a * b * j * J i (j - 1)) / (a + b + c) := by
      rw [eq_div_iff hg.ne']; /-> ⊢ J (i + 1) j * (a + b + c) = … + 2 * a * b * ↑j * J i (j - 1) -/ linear_combination (b + c) * h1 + a * (h3 - h2)
    rw [this, momS, ih i (by omega), ih i (by omega), ih (i - 1) (by omega)]; ring
lemma pd_p3 {f g h f' g' h' : ℝ → ℝ} (a : ∀ t, HasDerivAt f (f' t) t) (b : ∀ t, HasDerivAt g (g' t) t) (c : ∀ t, HasDerivAt h (h' t) t) (k) :
    pd k (fun x => f (x 0) * g (x 1) * h (x 2)) = fun x => ![f', f, f] k (x 0) * ![g, g', g] k (x 1) * ![h, h, h'] k (x 2) := by
  ext x
  --> x : Space  ⊢ pd k (fun x => …) x = …
  have p (i : Fin 3) : HasFDerivAt (fun x : Space => x i) (EuclideanSpace.proj (𝕜 := ℝ) i) x := (EuclideanSpace.proj (𝕜 := ℝ) i).hasFDerivAt
  have := ((((a _).comp_hasFDerivAt x (p 0)).fun_mul ((b _).comp_hasFDerivAt x (p 1))).fun_mul ((c _).comp_hasFDerivAt x (p 2))).fderiv
  --> this : fderiv ℝ (fun i => (f ∘ fun x => x.ofLp 0) i * (g ∘ fun x => x.ofLp 1) i * (h ∘ fun x => x.ofLp 2) i) x = ((f ∘ fun x => x.ofLp 0) x * (g ∘ fun x => x.ofLp 1) x) • h' (x.ofLp 2) • EuclideanSpace.proj 2 + (h ∘ fun x => x.ofLp 2) x • ((f ∘ fun x => x.ofLp 0) x • g' (x.ofLp 1) • EuclideanSpace.proj 1 + (g ∘ fun x => x.ofLp 1) x • f' (x.ofLp 0) • EuclideanSpace.proj 0)
  simp only [Function.comp] at this
  --> this : fderiv ℝ (fun i => f (i.ofLp 0) * g (i.ofLp 1) * h (i.ofLp 2)) x = (f (x.ofLp 0) * g (x.ofLp 1)) • … + h (x.ofLp 2) • (f (x.ofLp 0) • … + g (x.ofLp 1) • …)
  rw [pd, this]; /-> ⊢ ((f (x.ofLp 0) * g (x.ofLp 1)) • h' (x.ofLp 2) • EuclideanSpace.proj 2 + h (x.ofLp 2) • (f (x.ofLp 0) • g' (x.ofLp 1) • EuclideanSpace.proj 1 + g (x.ofLp 1) • f' (x.ofLp 0) • EuclideanSpace.proj 0)) (EuclideanSpace.single k 1) = … -/ fin_cases k <;> simp <;> ring
def h3 (a b X Z : ℝ) (i j l : ℕ) (x : Space) : ℝ := he a X i (x 0) * he a 0 j (x 1) * he b Z l (x 2)
lemma pd_h3 (a b X Z i j l k) : pd k (h3 a b X Z i j l) = h3 a b X Z (i + ![1, 0, 0] k) (j + ![0, 1, 0] k) (l + ![0, 0, 1] k) := by
  unfold h3; rw [pd_p3 (he_d _ _ _) (he_d _ _ _) (he_d _ _ _)]; /-> ⊢ (fun x => ![he a X (i + 1), he a X i, he a X i] k (x.ofLp 0) * ![he a 0 j, he a 0 (j + 1), he a 0 j] k (x.ofLp 1) * ![he b Z l, he b Z l, he b Z (l + 1)] k (x.ofLp 2)) = fun x => he a X (i + ![1, 0, 0] k) (x.ofLp 0) * he a 0 (j + ![0, 1, 0] k) (x.ofLp 1) * he b Z (l + ![0, 0, 1] k) (x.ofLp 2) -/ fin_cases k <;> rfl
lemma h3_sm {a b} (ha : 0 < a) (hb : 0 < b) (X Z i j l) : Sm (h3 a b X Z i j l) := by
  refine ⟨fun f => ∃ i j l, f = h3 a b X Z i j l, ⟨_, _, _, rfl⟩, ?_⟩
  --> ⊢ ∀ (g : Space → ℝ), (fun f => ∃ i j l, f = h3 a b X Z i j l) g → ContDiff ℝ (↑⊤) g ∧ Dec g ∧ ∀ (k : Fin 3), (fun f => ∃ i j l, f = h3 a b X Z i j l) (pd k g)
  rintro _ ⟨i, j, l, rfl⟩
  --> ⊢ ContDiff ℝ (↑⊤) (h3 a b X Z i j l) ∧ Dec (h3 a b X Z i j l) ∧ ∀ (k : Fin 3), … (pd k (h3 a b X Z i j l))
  refine ⟨?_, ?_, fun k => ⟨_, _, _, pd_h3 ..⟩⟩
  --> ⊢ ContDiff ℝ (↑⊤) (h3 a b X Z i j l)
  · have h (a A n) (k : Fin 3) : ContDiff ℝ (⊤ : ℕ∞) fun x : Space => he a A n (x k) :=
      ContDiff.comp (g := he a A n) ((hp_ex a A n).1.mul (by fun_prop)) (EuclideanSpace.proj (𝕜 := ℝ) k).contDiff
    exact ((h ..).mul (h ..)).mul (h ..)
  --> ⊢ Dec (h3 a b X Z i j l)
  · obtain ⟨A, p⟩ := (hp_ex a X i).dec ha X; obtain ⟨B, q⟩ := (hp_ex a 0 j).dec ha 0; obtain ⟨C, r⟩ := (hp_ex b Z l).dec hb Z
    --> A : ℝ;  p : ∀ (t : ℝ), |hp a X i t * rexp (-a * (t - X) ^ 2)| ≤ A * (1 + t ^ 2)⁻¹;  B : ℝ
    --> q : ∀ (t : ℝ), |hp a 0 j t * rexp (-a * (t - 0) ^ 2)| ≤ B * (1 + t ^ 2)⁻¹;  C : ℝ
    --> r : ∀ (t : ℝ), |hp b Z l t * rexp (-b * (t - Z) ^ 2)| ≤ C * (1 + t ^ 2)⁻¹
    have m {a b c d : ℝ} (h : |a| ≤ b) (k : |c| ≤ d) : |a * c| ≤ b * d := norm_mul_le_of_le (α := ℝ) h k
    exact ⟨A * B * C, fun x => (m (m (p _) (q _)) (r _)).trans_eq (by unfold om; /-> x : Space  ⊢ A * (1 + x.ofLp 0 ^ 2)⁻¹ * (B * (1 + x.ofLp 1 ^ 2)⁻¹) * (C * (1 + x.ofLp 2 ^ 2)⁻¹) = A * B * C * ((1 + x.ofLp 0 ^ 2)⁻¹ * (1 + x.ofLp 1 ^ 2)⁻¹ * (1 + x.ofLp 2 ^ 2)⁻¹) -/ ring)⟩
def hg (a b X Z : ℝ) (i j l : ℕ) : S := if h : 0 < a ∧ 0 < b then .mk _ (h3_sm h.1 h.2 X Z i j l) else 0
lemma D_hg (a b X Z i j l k) : D k (hg a b X Z i j l) = hg a b X Z (i + ![1, 0, 0] k) (j + ![0, 1, 0] k) (l + ![0, 0, 1] k) := by
  unfold hg; split_ifs
  --> h✝ : 0 < a ∧ 0 < b
  --> ⊢ (D k) (S.mk (h3 a b X Z i j l) ⋯) = S.mk (h3 a b X Z (i + ![1, 0, 0] k) (j + ![0, 1, 0] k) (l + ![0, 0, 1] k)) ⋯
  · ext; /-> x✝ : Space  ⊢ ↑((D k) (S.mk (h3 a b X Z i j l) ⋯)) x✝ = ↑(S.mk … ⋯) x✝ -/ simp only [D_v, S.mk_v, pd_h3]
  --> h✝ : ¬(0 < a ∧ 0 < b)  ⊢ (D k) 0 = 0
  · simp
def bd (x z : ℝ) (i d e f : ℕ) : S := ∑ k ∈ range (nt (ts (ty i))), (tn (ty i) * cf (ts (ty i)) k) •
  hg (ta (ty i)) (za (zt i)) (tv (ty i) * x) (z0 (zt i) + zv (zt i) * z) (ox (ts (ty i)) k + d) (oy (ts (ty i)) k + e) f
def bf (x z : ℝ) (i : ℕ) : S := bd x z i 0 0 0
lemma D_bd (x z i d e f k) : D k (bd x z i d e f) = bd x z i (d + ![1, 0, 0] k) (e + ![0, 1, 0] k) (f + ![0, 0, 1] k) := by
  simp only [bd, map_sum, map_smul, D_hg, add_assoc]
variable [Fact Facts]
lemma BX {i} (h : i < nB) : i < nX := by unfold nX; /-> ⊢ i < nB + nV -/ omega
lemma XE {i} (h : i < nX) : i < nE := h.trans_le F9.1
lemma AB {i} (h : i < nA) : i < nB := h.trans_le F0.1
lemma bd_fix {i} (h : i < nB) (x z d e f) : bd x z i d e f = bd 0 0 i d e f := by
  have := F10 i (BX h); simp only [h, if_true] at this; /-> this : tv (ty i) = 0 ∧ zv (zt i) = 0 -/ simp [bd, this]
lemma bf_fix {i} (h : i < nB) (x z) : bf x z i = bf 0 0 i := bd_fix h ..
lemma bd_v {i} (h : i < nE) (x z d e f y) : bd x z i d e f y = ∑ k ∈ range (nt (ts (ty i))), (tn (ty i) * cf (ts (ty i)) k) *
    h3 (ta (ty i)) (za (zt i)) (tv (ty i) * x) (z0 (zt i) + zv (zt i) * z) (ox (ts (ty i)) k + d) (oy (ts (ty i)) k + e) f y := by
  have := F9.2 i h; /-> this : 0 < ta (ty i) ∧ 0 < za (zt i) ∧ ts (ty i) < 13 -/ simp [bd, hg, this]
lemma bd_hi {i j c} (hi : i < nE) (hj : j < nE) (p : 0 < ta (ty i) + ta (ty j) + c) (q : 0 < za (zt i) + za (zt j) + c) (x z X Z d e f d' e' f') :
    HI (fun y => gw c (pt X Z) y * (bd x z i d e f y * bd x z j d' e' f' y)) (P2 x c X (ty i) d e (ty j) d' e' * Z1 z c Z (zt i) f (zt j) f') := by
  simp only [bd_v hi, bd_v hj, sum_mul_sum, P2, Z1]; simp only [mul_sum, sum_mul]
  refine HI.sum _ fun k _ => HI.sum _ fun l _ => ?_
  --> k : ℕ;  x✝¹ : k ∈ range (nt (ts (ty i)));  l : ℕ;  x✝ : l ∈ range (nt (ts (ty j)))  ⊢ (long)
  refine (((I1_hi p (tv (ty i) * x) (tv (ty j) * x) X (ox (ts (ty i)) k + d) (ox (ts (ty j)) l + d')).p3 (I1_hi p 0 0 0 (oy (ts (ty i)) k + e) (oy (ts (ty j)) l + e'))
    (I1_hi q (z0 (zt i) + zv (zt i) * z) (z0 (zt j) + zv (zt j) * z) Z f f')).mul (tn (ty i) * cf (ts (ty i)) k * tn (ty j) * cf (ts (ty j)) l)).cg (fun y => ?_) (by ring)
  --> y : Space  ⊢ (long)
  simp only [gw, nsq, h3, he0, mul_add (-c), exp_add, pt0, pt1, pt2]; ring
lemma W_bd {i j c} (hi : i < nE) (hj : j < nE) (h : 0 ≤ c) (x z X Z d e f d' e' f') :
    W (gw c (pt X Z)) (bd x z i d e f) (bd x z j d' e' f') = P2 x c X (ty i) d e (ty j) d' e' * Z1 z c Z (zt i) f (zt j) f' := by
  obtain ⟨_, _, _⟩ := F9.2 i hi; obtain ⟨_, _, _⟩ := F9.2 j hj
  --> left✝³ : 0 < ta (ty i);  left✝² : 0 < za (zt i);  right✝¹ : ts (ty i) < 13;  left✝¹ : 0 < ta (ty j)
  --> left✝ : 0 < za (zt j);  right✝ : ts (ty j) < 13
  rw [← ((gw_bd h _).W _ _).2, (bd_hi hi hj (by linarith) (by linarith) ..).2]
lemma W_bf {i j c} (hi : i < nE) (hj : j < nE) (h : 0 ≤ c) (x z X Z) : W (gw c (pt X Z)) (bf x z i) (bf x z j) = Sg x z c X Z i j := W_bd hi hj h ..
lemma TW_bf {i j c} (hi : i < nE) (hj : j < nE) (h : 0 ≤ c) (x z X Z) : TW (gw c (pt X Z)) (bf x z i) (bf x z j) = Tg x z c X Z i j := by
  simp [TW_eq, Fin.sum_univ_three, bf, D_bd, W_bd hi hj h, Tg, PT, PS]; /-> ⊢ 2⁻¹ * (P2 x c X (ty i) 1 0 (ty j) 1 0 * Z1 z c Z (zt i) 0 (zt j) 0 + P2 x c X (ty i) 0 1 (ty j) 0 1 * Z1 z c Z (zt i) 0 (zt j) 0 + P2 x c X (ty i) 0 0 (ty j) 0 0 * Z1 z c Z (zt i) 1 (zt j) 1) = ((P2 x c X (ty i) 1 0 (ty j) 1 0 + P2 x c X (ty i) 0 1 (ty j) 0 1) * Z1 z c Z (zt i) 0 (zt j) 0 + P2 x c X (ty i) 0 0 (ty j) 0 0 * Z1 z c Z (zt i) 1 (zt j) 1) / 2 -/ ring
lemma Sx_bf {i j} (hi : i < nE) (hj : j < nE) (x z) : Sx (bf x z i) (bf x z j) = Sg x z 0 0 0 i j := by rw [← W_bf hi hj le_rfl, gw0, Sx]
lemma Tx_bf {i j} (hi : i < nE) (hj : j < nE) (x z) : Tx (bf x z i) (bf x z j) = Tg x z 0 0 0 i j := by rw [← TW_bf hi hj le_rfl, gw0, Tx]
lemma Hx_b0 {i j} (hi : i < nE) (hj : j < nE) : Hx (bf 0 0 i) (bf 0 0 j) = H0 i j := by rw [Hx_eq, Sx_bf hi hj, Tx_bf hi hj]; /-> ⊢ Tg 0 0 0 0 0 i j + cc * Sg 0 0 0 0 0 i j = H0 i j -/ rfl
lemma Wr_bf {i j f} (hi : i < nE) (hj : j < nE) (h : f < 38) (x z X Z) :
    W (ru f (pt X Z)) (bf x z i) (bf x z j) = ∑ k ∈ range (fn f), fc f k * Sg x z (fe f k) X Z i j := by
  rw [W_ru h]; /-> ⊢ ∑ k ∈ range (fn f), fc f k * ((W (gw (fe f k) (pt X Z))) (bf x z i)) (bf x z j) = … -/ exact sumc fun k hk => by rw [W_bf hi hj (F1 f h k hk)]
lemma lc_qf' (B : Fm) (n c d g k) : B (lc n c g) (lc n d k) = qf n (fun i j => B (g i) (k j)) c d := by
  rw [lc_l]; /-> ⊢ ∑ i ∈ range n, c i * (B (g i)) (lc n d k) = qf n (fun i j => (B (g i)) (k j)) c d -/ simp only [lc_r, mul_sum, qf, mul_assoc]
def tf (x z : ℝ) (i h : ℕ) : S := lc 4 (ow h) fun o => bd x z i (od o 1) (od o 2) (od o 3)
lemma tf_fix {i} (h : i < nB) (x z k) : tf x z i k = tf 0 0 i k := by simp only [tf, bd_fix h x z]
lemma tf0 (x z i) : tf x z i 0 = bf x z i := by simp [tf, lc, ow, dl_eq, od, bf]
lemma tf1 (x z i f) : Sx (tf x z i 1) f = Hx (bf x z i) f := by
  have h (k) : W (fun _ => 1) (D k (bf x z i)) (D k f) = -Sx (D k (D k (bf x z i))) f := by rw [Sx_D, neg_neg, Sx]
  --> h : ∀ (k : Fin 3), ((W fun x => 1) ((D k) (bf x z i))) ((D k) f) = -(Sx ((D k) ((D k) (bf x z i)))) f
  simp only [Hx_eq, Tx, TW_eq, h]
  --> ⊢ (Sx (tf x z i 1)) f = 1 / 2 * ∑ x_1, -(Sx ((D x_1) ((D x_1) (bf x z i)))) f + cc * (Sx (bf x z i)) f
  simp [tf, lc, ow, od, bf, D_bd, Fin.sum_univ_three, sum_range_succ]; /-> ⊢ cc * (Sx (bd x z i 0 0 0)) f + -1 / 2 * (Sx (bd x z i 2 0 0)) f + -1 / 2 * (Sx (bd x z i 0 2 0)) f + -1 / 2 * (Sx (bd x z i 0 0 2)) f = 2⁻¹ * (-(Sx (bd x z i 0 0 2)) f + (-(Sx (bd x z i 0 2 0)) f + -(Sx (bd x z i 2 0 0)) f)) + cc * (Sx (bd x z i 0 0 0)) f -/ ring
lemma W_tf {i j c} (hi : i < nE) (hj : j < nE) (hc : 0 ≤ c) (x z X Z h k) : W (gw c (pt X Z)) (tf x z i h) (tf x z j k) =
    ∑ o ∈ range 4, ∑ p ∈ range 4, ow h o * ow k p * (P2 x c X (ty i) (od (o % 3) 1) (od (o % 3) 2) (ty j) (od (p % 3) 1) (od (p % 3) 2) * Z1 z c Z (zt i) (2 * (o / 3)) (zt j) (2 * (p / 3))) := by
  have e : ∀ o < 4, od (o % 3) 1 = od o 1 ∧ od (o % 3) 2 = od o 2 ∧ 2 * (o / 3) = od o 3 := by intro o h; /-> o : ℕ;  h : o < 4 -/ interval_cases o <;> simp [od]
  simp only [tf, lc_qf' (W _), W_bd hi hj hc]
  --> ⊢ qf 4 (fun i_1 j_1 => P2 x c X (ty i) (od i_1 1) (od i_1 2) (ty j) (od j_1 1) (od j_1 2) * Z1 z c Z (zt i) (od i_1 3) (zt j) (od j_1 3)) (ow h) (ow k) = …
  exact sumc fun o ho => sumc fun p hp => by simp only [e o ho, e p hp]; /-> o : ℕ;  ho : o < 4;  p : ℕ;  hp : p < 4  ⊢ ow h o * (P2 x c X (ty i) (od o 1) (od o 2) (ty j) (od p 1) (od p 2) * Z1 z c Z (zt i) (od o 3) (zt j) (od p 3)) * ow k p = ow h o * ow k p * (P2 x c X (ty i) (od o 1) (od o 2) (ty j) (od p 1) (od p 2) * Z1 z c Z (zt i) (od o 3) (zt j) (od p 3)) -/ ring
lemma Sx_tf {i j} (hi : i < nE) (hj : j < nE) (h k) : Sx (tf 0 0 i h) (tf 0 0 j k) = G0 i h j k := by
  rw [Sx, ← gw0 (pt 0 0)]; simp only [tf, lc_qf' (W _), W_bd hi hj le_rfl]
  --> ⊢ qf 4 (fun i_1 j_1 => P2 0 0 0 (ty i) (od i_1 1) (od i_1 2) (ty j) (od j_1 1) (od j_1 2) * Z1 0 0 0 (zt i) (od i_1 3) (zt j) (od j_1 3)) (ow h) (ow k) = G0 i h j k
  unfold G0 GG qf
  --> ⊢ ∑ i_1 ∈ range 4, ∑ j_1 ∈ range 4, ow h i_1 * (fun i_2 j_2 => P2 0 0 0 (ty i) (od i_2 1) (od i_2 2) (ty j) (od j_2 1) (od j_2 2) * Z1 0 0 0 (zt i) (od i_2 3) (zt j) (od j_2 3)) i_1 j_1 * ow k j_1 = ∑ o ∈ range 4, ∑ p ∈ range 4, if ow h o * ow k p = 0 then 0 else ow h o * ow k p * (P2 0 0 0 (ty i) (od o 1) (od o 2) (ty j) (od p 1) (od p 2) * Z1 0 0 0 (zt i) (od o 3) (zt j) (od p 3))
  refine sumc fun o ho => sumc fun p hp => ?_
  --> o : ℕ;  ho : o < 4;  p : ℕ;  hp : p < 4
  --> ⊢ ow h o * (fun i_1 j_1 => P2 0 0 0 (ty i) (od i_1 1) (od i_1 2) (ty j) (od j_1 1) (od j_1 2) * Z1 0 0 0 (zt i) (od i_1 3) (zt j) (od j_1 3)) o p * ow k p = …
  rw [mul_right_comm]; split_ifs with h
  --> h : ow h✝ o * ow k p = 0  ⊢ ow h✝ o * ow k p * … = 0
  · rw [h, zero_mul]
  --> h : ¬ow h✝ o * ow k p = 0  ⊢ ow h✝ o * ow k p * … = ow h✝ o * ow k p * …
  · rfl
def har (s : ℕ) (x y : ℝ) : ℝ := ∑ k ∈ range (nt s), cf s k * (x ^ ox s k * y ^ oy s k)
lemma har_hp {s} (h : s < 13) (a X x y) : ∑ k ∈ range (nt s), cf s k * (hp a X (ox s k) x * hp a 0 (oy s k) y) = (-2 * a) ^ ((s + 1) / 2) * har s (x - X) y := by
  obtain ⟨u, rfl⟩ : ∃ u, x = u + X := ⟨x - X, by ring⟩
  --> ⊢ ∑ k ∈ range (nt s), cf s k * (hp a X (ox s k) (u + X) * hp a 0 (oy s k) y) = (-2 * a) ^ ((s + 1) / 2) * har s (u + X - X) y
  interval_cases s <;> simp [har, nt, sp, cf, ox, oy, sum_range_succ, hp, Nat.choose] <;> ring
lemma bf_v {i} (h : i < nX) (x z y) : bf x z i y = mc (ty i) * har (ts (ty i)) (y 0 - tv (ty i) * x) (y 1) *
    (exp (-ta (ty i) * (y 0 - tv (ty i) * x) ^ 2) * exp (-ta (ty i) * y 1 ^ 2) * exp (-za (zt i) * (y 2 - (z0 (zt i) + zv (zt i) * z)) ^ 2)) := by
  rw [bf, bd_v (XE h), mc, mul_assoc (tn _), ← har_hp (F9.2 i (XE h)).2.2, mul_sum, sum_mul]
  --> ⊢ ∑ k ∈ range (nt (ts (ty i))), tn (ty i) * cf (ts (ty i)) k * h3 (ta (ty i)) (za (zt i)) (↑(tv (ty i)) * x) (z0 (zt i) + ↑(zv (zt i)) * z) (ox (ts (ty i)) k + 0) (oy (ts (ty i)) k + 0) 0 y = ∑ i_1 ∈ range (nt (ts (ty i))), tn (ty i) * (cf (ts (ty i)) i_1 * (hp (ta (ty i)) (↑(tv (ty i)) * x) (ox (ts (ty i)) i_1) (y.ofLp 0) * hp (ta (ty i)) 0 (oy (ts (ty i)) i_1) (y.ofLp 1))) * …
  exact sumc fun k _ => by simp only [h3, he, add_zero, hp, sub_zero]; /-> k : ℕ;  x✝ : k < nt (ts (ty i))  ⊢ (long) -/ ring
end
end Numerics
namespace Numerics
open MeasureTheory Finset Real
noncomputable section
lemma tangent {r c : ℝ} (h : 0 < r) (k : 0 ≤ c) : (3 * c - c ^ 3 * r ^ 2) / 2 ≤ 1 / r := by
  rw [le_div_iff₀ h]; /-> ⊢ (3 * c - c ^ 3 * r ^ 2) / 2 * r ≤ 1 -/ nlinarith [mul_nonneg (sq_nonneg (c * r - 1)) (show 0 ≤ c * r + 2 by positivity)]
lemma chord {a h t : ℝ} (ha : 0 ≤ a) (hh : 0 ≤ h) (t0 : 0 ≤ t) (t1 : t ≤ 1) (s : ℝ) :
    |exp (-a * (s + t * h)) - ((1 - t) * exp (-a * s) + t * exp (-a * (s + h)))| ≤ exp (-a * s) * (a * h) ^ 2 := by
  have u0 := mul_nonneg ha hh
  --> u0 : 0 ≤ a * h
  rw [show -a * (s + t * h) = -a * s + -(t * (a * h)) by ring, show -a * (s + h) = -a * s + -(a * h) by ring, exp_add, exp_add]
  --> ⊢ |rexp (-a * s) * rexp (-(t * (a * h))) - ((1 - t) * rexp (-a * s) + t * (rexp (-a * s) * rexp (-(a * h))))| ≤ rexp (-a * s) * (a * h) ^ 2
  generalize a * h = u at *
  --> u : ℝ;  u0 : 0 ≤ u
  --> ⊢ |rexp (-a * s) * rexp (-(t * u)) - ((1 - t) * rexp (-a * s) + t * (rexp (-a * s) * rexp (-u)))| ≤ rexp (-a * s) * u ^ 2
  have up {u : ℝ} (h : 0 ≤ u) : exp (-u) ≤ 1 - u + u ^ 2 := by
    rw [exp_neg, inv_le_iff_one_le_mul₀ (exp_pos _)]; /-> ⊢ 1 ≤ (1 - u + u ^ 2) * rexp u -/ nlinarith [add_one_le_exp u, show 0 ≤ 1 - u + u ^ 2 by nlinarith, pow_nonneg h 3]
  have : |exp (-(t * u)) - (1 - t + t * exp (-u))| ≤ u ^ 2 := abs_le.2 ⟨by nlinarith [up u0, add_one_le_exp (-(t * u)), sq_nonneg u], by
    --> ⊢ rexp (-(t * u)) - (1 - t + t * rexp (-u)) ≤ u ^ 2
    nlinarith [up (mul_nonneg t0 u0), add_one_le_exp (-u), mul_nonneg (sq_nonneg u) (show 0 ≤ 1 - t ^ 2 by nlinarith)]⟩
  rw [abs_le] at *; /-> this : -u ^ 2 ≤ rexp (-(t * u)) - (1 - t + t * rexp (-u)) ∧ rexp (-(t * u)) - (1 - t + t * rexp (-u)) ≤ u ^ 2  ⊢ -(rexp (-a * s) * u ^ 2) ≤ … ∧ rexp (-a * s) * rexp (-(t * u)) - ((1 - t) * rexp (-a * s) + t * (rexp (-a * s) * rexp (-u))) ≤ rexp (-a * s) * u ^ 2 -/ constructor <;> nlinarith [exp_pos (-a * s)]
lemma sn_pos {i} (h : 0 < i) : 0 < sn i := by simp [sn, h.ne', exp_pos]
lemma sn_nn (i) : 0 ≤ sn i := by unfold sn; /-> ⊢ 0 ≤ if i = 0 then 0 else rexp (↑i / 400 - 42) -/ split_ifs <;> positivity
lemma locate (g : ℕ → ℝ) {s} (h : g 0 ≤ s) (n) (k : s < g n) : ∃ i < n, g i ≤ s ∧ s < g (i + 1) := by
  induction n with
  | zero => linarith
  | succ n ih => rcases lt_or_ge s (g n) with l | l
                 · obtain ⟨i, a, b⟩ := ih l; exact ⟨i, by omega, b⟩
                 · exact ⟨n, by omega, l, k⟩
lemma between {a b s : ℝ} (h : a ≤ s) (k : s < b) : ∃ t, 0 ≤ t ∧ t ≤ 1 ∧ s = a + t * (b - a) :=
  have p : 0 < b - a := by linarith
  ⟨(s - a) / (b - a), div_nonneg (by linarith) p.le, (div_le_one p).2 (by linarith), by field_simp; /-> ⊢ s = a + (s - a) -/ ring⟩
lemma ends {y a b r t A B : ℝ} (ha : 0 ≤ a) (hb : 0 < b) (hr : 0 < r) (t0 : 0 ≤ t) (t1 : t ≤ 1) (e : r ^ 2 = a ^ 2 + t * (b ^ 2 - a ^ 2))
    (h1 : 0 ≤ y + a * A) (h2 : 0 ≤ y * (3 - a ^ 2 / b ^ 2) / 2 + b * A) (h3 : 0 ≤ y + b * B) : 0 ≤ y * (1 / r) + ((1 - t) * A + t * B) := by
  have k3 : 0 ≤ y * (1 / b) + B := (div_nonneg h3 hb.le).trans_eq (by field_simp)
  have t2 := sub_nonneg.2 t1
  --> t2 : 0 ≤ 1 - t
  rcases le_or_gt 0 y with p | p
  --> p : 0 ≤ y
  · have k := mul_le_mul_of_nonneg_left (tangent hr (c := 1 / b) (by positivity)) p
    --> k : y * ((3 * (1 / b) - (1 / b) ^ 3 * r ^ 2) / 2) ≤ y * (1 / r)
    have : y * ((3 * (1 / b) - (1 / b) ^ 3 * r ^ 2) / 2) + ((1 - t) * A + t * B) = (1 - t) * (y * (3 - a ^ 2 / b ^ 2) / 2 + b * A) / b + t * (y * (1 / b) + B) := by
      rw [e]; field_simp; /-> ⊢ y * (3 * b ^ 2 - (a ^ 2 + t * (b ^ 2 - a ^ 2))) + b ^ 3 * 2 * ((1 - t) * A + t * B) = (1 - t) * (y * (3 * b ^ 2 - a ^ 2) + b ^ 3 * 2 * A) + b ^ 2 * t * 2 * (y + b * B) -/ ring
    linarith [div_nonneg (mul_nonneg t2 h2) hb.le, mul_nonneg t0 k3]
  --> p : y < 0
  · have ha : 0 < a := ha.lt_of_ne (by rintro rfl; /-> ha : 0 ≤ 0;  e : r ^ 2 = 0 ^ 2 + t * (b ^ 2 - 0 ^ 2);  h1 : 0 ≤ y + 0 * A;  h2 : 0 ≤ y * (3 - 0 ^ 2 / b ^ 2) / 2 + b * A  ⊢ False -/ linarith)
    have k1 : 0 ≤ y * (1 / a) + A := (div_nonneg h1 ha.le).trans_eq (by field_simp)
    have e2 : (1 / r) ^ 3 * (a ^ 2 + t * (b ^ 2 - a ^ 2)) = 1 / r := by rw [← e]; /-> ⊢ (1 / r) ^ 3 * r ^ 2 = 1 / r -/ field_simp
    have : 1 / r ≤ (1 - t) * (1 / a) + t * (1 / b) := by
      linarith [mul_le_mul_of_nonneg_left (tangent ha (c := 1 / r) (by positivity)) t2, mul_le_mul_of_nonneg_left (tangent hb (c := 1 / r) (by positivity)) t0]
    linarith [mul_le_mul_of_nonpos_left this p.le, mul_nonneg t2 k1, mul_nonneg t0 k3]
lemma inv_split : ∃ g : Space → ℝ, Integrable g ∧ (∀ x, 0 ≤ g x) ∧ ∀ x, 1 / ‖x‖ ≤ 1 + g x := …  -- left out, as it's proved elsewhere
def Cp (p : Space) (f : S) : ℝ := ∫ x, 1 / ‖x - p‖ * (f x * f x)
lemma Cp_hi (p) (f : S) : HI (fun x => 1 / ‖x - p‖ * (f x * f x)) (Cp p f) := by
  obtain ⟨g, a, -, b⟩ := inv_split
  --> g : Space → ℝ;  a : Integrable g volume;  b : ∀ (x : Space), 1 / ‖x‖ ≤ 1 + g x
  refine .of (((Sx_hi f f).1.add ((f.bd.mul f.bd).int (a.comp_sub_right p))).mono' (Measurable.aestronglyMeasurable (by fun_prop)) (.of_forall fun x => ?_))
  --> x : Space
  --> ⊢ ‖1 / ‖x - p‖ * (↑f x * ↑f x)‖ ≤ ((fun x => ↑f x * ↑f x) + fun x => ↑f x * ↑f x * g (x - p)) x
  have := mul_self_nonneg (f x)
  --> this : 0 ≤ ↑f x * ↑f x
  rw [norm_of_nonneg (by positivity), Pi.add_apply]; /-> ⊢ 1 / ‖x - p‖ * (↑f x * ↑f x) ≤ ↑f x * ↑f x + ↑f x * ↑f x * g (x - p) -/ nlinarith [b (x - p)]
lemma flux_reg {k b a e d : ℝ} (hk : 0 ≤ k) (ha : 0 ≤ a) (hb : a ≤ b) (he : 0 < e) (hd : 0 < d) (p : Space) (f : S) {u} (hu : Bd u) {z : ℝ}
    (h : ∀ x, z / √(‖x - p‖ ^ 2 + d) + u x ≤ k * gw b p x * (1 - b * ‖x - p‖ ^ 2) / √(‖x - p‖ ^ 2 + d) - k ^ 2 / (2 * e) * gw (2 * b - a) p x)
    (hz : z = 0) : W u f f ≤ e * TW (gw a p) f f := by
  subst hz
  --> h : ∀ (x : Space), 0 / √(‖x - p‖ ^ 2 + d) + u x ≤ …
  have b0 := ha.trans hb
  --> b0 : 0 ≤ b
  let q (x : Space) := (√(‖x - p‖ ^ 2 + d))⁻¹
  have q0 (x) : 0 < q x := by positivity
  have q2 (x) : q x ^ 2 * ‖x - p‖ ^ 2 ≤ 1 := by simp only [q]; rw [inv_pow, sq_sqrt (by positivity), inv_mul_le_iff₀ (by positivity)]; /-> ⊢ ‖x - p‖ ^ 2 ≤ (‖x - p‖ ^ 2 + d) * 1 -/ linarith
  have co (i : Fin 3) (x : Space) : (x i - p i) ^ 2 ≤ ‖x - p‖ ^ 2 := by
    simpa using pow_le_pow_left₀ (norm_nonneg _) (PiLp.norm_apply_le (x - p) i) 2
  have bq : Bd q := ⟨by fun_prop, (√d)⁻¹, fun x => by rw [abs_of_pos (q0 x)]; /-> x : Space  ⊢ q x ≤ (√d)⁻¹ -/ exact inv_anti₀ (by positivity) (sqrt_le_sqrt (by nlinarith))⟩
  have bn (i : Fin 3) : Bd fun x => q x * (x i - p i) := ⟨by fun_prop, 1, fun x => by rw [← sq_le_one_iff_abs_le_one]; /-> i : Fin 3;  x : Space  ⊢ (fun x => q x * (x.ofLp i - p.ofLp i)) x ^ 2 ≤ 1 -/ nlinarith [q2 x, co i x, sq_nonneg (q x)]⟩
  have bg := gw_bd b0 p
  --> bg : Bd (gw b p)
  have bs (i : Fin 3) : Bd fun x => b * (x i - p i) ^ 2 * gw b p x := ⟨by unfold gw; fun_prop, 1, fun x => by
    --> i : Fin 3;  x : Space  ⊢ |(fun x => b * (x.ofLp i - p.ofLp i) ^ 2 * gw b p x) x| ≤ 1
    simp only [gw]; rw [abs_of_nonneg (by positivity), neg_mul, exp_neg, mul_inv_le_iff₀ (exp_pos _)]; /-> ⊢ b * (x.ofLp i - p.ofLp i) ^ 2 ≤ 1 * rexp (b * ‖x - p‖ ^ 2) -/ nlinarith [add_one_le_exp (b * ‖x - p‖ ^ 2), co i x]⟩
  let V (i : Fin 3) (x : Space) := gw b p x * (q x * (x i - p i))
  let U (i : Fin 3) (x : Space) := q x * (gw b p x * (1 + -1 * (q x * (x i - p i) * (q x * (x i - p i)))) + -2 * (b * (x i - p i) ^ 2 * gw b p x))
  have bV (i) : Bd (V i) := bg.mul (bn i)
  have bU (i) : Bd (U i) := bq.mul ((bg.mul ((Bd.const _).add ((Bd.const _).mul ((bn i).mul (bn i))))).add ((Bd.const _).mul (bs i)))
  have dV (i x) : DifferentiableAt ℝ (V i) x ∧ fderiv ℝ (V i) x (EuclideanSpace.single i 1) = U i x := by
    have s := ((hasFDerivAt_id (𝕜 := ℝ) x).sub_const p).norm_sq
    --> s : HasFDerivAt (fun x => ‖id x - p‖ ^ 2) (2 • (innerSL ℝ) (id x - p) ∘SL ContinuousLinearMap.id ℝ Space) x
    have n : √(‖x - p‖ ^ 2 + d) ≠ 0 := by positivity
    have : HasFDerivAt (V i) _ x := (s.const_mul (-b)).exp.fun_mul (((hasDerivAt_inv n).comp_hasFDerivAt x ((s.add_const d).sqrt (by positivity))).fun_mul
      ((EuclideanSpace.proj (𝕜 := ℝ) i).hasFDerivAt.sub_const (p i)))
    --> this : HasFDerivAt (V i) (rexp (-b * ‖id x - p‖ ^ 2) • ((Inv.inv ∘ fun y => √(‖id y - p‖ ^ 2 + d)) x • EuclideanSpace.proj i + (x.ofLp i - p.ofLp i) • -(√(‖x - p‖ ^ 2 + d) ^ 2)⁻¹ • (1 / (2 * √(‖id x - p‖ ^ 2 + d))) • 2 • (innerSL ℝ) (id x - p) ∘SL ContinuousLinearMap.id ℝ Space) + (q x * (x.ofLp i - p.ofLp i)) • rexp (-b * ‖id x - p‖ ^ 2) • -b • 2 • (innerSL ℝ) (id x - p) ∘SL ContinuousLinearMap.id ℝ Space) x
    refine ⟨this.differentiableAt, ?_⟩
    --> ⊢ (fderiv ℝ (V i) x) (EuclideanSpace.single i 1) = U i x
    rw [this.fderiv]; simp [U, q, gw, EuclideanSpace.inner_single_right]; field_simp
  have ib (i) : HI (fun x => U i x * (f x * f x) + 2 * (V i x * (f x * D i f x))) 0 := by
    have A := (bU i).W f f; have B := ((bV i).W f (D i f)).mul 2
    --> A : HI (fun x => U i x * (↑f x * ↑f x)) (((W (U i)) f) f)
    --> B : HI (fun x => 2 * (V i x * (↑f x * ↑((D i) f) x))) (2 * ((W (V i)) f) ((D i) f))
    refine (A.add B).cg (fun _ => rfl) ?_
    --> ⊢ ((W (U i)) f) f + 2 * ((W (V i)) f) ((D i) f) = 0
    have e (x) : V i x * fderiv ℝ (fun x => f x * f x) x (EuclideanSpace.single i 1) = 2 * (V i x * (f x * D i f x)) := by
      rw [fderiv_fun_mul (f.sm.df x) (f.sm.df x)]; simp [D_v, pd]; /-> ⊢ V i x * (↑f x * (fderiv ℝ (↑f) x) (EuclideanSpace.single i 1) + ↑f x * (fderiv ℝ (↑f) x) (EuclideanSpace.single i 1)) = 2 * (V i x * (↑f x * (fderiv ℝ (↑f) x) (EuclideanSpace.single i 1))) -/ ring
    have := integral_mul_fderiv_eq_neg_fderiv_mul_of_integrable (μ := volume) (f := V i) (g := fun x => f x * f x) (v := EuclideanSpace.single i 1)
    simp only [e, (dV i _).2] at this
    --> this : Integrable (fun x => U i x * (↑f x * ↑f x)) volume → Integrable (fun x => 2 * (V i x * (↑f x * ↑((D i) f) x))) volume → Integrable (fun x => V i x * (↑f x * ↑f x)) volume → (∀ x ∈ tsupport fun x => ↑f x * ↑f x, DifferentiableAt ℝ (V i) x) → (∀ x ∈ tsupport (V i), DifferentiableAt ℝ (fun x => ↑f x * ↑f x) x) → ∫ (x : Space), 2 * (V i x * (↑f x * ↑((D i) f) x)) = -∫ (x : Space), U i x * (↑f x * ↑f x)
    have := this A.1 B.1 ((bV i).W f f).1 (fun x _ => (dV i x).1) (fun x _ => (f.sm.df x).mul (f.sm.df x))
    --> this : ∫ (x : Space), 2 * (V i x * (↑f x * ↑((D i) f) x)) = -∫ (x : Space), U i x * (↑f x * ↑f x)
    rw [A.2, B.2] at this; /-> this : 2 * ((W (V i)) f) ((D i) f) = -((W (U i)) f) f -/ linarith
  have := (hu.W f f).le ((((gw_bd ha p).T f).mul e).add ((HI.sum univ fun i _ => ib i).mul (k / 2))) fun x => by
    --> x : Space
    --> ⊢ u x * (↑f x * ↑f x) ≤ e * (gw a p x * gr f x) + k / 2 * ∑ i, (U i x * (↑f x * ↑f x) + 2 * (V i x * (↑f x * ↑((D i) f) x)))
    have h := mul_le_mul_of_nonneg_right (h x) (mul_self_nonneg (f x))
    --> h : (0 / √(‖x - p‖ ^ 2 + d) + u x) * (↑f x * ↑f x) ≤ (… - …) * (↑f x * ↑f x)
    have g1 : gw b p x = gw a p x * gw (b - a) p x := by simp only [gw, ← exp_add]; congr 1; /-> ⊢ -b * ‖x - p‖ ^ 2 = -a * ‖x - p‖ ^ 2 + -(b - a) * ‖x - p‖ ^ 2 -/ ring
    have g2 : gw (2 * b - a) p x = gw a p x * gw (b - a) p x * gw (b - a) p x := by simp only [gw, ← exp_add]; congr 1; /-> ⊢ -(2 * b - a) * ‖x - p‖ ^ 2 = -a * ‖x - p‖ ^ 2 + -(b - a) * ‖x - p‖ ^ 2 + -(b - a) * ‖x - p‖ ^ 2 -/ ring
    have A := gw_pos a p x; have B := gw_pos (b - a) p x; have Q := q0 x; have n := sub_nonneg.2 (q2 x)
    --> A : 0 < gw a p x;  B : 0 < gw (b - a) p x;  Q : 0 < q x;  n : 0 ≤ 1 - q x ^ 2 * ‖x - p‖ ^ 2
    rw [zero_div, div_eq_mul_inv _ (√_), show (√(‖x - p‖ ^ 2 + d))⁻¹ = q x from rfl] at h
    --> h : (0 + u x) * (↑f x * ↑f x) ≤ (… * q x - …) * (↑f x * ↑f x)
    obtain ⟨c, rfl⟩ : ∃ c, k = c * e := ⟨k / e, by field_simp⟩
    --> ⊢ u x * (↑f x * ↑f x) ≤ e * (gw a p x * gr f x) + c * e / 2 * …
    rw [show (c * e) ^ 2 / (2 * e) = c ^ 2 * e / 2 by field_simp] at h
    --> h : (0 + u x) * (↑f x * ↑f x) ≤ (… - c ^ 2 * e / 2 * gw (2 * b - a) p x) * (↑f x * ↑f x)
    have P : 0 ≤ e / 2 * gw a p x * ∑ i, (D i f x + c * gw (b - a) p x * q x * (x i - p i) * f x) ^ 2 +
      (1 - q x ^ 2 * ‖x - p‖ ^ 2) * f x ^ 2 * gw a p x * gw (b - a) p x * (c * e / 2 * q x + c ^ 2 * e / 2 * gw (b - a) p x) := by positivity
    simp only [U, V, gr, g1, g2, Fin.sum_univ_three, nsq] at h P ⊢
    --> h : (0 + u x) * (↑f x * ↑f x) ≤ (c * e * (gw a p x * gw (b - a) p x) * (1 - b * ((x.ofLp 0 - p.ofLp 0) ^ 2 + (x.ofLp 1 - p.ofLp 1) ^ 2 + (x.ofLp 2 - p.ofLp 2) ^ 2)) * q x - c ^ 2 * e / 2 * (gw a p x * gw (b - a) p x * gw (b - a) p x)) * (↑f x * ↑f x)
    --> P : 0 ≤ e / 2 * gw a p x * ((↑((D 0) f) x + c * gw (b - a) p x * q x * (x.ofLp 0 - p.ofLp 0) * ↑f x) ^ 2 + (↑((D 1) f) x + c * gw (b - a) p x * q x * (x.ofLp 1 - p.ofLp 1) * ↑f x) ^ 2 + (↑((D 2) f) x + c * gw (b - a) p x * q x * (x.ofLp 2 - p.ofLp 2) * ↑f x) ^ 2) + (1 - q x ^ 2 * ((x.ofLp 0 - p.ofLp 0) ^ 2 + (x.ofLp 1 - p.ofLp 1) ^ 2 + (x.ofLp 2 - p.ofLp 2) ^ 2)) * ↑f x ^ 2 * gw a p x * gw (b - a) p x * …
    --> ⊢ (long)
    linarith
  --> this : ((W u) f) f ≤ e * ((TW (gw a p)) f) f + k / 2 * ∑ i, 0
  simpa using this
variable [Fact Facts]
lemma gs_chord {f i t} (hf : f < 38) (h : sn i ≤ sn (i + 1)) (t0 : 0 ≤ t) (t1 : t ≤ 1) :
    |gs f (sn i + t * (sn (i + 1) - sn i)) - ((1 - t) * gv f i + t * gv f (i + 1))| ≤ ge f i := by
  simp only [gs, gv, ge, mul_sum, ← sum_add_distrib, ← sum_sub_distrib]
  --> ⊢ |∑ x ∈ range (fn f), (fc f x * rexp (-fe f x * (sn i + t * (sn (i + 1) - sn i))) - ((1 - t) * (fc f x * rexp (-fe f x * sn i)) + t * (fc f x * rexp (-fe f x * sn (i + 1)))))| ≤ ∑ k ∈ range (fn f), |fc f k| * (rexp (-fe f k * sn i) * (fe f k * (sn (i + 1) - sn i)) ^ 2)
  refine (abs_sum_le_sum_abs _ _).trans (sum_le_sum fun k hk => ?_)
  --> k : ℕ;  hk : k ∈ range (fn f)
  --> ⊢ |fc f k * rexp (-fe f k * (sn i + t * (sn (i + 1) - sn i))) - ((1 - t) * (fc f k * rexp (-fe f k * sn i)) + t * (fc f k * rexp (-fe f k * sn (i + 1))))| ≤ …
  refine le_trans (le_of_eq ?_) (mul_le_mul_of_nonneg_left (chord (F1 f hf k (mem_range.1 hk)) (sub_nonneg.2 h) t0 t1 (sn i)) (abs_nonneg _))
  --> ⊢ … = |fc f k| * |rexp (-fe f k * (sn i + t * (sn (i + 1) - sn i))) - ((1 - t) * rexp (-fe f k * sn i) + t * rexp (-fe f k * (sn i + (sn (i + 1) - sn i))))|
  rw [← abs_mul, add_sub_cancel]; congr 1; /-> ⊢ … = fc f k * (… - ((1 - t) * rexp (-fe f k * sn i) + t * rexp (-fe f k * sn (i + 1)))) -/ ring
lemma gs_tail {f s} (hf : f < 38) (h : sn ns ≤ s) : |gs f s - gtv f| ≤ gte f := by
  simp only [gs, gtv, gte, ← sum_sub_distrib]
  --> ⊢ |∑ x ∈ range (fn f), (fc f x * rexp (-fe f x * s) - fc f x * if 0 < fe f x then 0 else 1)| ≤ ∑ k ∈ range (fn f), |fc f k| * if 0 < fe f k then rexp (-fe f k * sn ns) else 0
  refine (abs_sum_le_sum_abs _ _).trans (sum_le_sum fun k hk => ?_)
  --> k : ℕ;  hk : k ∈ range (fn f)
  --> ⊢ |fc f k * rexp (-fe f k * s) - fc f k * if 0 < fe f k then 0 else 1| ≤ …
  rcases (F1 f hf k (mem_range.1 hk)).lt_or_eq with p | p
  --> p : 0 < fe f k
  · simp only [p, if_true, mul_zero, sub_zero, abs_mul, abs_exp]; /-> ⊢ |fc f k| * rexp (-fe f k * s) ≤ |fc f k| * rexp (-fe f k * sn ns) -/ exact mul_le_mul_of_nonneg_left (exp_le_exp.2 (by nlinarith)) (abs_nonneg _)
  --> p : 0 = fe f k
  · simp [← p]
lemma recip {f s} (hf : f < 8) (h : 0 ≤ s) : 0 < gs (13 + f) s ∧ 1 ≤ gs (13 + f) s * gs (21 + f) s := by
  have m {a b u v : ℝ} (p : 0 < a ∧ 1 ≤ a * b) (h : a ≤ u) (k : b ≤ v) : 0 < u ∧ 1 ≤ u * v :=
    ⟨by linarith, p.2.trans (mul_le_mul h k (by nlinarith) (by linarith))⟩
  have f1 : 13 + f < 38 := by omega
  have f2 : 21 + f < 38 := by omega
  rcases le_or_gt (sn ns) s with k | k
  --> k : sn ns ≤ s
  · exact m (F8 f hf).2 (by linarith [abs_le.1 (gs_tail f1 k)]) (by linarith [abs_le.1 (gs_tail f2 k)])
  --> k : s < sn ns
  obtain ⟨i, hi, a, b⟩ := locate sn (by simpa [sn] using h) _ k
  --> i : ℕ;  hi : i < ns;  a : sn i ≤ s;  b : s < sn (i + 1)
  obtain ⟨t, t0, t1, rfl⟩ := between a b
  --> t : ℝ;  t0 : 0 ≤ t;  t1 : t ≤ 1;  h : 0 ≤ sn i + t * (sn (i + 1) - sn i)
  --> k : sn i + t * (sn (i + 1) - sn i) < sn ns;  a : sn i ≤ sn i + t * (sn (i + 1) - sn i)
  --> b : sn i + t * (sn (i + 1) - sn i) < sn (i + 1)
  --> ⊢ 0 < gs (13 + f) (sn i + t * (sn (i + 1) - sn i)) ∧ 1 ≤ gs (13 + f) (sn i + t * (sn (i + 1) - sn i)) * gs (21 + f) (sn i + t * (sn (i + 1) - sn i))
  have c {a b u v : ℝ} (p : 0 < a ∧ 1 ≤ a * b) (q : 0 < u ∧ 1 ≤ u * v) : 0 < (1 - t) * a + t * u ∧ 1 ≤ ((1 - t) * a + t * u) * ((1 - t) * b + t * v) := by
    obtain ⟨p, p'⟩ := p; obtain ⟨q, q'⟩ := q
    --> p : 0 < a;  p' : 1 ≤ a * b;  q : 0 < u;  q' : 1 ≤ u * v
    have : 2 ≤ a * v + u * b := le_of_mul_le_mul_left (by nlinarith [sq_nonneg (a - u), mul_le_mul_of_nonneg_left p' (sq_nonneg u), mul_le_mul_of_nonneg_left q' (sq_nonneg a)]) (mul_pos p q)
    refine ⟨convex_Ioi (0 : ℝ) p q (sub_nonneg.2 t1) t0 (by ring), ?_⟩
    --> ⊢ 1 ≤ ((1 - t) * a + t * u) * ((1 - t) * b + t * v)
    linarith [mul_le_mul_of_nonneg_left this (mul_nonneg t0 (sub_nonneg.2 t1)), mul_le_mul_of_nonneg_left p' (sq_nonneg (1 - t)), mul_le_mul_of_nonneg_left q' (sq_nonneg t)]
  exact m (c ((F8 f hf).1 i hi 0 (by simp)) ((F8 f hf).1 i hi 1 (by simp))) (by rw [add_zero]; /-> ⊢ (1 - t) * (gv (13 + f) i - ge (13 + f) i) + t * (gv (13 + f) (i + 1) - ge (13 + f) i) ≤ … -/ linarith [abs_le.1 (gs_chord f1 (a.trans b.le) t0 t1)])
    (by rw [add_zero]; /-> ⊢ (1 - t) * (gv (21 + f) i - ge (21 + f) i) + t * (gv (21 + f) (i + 1) - ge (21 + f) i) ≤ … -/ linarith [abs_le.1 (gs_chord f2 (a.trans b.le) t0 t1)])
lemma mg_pt {z k f g h} (H : ∀ i < ns + 1, 0 ≤ mg z k f g h i) (o : k < 22 ∧ f < 38 ∧ g < 38 ∧ h < 38) {r} (hr : 0 < r) :
    x0 k + gs f (r ^ 2) - gs g (r ^ 2) - gs h (r ^ 2) ≤ (xk k * exp (-xb k * r ^ 2) * (1 - xb k * r ^ 2) - z) * (1 / r) - xk k ^ 2 / (2 * xe k) * exp (-(2 * xb k - xa k) * r ^ 2) := by
  obtain ⟨hk, hf, hg, hh⟩ := o
  --> hk : k < 22;  hf : f < 38;  hg : g < 38;  hh : h < 38
  obtain ⟨k0, a0, ab, e0⟩ := F3 k hk
  --> k0 : 0 ≤ xk k;  a0 : 0 ≤ xa k;  ab : xa k ≤ xb k;  e0 : 0 < xe k
  have b0 := a0.trans ab
  --> b0 : 0 ≤ xb k
  have w0 : 0 ≤ xk k ^ 2 / (2 * xe k) := by positivity
  have r1 : 0 ≤ 1 / r := by positivity
  rcases le_or_gt (sn ns) (r ^ 2) with l | l
  --> l : sn ns ≤ r ^ 2
  · have H := H ns (by omega)
    --> H : 0 ≤ mg z k f g h ns
    simp only [mg, lt_irrefl, if_false] at H
    --> H : 0 ≤ gtv g + gtv h - gtv f - x0 k - xk k ^ 2 / (2 * xe k) * rexp (-(2 * xb k - xa k) * sn ns) - (gte f + gte g + gte h) - (|z| + xk k) / √(sn ns)
    have A : exp (-(2 * xb k - xa k) * r ^ 2) ≤ exp (-(2 * xb k - xa k) * sn ns) := exp_le_exp.2 (mul_le_mul_of_nonpos_left l (by linarith))
    have B : (|z| + xk k) * (1 / r) ≤ (|z| + xk k) / √(sn ns) := by
      rw [mul_one_div]; /-> ⊢ (|z| + xk k) / r ≤ (|z| + xk k) / √(sn ns) -/ exact div_le_div_of_nonneg_left (by positivity) (sqrt_pos.2 (sn_pos F4.1)) (sqrt_le_iff.2 ⟨hr.le, l⟩)
    have C : -1 ≤ exp (-xb k * r ^ 2) * (1 - xb k * r ^ 2) := by
      rw [neg_mul, exp_neg, le_inv_mul_iff₀ (exp_pos _)]; /-> ⊢ rexp (xb k * r ^ 2) * -1 ≤ 1 - xb k * r ^ 2 -/ linarith [add_one_le_exp (xb k * r ^ 2)]
    linarith [abs_le.1 (gs_tail hf l), abs_le.1 (gs_tail hg l), abs_le.1 (gs_tail hh l), mul_le_mul_of_nonneg_left A w0, mul_le_mul_of_nonneg_left C (mul_nonneg k0 r1), mul_le_mul_of_nonneg_left (le_abs_self z) r1]
  --> l : r ^ 2 < sn ns
  obtain ⟨i, hi, a, b⟩ := locate sn (by simpa [sn] using sq_nonneg r) _ l
  --> i : ℕ;  hi : i < ns;  a : sn i ≤ r ^ 2;  b : r ^ 2 < sn (i + 1)
  obtain ⟨t, t0, t1, e⟩ := between a b
  --> t : ℝ;  t0 : 0 ≤ t;  t1 : t ≤ 1;  e : r ^ 2 = sn i + t * (sn (i + 1) - sn i)
  have H := H i (by omega)
  --> H : 0 ≤ mg z k f g h i
  simp only [mg, hi, if_true, le_min_iff, min_eq_left (show i + 1 ≤ ns by omega)] at H
  have E := ends (sqrt_nonneg (sn i)) (sqrt_pos.2 (sn_pos i.succ_pos)) hr t0 t1 (by rwa [sq_sqrt (sn_nn _), sq_sqrt (sn_nn _)]) H.1
    (by rw [sq_sqrt (sn_nn _), sq_sqrt (sn_nn _)]; exact H.2.1) H.2.2
  --> E : 0 ≤ (xk k * rexp (-xb k * sn (i + 1)) - z - xk k * xb k * sn (i + 1) * rexp (-xb k * sn i)) * (1 / r) + ((1 - t) * (gv g i + gv h i - gv f i - x0 k - xk k ^ 2 / (2 * xe k) * rexp (-(2 * xb k - xa k) * sn i) - (ge f i + ge g i + ge h i)) + t * (gv g (i + 1) + gv h (i + 1) - gv f (i + 1) - x0 k - xk k ^ 2 / (2 * xe k) * rexp (-(2 * xb k - xa k) * sn (i + 1)) - (ge f i + ge g i + ge h i)))
  have G {f} (hf : f < 38) := abs_le.1 (e ▸ gs_chord hf (a.trans b.le) t0 t1)
  --> G : ∀ {f : ℕ}, f < 38 → -ge f i ≤ gs f (r ^ 2) - ((1 - t) * gv f i + t * gv f (i + 1)) ∧ gs f (r ^ 2) - ((1 - t) * gv f i + t * gv f (i + 1)) ≤ ge f i
  have A : exp (-(2 * xb k - xa k) * r ^ 2) ≤ (1 - t) * exp (-(2 * xb k - xa k) * sn i) + t * exp (-(2 * xb k - xa k) * sn (i + 1)) :=
    le_trans (le_of_eq (by rw [e]; congr 1; simp only [smul_eq_mul]; ring)) (convexOn_exp.2 trivial trivial (sub_nonneg.2 t1) t0 (by ring))
  have B : exp (-xb k * sn (i + 1)) ≤ exp (-xb k * r ^ 2) := exp_le_exp.2 (mul_le_mul_of_nonpos_left b.le (by linarith))
  have C : r ^ 2 * exp (-xb k * r ^ 2) ≤ sn (i + 1) * exp (-xb k * sn i) := mul_le_mul b.le (exp_le_exp.2 (mul_le_mul_of_nonpos_left a (by linarith))) (exp_pos _).le (sn_nn _)
  clear H
  --> H : ∀ i < ns + 1, 0 ≤ mg z k f g h i
  linarith [G hf, G hg, G hh, mul_le_mul_of_nonneg_left A w0, mul_le_mul_of_nonneg_left B (mul_nonneg k0 r1), mul_le_mul_of_nonneg_left C (mul_nonneg b0 (mul_nonneg k0 r1))]
lemma gs12 (s) : gs 12 s = 0 := by simp [gs, fn]
lemma W12 (p f g) : W (ru 12 p) f g = 0 := by rw [W_ru (by omega)]; /-> ⊢ ∑ k ∈ range (fn 12), fc 12 k * ((W (gw (fe 12 k) p)) f) g = 0 -/ simp [fn]
lemma mg_pt0 {z k f g h} (H : ∀ i < ns + 1, 0 ≤ mg z k f g h i) (o : k < 22 ∧ f < 38 ∧ g < 38 ∧ h < 38) (e : xk k = 0) {r} (hr : 0 < r) :
    z * (1 / r) + x0 k + gs f (r ^ 2) - gs g (r ^ 2) - gs h (r ^ 2) ≤ 0 := by
  have := mg_pt H o hr; simp [e] at this ⊢; /-> this : z * r⁻¹ + (x0 k + gs f (r ^ 2) - gs g (r ^ 2)) ≤ gs h (r ^ 2)  ⊢ z * r⁻¹ + x0 k + gs f (r ^ 2) ≤ gs h (r ^ 2) + gs g (r ^ 2) -/ linarith
lemma mg_hi (z c : ℝ) {f g h} (o : f < 38 ∧ g < 38 ∧ h < 38) (p) (u : S) : HI (fun x => (z * (1 / ‖x - p‖) + c + ru f p x - ru g p x - ru h p x) * (u x * u x))
    (z * Cp p u + c * Sx u u + W (ru f p) u u - W (ru g p) u u - W (ru h p) u u) :=
  ((((((Cp_hi p u).mul z).add ((Sx_hi u u).mul c)).add ((ru_bd o.1 p).W u u)).sub ((ru_bd o.2.1 p).W u u)).sub ((ru_bd o.2.2 p).W u u)).cg (fun x => by ring) rfl
lemma ae_pos (p : Space) : ∀ᵐ x : Space, 0 < ‖x - p‖ := (Measure.ae_ne volume p).mono fun _ h => norm_pos_iff.2 (sub_ne_zero.2 h)
lemma mg_W0 {z k f g h} (H : ∀ i < ns + 1, 0 ≤ mg z k f g h i) (o : k < 22 ∧ f < 38 ∧ g < 38 ∧ h < 38) (e : xk k = 0) (p u) :
    z * Cp p u + x0 k * Sx u u + W (ru f p) u u - W (ru g p) u u - W (ru h p) u u ≤ 0 := by
  rw [← (mg_hi z _ o.2 p u).2]
  --> ⊢ ∫ (x : Space), (fun x => (z * (1 / ‖x - p‖) + x0 k + ru f p x - ru g p x - ru h p x) * (↑u x * ↑u x)) x ≤ 0
  exact integral_nonpos_of_ae ((ae_pos p).mono fun x hx => mul_nonpos_of_nonpos_of_nonneg (mg_pt0 H o e hx) (mul_self_nonneg _))
lemma mg_W {z k f g h} (H : ∀ i < ns + 1, 0 ≤ mg z k f g h i) (o : k < 22 ∧ f < 38 ∧ g < 38 ∧ h < 38) (p u) :
    z * Cp p u + x0 k * Sx u u + W (ru f p) u u - W (ru g p) u u - W (ru h p) u u ≤ xe k * TW (gw (xa k) p) u u := by
  obtain ⟨k0, a0, ab, e0⟩ := F3 k o.1
  --> k0 : 0 ≤ xk k;  a0 : 0 ≤ xa k;  ab : xa k ≤ xb k;  e0 : 0 < xe k
  have b0 := a0.trans ab
  --> b0 : 0 ≤ xb k
  have bn : Bd fun x => xk k * gw (xb k) p x * (1 - xb k * ‖x - p‖ ^ 2) := by
    simp only [mul_assoc]; refine (Bd.const _).mul ⟨by unfold gw; fun_prop, 1, fun x => ?_⟩
    --> x : Space  ⊢ |(fun x => gw (xb k) p x * (1 - xb k * ‖x - p‖ ^ 2)) x| ≤ 1
    simp only [gw]; rw [abs_mul, abs_exp, neg_mul, exp_neg, inv_mul_le_iff₀ (exp_pos _), abs_le]
    --> ⊢ -(rexp (xb k * ‖x - p‖ ^ 2) * 1) ≤ 1 - xb k * ‖x - p‖ ^ 2 ∧ 1 - xb k * ‖x - p‖ ^ 2 ≤ rexp (xb k * ‖x - p‖ ^ 2) * 1
    constructor <;> nlinarith [add_one_le_exp (xb k * ‖x - p‖ ^ 2), sq_nonneg ‖x - p‖]
  have bw := (Bd.const (-(xk k ^ 2 / (2 * xe k)))).mul (gw_bd (c := 2 * xb k - xa k) (by linarith) p)
  --> bw : Bd fun x => -(xk k ^ 2 / (2 * xe k)) * gw (2 * xb k - xa k) p x
  have I := HI.of (bn.int (Cp_hi p u).1)
  --> I : HI (fun x => xk k * gw (xb k) p x * (1 - xb k * ‖x - p‖ ^ 2) * (1 / ‖x - p‖ * (↑u x * ↑u x))) (∫ (x : Space), xk k * gw (xb k) p x * (1 - xb k * ‖x - p‖ ^ 2) * (1 / ‖x - p‖ * (↑u x * ↑u x)))
  refine ((mg_hi z _ o.2 p u).ale (I.add (bw.W u u)) ((ae_pos p).mono fun x hx => ?_)).trans ?_
  --> x : Space;  hx : 0 < ‖x - p‖
  --> ⊢ (z * (1 / ‖x - p‖) + x0 k + ru f p x - ru g p x - ru h p x) * (↑u x * ↑u x) ≤ xk k * gw (xb k) p x * (1 - xb k * ‖x - p‖ ^ 2) * (1 / ‖x - p‖ * (↑u x * ↑u x)) + -(xk k ^ 2 / (2 * xe k)) * gw (2 * xb k - xa k) p x * (↑u x * ↑u x)
  · simp only [ru, gw]; /-> ⊢ (z * (1 / ‖x - p‖) + x0 k + gs f (‖x - p‖ ^ 2) - gs g (‖x - p‖ ^ 2) - gs h (‖x - p‖ ^ 2)) * (↑u x * ↑u x) ≤ xk k * rexp (-xb k * ‖x - p‖ ^ 2) * (1 - xb k * ‖x - p‖ ^ 2) * (1 / ‖x - p‖ * (↑u x * ↑u x)) + -(xk k ^ 2 / (2 * xe k)) * rexp (-(2 * xb k - xa k) * ‖x - p‖ ^ 2) * (↑u x * ↑u x) -/ linarith [mul_le_mul_of_nonneg_right (mg_pt H o hx) (mul_self_nonneg (u x))]
  --> ⊢ (∫ (x : Space), xk k * gw (xb k) p x * (1 - xb k * ‖x - p‖ ^ 2) * (1 / ‖x - p‖ * (↑u x * ↑u x))) + ((W fun x => -(xk k ^ 2 / (2 * xe k)) * gw (2 * xb k - xa k) p x) u) u ≤ xe k * ((TW (gw (xa k) p)) u) u
  have T := tendsto_integral_filter_of_dominated_convergence (l := nhdsWithin (0 : ℝ) (Set.Ioi 0))
    (F := fun d x => xk k * gw (xb k) p x * (1 - xb k * ‖x - p‖ ^ 2) * (1 / √(‖x - p‖ ^ 2 + d) * (u x * u x)))
    (f := fun x => xk k * gw (xb k) p x * (1 - xb k * ‖x - p‖ ^ 2) * (1 / ‖x - p‖ * (u x * u x))) _
    (.of_forall fun d => Measurable.aestronglyMeasurable (by unfold gw; /-> d : ℝ  ⊢ Measurable fun x => xk k * rexp (-xb k * ‖x - p‖ ^ 2) * (1 - xb k * ‖x - p‖ ^ 2) * (1 / √(‖x - p‖ ^ 2 + d) * (↑u x * ↑u x)) -/ fun_prop))
    (eventually_nhdsWithin_of_forall fun d (hd : 0 < d) => (ae_pos p).mono fun x hx => by
      --> d : ℝ;  hd : 0 < d;  x : Space;  hx : 0 < ‖x - p‖
      --> ⊢ ‖… * (1 / √(‖x - p‖ ^ 2 + d) * (↑u x * ↑u x))‖ ≤ ‖xk k * gw (xb k) p x * (1 - xb k * ‖x - p‖ ^ 2) * (1 / ‖x - p‖ * (↑u x * ↑u x))‖
      simp only [norm_mul]; gcongr _ * (?_ * _)
      --> ⊢ ‖1 / √(‖x - p‖ ^ 2 + d)‖ ≤ ‖1 / ‖x - p‖‖
      rw [norm_of_nonneg (by positivity), norm_of_nonneg (by positivity)]; exact one_div_le_one_div_of_le hx (le_sqrt_of_sq_le (by linarith))) I.1.norm
    ((ae_pos p).mono fun x hx => by
      --> x : Space;  hx : 0 < ‖x - p‖
      --> ⊢ Filter.Tendsto (fun n => … * (1 / √(‖x - p‖ ^ 2 + n) * (↑u x * ↑u x))) (nhdsWithin 0 (Set.Ioi 0)) (nhds (xk k * gw (xb k) p x * (1 - xb k * ‖x - p‖ ^ 2) * (1 / ‖x - p‖ * (↑u x * ↑u x))))
      refine ((tendsto_const_nhds.div (tendsto_nhdsWithin_of_tendsto_nhds ?_) hx.ne').mul_const _).const_mul _
      --> ⊢ Filter.Tendsto (fun n => √(‖x - p‖ ^ 2 + n)) (nhds 0) (nhds ‖x - p‖)
      exact Continuous.tendsto' (by fun_prop) _ _ (by simp))
  --> T : Filter.Tendsto (fun n => ∫ (a : Space), xk k * gw (xb k) p a * (1 - xb k * ‖a - p‖ ^ 2) * (1 / √(‖a - p‖ ^ 2 + n) * (↑u a * ↑u a))) (nhdsWithin 0 (Set.Ioi 0)) (nhds (∫ (a : Space), xk k * gw (xb k) p a * (1 - xb k * ‖a - p‖ ^ 2) * (1 / ‖a - p‖ * (↑u a * ↑u a))))
  refine le_of_tendsto (T.add_const _) (eventually_nhdsWithin_of_forall fun d (hd : 0 < d) => ?_)
  --> d : ℝ;  hd : 0 < d
  --> ⊢ (∫ (a : Space), xk k * gw (xb k) p a * (1 - xb k * ‖a - p‖ ^ 2) * (1 / √(‖a - p‖ ^ 2 + d) * (↑u a * ↑u a))) + … ≤ xe k * ((TW (gw (xa k) p)) u) u
  have bq : Bd fun x : Space => 1 / √(‖x - p‖ ^ 2 + d) := ⟨by fun_prop, 1 / √d, fun x => by
    --> x : Space  ⊢ |(fun x => 1 / √(‖x - p‖ ^ 2 + d)) x| ≤ 1 / √d
    rw [abs_of_pos (by positivity)]; /-> ⊢ (fun x => 1 / √(‖x - p‖ ^ 2 + d)) x ≤ 1 / √d -/ exact one_div_le_one_div_of_le (by positivity) (sqrt_le_sqrt (by nlinarith))⟩
  have B := (bn.mul bq).add bw
  --> B : Bd fun x => xk k * gw (xb k) p x * (1 - xb k * ‖x - p‖ ^ 2) * (1 / √(‖x - p‖ ^ 2 + d)) + -(xk k ^ 2 / (2 * xe k)) * gw (2 * xb k - xa k) p x
  refine le_trans (le_of_eq ?_) (flux_reg k0 a0 ab e0 hd p u B (fun x => le_of_eq (by ring)) rfl)
  --> ⊢ … = ((W fun x => xk k * gw (xb k) p x * (1 - xb k * ‖x - p‖ ^ 2) * (1 / √(‖x - p‖ ^ 2 + d)) + -(xk k ^ 2 / (2 * xe k)) * gw (2 * xb k - xa k) p x) u) u
  rw [((B.W u u).sub (bw.W u u)).eq fun x => by ring]; /-> ⊢ … - ((W fun x => -(xk k ^ 2 / (2 * xe k)) * gw (2 * xb k - xa k) p x) u) u + ((W fun x => -(xk k ^ 2 / (2 * xe k)) * gw (2 * xb k - xa k) p x) u) u = ((W fun x => xk k * gw (xb k) p x * (1 - xb k * ‖x - p‖ ^ 2) * (1 / √(‖x - p‖ ^ 2 + d)) + -(xk k ^ 2 / (2 * xe k)) * gw (2 * xb k - xa k) p x) u) u -/ ring
lemma mg_T {z k f g h} (H : ∀ i < ns + 1, 0 ≤ mg z k f g h i) (o : k < 22 ∧ f < 38 ∧ g < 38 ∧ h < 38) (p u) :
    z * Cp p u + x0 k * Sx u u + W (ru f p) u u - W (ru g p) u u - W (ru h p) u u ≤ xe k * Tx u u :=
  (mg_W H o p u).trans (mul_le_mul_of_nonneg_left (TW_le (F3 k o.1).2.1 p u) (F3 k o.1).2.2.2.le)
end
end Numerics
namespace Numerics
open MeasureTheory Finset Real
noncomputable section
lemma proj (B : Fm) (s : ∀ f g, B f g = B g f) (p : ∀ f, 0 ≤ B f f) (g : ℕ → S) (n : ℕ) (f : S) : ∃ c e, f = lc n c g + e ∧ ∀ i < n, B (g i) e = 0 := by
  induction n generalizing f with
  --> ⊢ ∃ c e, f = lc 0 c g + e ∧ ∀ i < 0, (B (g i)) e = 0
  | zero => exact ⟨0, f, by simp [lc]⟩
  | succ n ih =>
    --> ih : ∀ (f : S), ∃ c e, f = lc n c g + e ∧ ∀ i < n, (B (g i)) e = 0
    --> ⊢ ∃ c e, f = lc (n + 1) c g + e ∧ ∀ i < n + 1, (B (g i)) e = 0
    obtain ⟨c, e, rfl, h⟩ := ih f; obtain ⟨d, u, k, l⟩ := ih (g n)
    --> c : ℕ → ℝ;  e : S;  h : ∀ i < n, (B (g i)) e = 0;  d : ℕ → ℝ;  u : S;  k : g n = lc n d g + u
    --> l : ∀ i < n, (B (g i)) u = 0
    --> ⊢ ∃ c_1 e_1, lc n c g + e = lc (n + 1) c_1 g + e_1 ∧ ∀ i < n + 1, (B (g i)) e_1 = 0
    obtain ⟨t, ht⟩ : ∃ t, B u e = t * B u u := by
      by_cases z : B u u = 0
      --> z : (B u) u = 0
      · refine ⟨0, ?_⟩
        --> ⊢ (B u) e = 0 * (B u) u
        have := discrim_le_zero (a := 0) (b := 2 * B u e) (c := B e e) fun x => by have := p (x • u + e); simp [z, s e u] at this; /-> x : ℝ;  this : 0 ≤ x * (B u) e + (x * (B u) e + (B e) e)  ⊢ 0 ≤ 0 * (x * x) + 2 * (B u) e * x + (B e) e -/ linarith
        --> this : discrim 0 (2 * (B u) e) ((B e) e) ≤ 0
        simpa [discrim] using this
      --> z : ¬(B u) u = 0
      · exact ⟨B u e / B u u, by field_simp⟩
    refine ⟨fun i => if i < n then c i - t * d i else t, e - t • u, ?_, fun i hi => ?_⟩
    --> ⊢ lc n c g + e = lc (n + 1) (fun i => if i < n then c i - t * d i else t) g + (e - t • u)
    · rw [lc, lc, sum_range_succ, sumc (f := fun i => (if i < n then _ else t) • g i) (g := fun i => c i • g i - t • d i • g i) fun i h => by simp [h, sub_smul, mul_smul]]
      --> ⊢ ∑ i ∈ range n, c i • g i + e = ∑ i ∈ range n, (c i • g i - t • d i • g i) + (if n < n then c n - t * d n else t) • g n + (e - t • u)
      simp only [lt_irrefl, if_false, k, lc, sum_sub_distrib, ← smul_sum]; /-> ⊢ ∑ i ∈ range n, c i • g i + e = ∑ i ∈ range n, c i • g i - t • ∑ x ∈ range n, d x • g x + t • (∑ x ∈ range n, d x • g x + u) + (e - t • u) -/ module
    --> i : ℕ;  hi : i < n + 1  ⊢ (B (g i)) (e - t • u) = 0
    · have z : ∀ i < n, B (g i) (e - t • u) = 0 := fun i hi => by simp [h i hi, l i hi]
      rcases Nat.lt_succ_iff_lt_or_eq.1 hi with hi | rfl
      --> hi : i < n
      · exact z i hi
      --> ih : ∀ (f : S), ∃ c e, f = lc i c g + e ∧ ∀ i_1 < i, (B (g i_1)) e = 0
      --> h : ∀ i_1 < i, (B (g i_1)) e = 0;  k : g i = lc i d g + u;  l : ∀ i_1 < i, (B (g i_1)) u = 0
      --> hi : i < i + 1;  z : ∀ i_1 < i, (B (g i_1)) (e - t • u) = 0
      · rw [k, map_add, LinearMap.add_apply, lc_l, sum_eq_zero fun i hi => by rw [z i (mem_range.1 hi), mul_zero]]; /-> ⊢ 0 + (B u) (e - t • u) = 0 -/ simp [ht]
lemma bessel0 {n M} (h : psd n fun i j => dl i j - M i j) {l : ℕ → ℝ} {U} (k : 2 * ∑ i ∈ range n, l i * l i ≤ U + qf n M l l) : ∑ i ∈ range n, l i * l i ≤ U := by
  have := h.le l; simp only [sq] at this; /-> this : qf n M l l ≤ ∑ x ∈ range n, l x * l x -/ linarith
lemma young {u r : ℝ} (h : 0 < u ∧ 1 ≤ u * r) (a b : ℝ) : 2 * (a * b) ≤ u * (b * b) + r * (a * a) :=
  le_of_mul_le_mul_left (by nlinarith [sq_nonneg (u * b - a), mul_le_mul_of_nonneg_left h.2 (sq_nonneg a)]) h.1
lemma qf_in (n M c d) : qf n M c d = ∑ i ∈ range n, c i * ∑ j ∈ range n, M i j * d j := by simp only [qf, mul_sum, mul_assoc]
lemma lehm (B : Fm) {t : ℝ} (h : 0 < t) (f e : S) {L} (k : L ≤ B (f - t • e) (f - t • e)) : B (f + e) (f + e) ≤ (1 + 1 / t) * B f f + (1 + t) * B e e - 1 / t * L := by
  refine le_trans (le_of_eq ?_) (sub_le_sub_left (mul_le_mul_of_nonneg_left k (by positivity)) _)
  --> ⊢ (B (f + e)) (f + e) = (1 + 1 / t) * (B f) f + (1 + t) * (B e) e - 1 / t * (B (f - t • e)) (f - t • e)
  simp; field_simp; /-> ⊢ ((B f) f + (B f) e + ((B e) f + (B e) e)) * t = (B f) f * (t + 1) + (B e) e * t * (1 + t) - ((B f) f - (B f) e * t - t * ((B e) f - (B e) e * t)) -/ ring
def sf (n : ℕ) (e : ℕ → ℝ) (g : ℕ → S) : Fm := ∑ k ∈ range n, e k • (Sx (g k)).smulRight (Sx (g k))
lemma sf_eq (n e g f h) : sf n e g f h = ∑ k ∈ range n, e k * Sx (g k) f * Sx (g k) h := by simp [sf, mul_assoc]
def RN (A : ℕ) : Space := pt 0 (zN A)
def av (f : S) (p : ℕ) : ℝ := Sx (bf 0 0 p) f
def xt (k : ℕ) : S := tf 0 0 (ki k) (kh k)
def UN : Fm := ∑ A ∈ range 3, W (ru (13 + A) (RN A))
lemma UN_eq (f g) : UN f g = ∑ A ∈ range 3, W (ru (13 + A) (RN A)) f g := by simp [UN]
def dB (w k : ℕ) : S := lc nK (EB w k) xt
def MF (w : ℕ) : Fm := kin • Hx - (1 + 1 / t0 w) • UN + sf nK (eb w) (dB w)
lemma MF_eq (w f g) : MF w f g = kin * Hx f g - (1 + 1 / t0 w) * UN f g + ∑ k ∈ range nK, eb w k * Sx (dB w k) f * Sx (dB w k) g := by rw [← sf_eq]; /-> ⊢ ((MF w) f) g = kin * (Hx f) g - (1 + 1 / t0 w) * (UN f) g + ((sf nK (eb w) (dB w)) f) g -/ rfl
lemma MF_symm (w f g) : MF w f g = MF w g f := by simp only [MF_eq, UN_eq, Hx_symm f, W_symm _ f, mul_right_comm _ (Sx _ f)]
def Lat : Prop := ∀ q < 2, ∀ (x z : ℝ) (f : S), (∀ i < nX, (if i < nB then 0 else 1) = q → Hx (bf x z i) f = 0) →
  ∑ A ∈ range (ncen q), W (ru (29 + 3 * q + A) (pt ((q : ℕ) * x) (cen q A + q * z))) f f ≤ lam q * Hx f f + thf q * Tx f f + thc q * Sx f f
def Q0 (f : S) : ℝ := Tx f f + ∑ A ∈ range 3, (W (ru A (RN A)) f f - ZN A * Cp (RN A) f) + qf nA KK (av f) (av f)
def e0 : ℝ := x0 0 + x0 1 + x0 2 - kin * cc
def Low (Q : S → ℝ) (e c : ℝ) : Prop := ∃ (n : ℕ) (y : ℕ → S), 2 * ∑ k ∈ range n, Sx (y k) (y k) = c ∧ ∀ f, e * Sx f f ≤ Q f + ∑ k ∈ range n, Sx (y k) f * Sx (y k) f
def oo (o : ℕ) : S := lc nB (Om o) fun i => tf 0 0 i 1
lemma orth_lc {n g e} (h : ∀ i < n, Hx (g i) e = 0) (c) : Hx (lc n c g) e = 0 := by rw [lc_l]; /-> ⊢ ∑ i ∈ range n, c i * (Hx (g i)) e = 0 -/ exact sum_eq_zero fun i hi => by rw [h i (mem_range.1 hi), mul_zero]
lemma xt_eq [Fact Facts] (k f) : Sx (xt k) f = if k < nB then Hx (bf 0 0 k) f else av f (k - nB) := by
  unfold xt ki kh; split_ifs; /-> h✝ : k < nB  ⊢ (Sx (tf 0 0 k 1)) f = (Hx (bf 0 0 k)) f -/ exacts [tf1 .., by rw [tf0, av]]
lemma hi_lc {u : Space → ℝ} {n} {g : ℕ → S} {M} (h : ∀ i < n, ∀ j < n, HI (fun x => u x * (g i x * g j x)) (M i j)) (c) : HI (fun x => u x * (lc n c g x * lc n c g x)) (qf n M c c) := by
  simp only [lc, S.sum_v, sum_mul_sum]; simp only [mul_sum]
  --> ⊢ HI (fun x => ∑ x_1 ∈ range n, ∑ i ∈ range n, u x * (↑(c x_1 • g x_1) x * ↑(c i • g i) x)) (qf n M c c)
  exact HI.sum _ fun i hi => HI.sum _ fun j hj => ((h i (mem_range.1 hi) j (mem_range.1 hj)).mul (c i * c j)).cg (fun x => by simp; ring) (by ring)
variable [Fact Facts]
lemma BEE {i} (h : i < nB) : i < nE := XE (BX h)
lemma bessel {f n : ℕ} {g : ℕ → S} {M C : ℕ → ℕ → ℝ} (hf : f < 8) (p) (h : ∀ i < n, ∀ j < n, W (ru (21 + f) p) (g i) (g j) = M i j)
    (k : psd n fun k l => dl k l - ∑ a ∈ range n, C k a * ∑ b ∈ range n, M a b * C l b) (u) :
    ∑ k ∈ range n, Sx (lc n (C k) g) u * Sx (lc n (C k) g) u ≤ W (ru (13 + f) p) u u := by
  apply bessel0 k
  --> ⊢ 2 * ∑ i ∈ range n, (Sx (lc n (C i) g)) u * (Sx (lc n (C i) g)) u ≤ ((W (ru (13 + f) p)) u) u + qf n (fun i j => ∑ a ∈ range n, C i a * ∑ b ∈ range n, M a b * C j b) (fun i => (Sx (lc n (C i) g)) u) fun i => (Sx (lc n (C i) g)) u
  rw [← lc_l, ← lc_qf (W (ru (21 + f) p)) (g := fun k => lc n (C k) g) fun i _ j _ => by rw [lc_qf _ h, qf_in]]
  --> ⊢ 2 * (Sx (lc n (fun i => (Sx (lc n (C i) g)) u) fun i => lc n (C i) g)) u ≤ ((W (ru (13 + f) p)) u) u + ((W (ru (21 + f) p)) (lc n (fun i => (Sx (lc n (C i) g)) u) fun k => lc n (C k) g)) (lc n (fun i => (Sx (lc n (C i) g)) u) fun k => lc n (C k) g)
  exact ((Sx_hi _ _).mul 2).le (((ru_bd (by omega) p).W _ _).add ((ru_bd (by omega) p).W _ _)) fun x => young (recip hf (sq_nonneg _)) _ _
lemma ki_lt {k} (h : k < nK) : ki k < nB := by have := F0.1; unfold ki nK at *; /-> h : k < nB + nA;  this : nA ≤ nB  ⊢ (if k < nB then k else k - nB) < nB -/ split_ifs <;> omega
lemma besselN {A} (h : A < 3) (u) : ∑ k ∈ range nK, Sx (lc nK (CN A k) xt) u * Sx (lc nK (CN A k) xt) u ≤ W (ru (13 + A) (RN A)) u u :=
  bessel (M := GN A) (by omega) _ (fun i hi j hj => by
    --> ⊢ ((W (ru (21 + A) (RN A))) (xt i)) (xt j) = GN A i j
    rw [W_ru (by omega)]; exact sumc fun g hg => congrArg _ (W_tf (BEE (ki_lt hi)) (BEE (ki_lt hj)) (F1 _ (by omega) _ hg) ..)) (F21 A h) u
lemma sum_cutO {n m} (h : n ≤ m) (c d : ℕ → ℝ) : ∑ i ∈ range m, (if i < n then c i else 0) * d i = ∑ i ∈ range n, c i * d i := by
  rw [← sum_subset (range_mono h) fun i _ k => by rw [if_neg (by simpa using k), zero_mul]]; /-> ⊢ ∑ x ∈ range n, (if x < n then c x else 0) * d x = ∑ i ∈ range n, c i * d i -/ exact sumc fun i h => by rw [if_pos h]
lemma besselE {e} (h : ∀ i < nB, Hx (bf 0 0 i) e = 0) : ∑ k ∈ range nA, (∑ p ∈ range nA, Ef k p * av e p) * (∑ p ∈ range nA, Ef k p * av e p) ≤ Hx e e := by
  let X k := lc nE (Ex k) (bf 0 0)
  let G k := ∑ i ∈ range nE, ∑ h ∈ range 2, Eg k i h • tf 0 0 i h
  have b : nB ≤ nE := le_trans (Nat.le_add_right _ _) F9.1
  have E (k) : ∑ p ∈ range nA, Ef k p * av e p = Tx (X k) e + Sx (G k) e := by
    rw [← sum_cutO (F0.1.trans b)]; simp only [X, lc_l, G, map_sum Sx _ (range nE), LinearMap.sum_apply, ← sum_add_distrib]
    --> ⊢ ∑ i ∈ range nE, (if i < nA then Ef k i else 0) * av e i = ∑ x ∈ range nE, (Ex k x * (Tx (bf 0 0 x)) e + (Sx (∑ h ∈ range 2, Eg k x h • tf 0 0 x h)) e)
    refine sumc fun i _ => ?_
    --> i : ℕ;  x✝ : i < nE  ⊢ … = Ex k i * (Tx (bf 0 0 i)) e + (Sx (∑ h ∈ range 2, Eg k i h • tf 0 0 i h)) e
    have : (if i < nB then Ey k i else 0) * Hx (bf 0 0 i) e = 0 := by split_ifs with l <;> simp [h i, l]
    simp only [sum_range_succ, sum_range_zero, zero_add, map_add, map_smul, LinearMap.add_apply, LinearMap.smul_apply, smul_eq_mul, tf1, tf0, Eg, if_true, one_ne_zero, if_false, av]
    --> ⊢ (if i < nA then Ef k i else 0) * (Sx (bf 0 0 i)) e = Ex k i * (Tx (bf 0 0 i)) e + ((cc * Ex k i + if i < nA then Ef k i else 0) * (Sx (bf 0 0 i)) e + (-Ex k i - if i < nB then Ey k i else 0) * (Hx (bf 0 0 i)) e)
    rw [Hx_eq] at *; /-> this : (if i < nB then Ey k i else 0) * ((Tx (bf 0 0 i)) e + cc * (Sx (bf 0 0 i)) e) = 0  ⊢ … = Ex k i * (Tx (bf 0 0 i)) e + (… + … * ((Tx (bf 0 0 i)) e + cc * (Sx (bf 0 0 i)) e)) -/ linarith
  apply bessel0 F22
  --> ⊢ 2 * ∑ i ∈ range nA, (∑ p ∈ range nA, Ef i p * av e p) * ∑ p ∈ range nA, Ef i p * av e p ≤ (Hx e) e + qf nA (fun i j => ∑ i_1 ∈ range nE, Ex i i_1 * E2 j i_1 + (∑ i_1 ∈ range nE, ∑ h ∈ range 2, Eg i i_1 h * E1 j i_1 h) / cc) (fun i => ∑ p ∈ range nA, Ef i p * av e p) fun i => ∑ p ∈ range nA, Ef i p * av e p
  suffices H : ∀ c : ℕ → ℝ, 2 * ∑ k ∈ range nA, c k * ∑ p ∈ range nA, Ef k p * av e p ≤ Hx e e + qf nA (fun k l => Tx (X k) (X l) + 1 / cc * Sx (G k) (G l)) c c by
    --> H : ∀ (c : ℕ → ℝ), 2 * ∑ k ∈ range nA, c k * ∑ p ∈ range nA, Ef k p * av e p ≤ (Hx e) e + qf nA (fun k l => (Tx (X k)) (X l) + 1 / cc * (Sx (G k)) (G l)) c c
    refine (H _).trans_eq (congrArg _ (qf_cg (fun k _ l _ => ?_) _ _))
    --> k : ℕ;  x✝¹ : k < nA;  l : ℕ;  x✝ : l < nA
    --> ⊢ (Tx (X k)) (X l) + 1 / cc * (Sx (G k)) (G l) = ∑ i ∈ range nE, Ex k i * E2 l i + (∑ i ∈ range nE, ∑ h ∈ range 2, Eg k i h * E1 l i h) / cc
    rw [one_div_mul_eq_div]; congr 1
    --> ⊢ (Tx (X k)) (X l) = ∑ i ∈ range nE, Ex k i * E2 l i
    · exact (lc_qf _ (fun i hi j hj => Tx_bf hi hj 0 0) _ _).trans (qf_in ..)
    --> ⊢ (Sx (G k)) (G l) / cc = (∑ i ∈ range nE, ∑ h ∈ range 2, Eg k i h * E1 l i h) / cc
    · congr 1; simp only [G, map_sum Sx, map_smul Sx, LinearMap.sum_apply, LinearMap.smul_apply, smul_eq_mul]
      --> ⊢ ∑ x ∈ range nE, ∑ x_1 ∈ range 2, Eg k x x_1 * (Sx (tf 0 0 x x_1)) (∑ i ∈ range nE, ∑ h ∈ range 2, Eg l i h • tf 0 0 i h) = ∑ i ∈ range nE, ∑ h ∈ range 2, Eg k i h * E1 l i h
      refine sumc fun i hi => sumc fun h _ => congrArg _ ?_
      --> i : ℕ;  hi : i < nE;  h : ℕ;  x✝ : h < 2
      --> ⊢ (Sx (tf 0 0 i h)) (∑ i ∈ range nE, ∑ h ∈ range 2, Eg l i h • tf 0 0 i h) = E1 l i h
      simp only [map_sum, map_smul, E1]; /-> ⊢ ∑ x ∈ range nE, ∑ x_1 ∈ range 2, Eg l x x_1 • (Sx (tf 0 0 i h)) (tf 0 0 x x_1) = ∑ j ∈ range nE, ∑ k ∈ range 2, G0 i h j k * Eg l j k -/ exact sumc fun j hj => sumc fun _ _ => by rw [Sx_tf hi hj, smul_eq_mul, mul_comm]
  intro c
  --> c : ℕ → ℝ
  simp only [E, mul_add, sum_add_distrib, qf_add, qf_mul]
  --> ⊢ 2 * ∑ x ∈ range nA, c x * (Tx (X x)) e + 2 * ∑ x ∈ range nA, c x * (Sx (G x)) e ≤ (Hx e) e + (qf nA (fun i j => (Tx (X i)) (X j)) c c + 1 / cc * qf nA (fun i j => (Sx (G i)) (G j)) c c)
  rw [← lc_l, ← lc_l, ← lc_qf', ← lc_qf', Hx_eq]
  --> ⊢ 2 * (Tx (lc nA c X)) e + 2 * (Sx (lc nA c G)) e ≤ (Tx e) e + cc * (Sx e) e + ((Tx (lc nA c X)) (lc nA c X) + 1 / cc * (Sx (lc nA c G)) (lc nA c G))
  generalize lc nA c X = a; generalize lc nA c G = b
  --> a b : S  ⊢ 2 * (Tx a) e + 2 * (Sx b) e ≤ (Tx e) e + cc * (Sx e) e + ((Tx a) a + 1 / cc * (Sx b) b)
  have p := Tx_pos (a - e); simp only [map_sub, LinearMap.sub_apply, Tx_symm e a] at p
  --> p : 0 ≤ (Tx a) a - (Tx a) e - ((Tx a) e - (Tx e) e)
  have q := ((Sx_hi b e).mul 2).le (((Sx_hi e e).mul cc).add ((Sx_hi b b).mul (1 / cc))) fun x => young ⟨F0.2.1, by simp [F0.2.1.ne']⟩ _ _
  --> q : 2 * (Sx b) e ≤ cc * (Sx e) e + 1 / cc * (Sx b) b
  linarith
lemma UN_le (L : Lat) {e} (h : ∀ i < nB, Hx (bf 0 0 i) e = 0) : UN e e ≤ lamN * Hx e e := by
  have l := L 0 (by simp) 0 0 e fun i _ k => h i (by simpa using k)
  --> l : ∑ A ∈ range (ncen 0), ((W (ru (29 + 3 * 0 + A) (pt (↑0 * 0) (cen 0 A + ↑0 * 0)))) e) e ≤ lam 0 * (Hx e) e + thf 0 * (Tx e) e + thc 0 * (Sx e) e
  have m (A) (a : A < 3) : W (ru (13 + A) (RN A)) e e ≤ W (ru (29 + A) (pt 0 (zN A))) e e + xe (9 + A) * Tx e e := by
    obtain ⟨-, -, -, k, -, -, -, z, -⟩ := F4.2 A a
    --> k : ∀ i < ns + 1, 0 ≤ mg 0 (9 + A) (13 + A) 12 (29 + A) i;  z : x0 (9 + A) = 0
    have := mg_T k (by omega) (RN A) e; simp only [W12, z, RN] at this ⊢; /-> this : 0 * Cp (pt 0 (zN A)) e + 0 * (Sx e) e + ((W (ru (13 + A) (pt 0 (zN A)))) e) e - 0 - ((W (ru (29 + A) (pt 0 (zN A)))) e) e ≤ xe (9 + A) * (Tx e) e  ⊢ ((W (ru (13 + A) (pt 0 (zN A)))) e) e ≤ ((W (ru (29 + A) (pt 0 (zN A)))) e) e + xe (9 + A) * (Tx e) e -/ linarith
  have := sum_le_sum fun A a => m A (mem_range.1 a)
  --> this : ∑ i ∈ range 3, ((W (ru (13 + i) (RN i))) e) e ≤ ∑ i ∈ range 3, (((W (ru (29 + i) (pt 0 (zN i)))) e) e + xe (9 + i) * (Tx e) e)
  simp [ncen, cen, sum_range_succ] at l this
  --> l : ((W (ru 29 (pt 0 (zN 0)))) e) e + ((W (ru 30 (pt 0 (zN 1)))) e) e + ((W (ru 31 (pt 0 (zN 2)))) e) e ≤ …
  --> this : ((W (ru 13 (RN 0))) e) e + ((W (ru 14 (RN 1))) e) e + ((W (ru 15 (RN 2))) e) e ≤ ((W (ru 29 (pt 0 (zN 0)))) e) e + xe 9 * (Tx e) e + (((W (ru 30 (pt 0 (zN 1)))) e) e + xe 10 * (Tx e) e) + (((W (ru 31 (pt 0 (zN 2)))) e) e + xe 11 * (Tx e) e)
  simp [UN_eq, sum_range_succ, Hx_eq] at l ⊢
  --> l : … ≤ lam 0 * ((Tx e) e + cc * (Sx e) e) + thf 0 * (Tx e) e + thc 0 * (Sx e) e
  --> ⊢ ((W (ru 13 (RN 0))) e) e + ((W (ru 14 (RN 1))) e) e + ((W (ru 15 (RN 2))) e) e ≤ lamN * ((Tx e) e + cc * (Sx e) e)
  linarith [mul_le_mul_of_nonneg_right F20.1 (Tx_pos e), mul_le_mul_of_nonneg_right F20.2.1 (Sx_pos e)]
lemma base (L : Lat) {w} (hw : w < 2) {f e} (h : ∀ i < nB, Hx (bf 0 0 i) e = 0) (o : Hx f e = 0) :
    MF w f f + (kin - (1 + t0 w) * lamN - th w) * Hx e e + xe 15 * Tx (f + e) (f + e) + e0 * Sx (f + e) (f + e) ≤ Q0 (f + e) := by
  obtain ⟨t, th0, P⟩ := F23 w hw
  --> t : 0 < t0 w;  th0 : 0 ≤ th w
  --> P : psd (nK + nA) fun i j => 1 / t0 w * ∑ A ∈ range 3, ∑ k ∈ range nK, BL w A i k * BL w A j k + th w * ∑ k ∈ range nA, BF i k * BF j k + ∑ p ∈ range nA, BS p i * BK j p - ∑ k ∈ range nK, eb w k * BE w k i * BE w k j
  let c i := if i < nK then Sx (xt i) f else av e (i - nK)
  have sp (u : ℕ → ℝ) : ∑ i ∈ range (nK + nA), u i * c i = Sx (lc nK u xt) f + ∑ p ∈ range nA, u (nK + p) * av e p := by
    rw [sum_range_add, lc_l]; /-> ⊢ ∑ x ∈ range nK, u x * c x + ∑ x ∈ range nA, u (nK + x) * c (nK + x) = ∑ i ∈ range nK, u i * (Sx (xt i)) f + ∑ p ∈ range nA, u (nK + p) * av e p -/ congr 1 <;> exact sumc fun i hi => by simp [c, hi]
  have a1 (A k) : ∑ i ∈ range (nK + nA), BL w A i k * c i = Sx (lc nK (CN A k) xt) (f - t0 w • e) := by
    rw [sp, map_sub, map_smul, sub_eq_add_neg]; simp only [lc_l]; congr 1
    --> ⊢ ∑ i ∈ range nK, BL w A i k * (Sx (xt i)) f = ∑ i ∈ range nK, CN A k i * (Sx (xt i)) f
    · exact sumc fun i hi => by simp [BL, hi]
    --> ⊢ ∑ p ∈ range nA, BL w A (nK + p) k * av e p = -(t0 w • ∑ i ∈ range nK, CN A k i * (Sx (xt i)) e)
    · conv_rhs => rw [nK, sum_range_add, sum_eq_zero fun i hi => by simp [xt_eq, mem_range.1 hi, h i], zero_add, smul_sum, ← sum_neg_distrib]
      --> ⊢ … = ∑ x ∈ range nA, -(t0 w • (CN A k (nB + x) * (Sx (xt (nB + x))) e))
      exact sumc fun p _ => by simp [BL, xt_eq, show nK + p - nA = nB + p by unfold nK; omega, mul_assoc]
  have a2 (k) : ∑ i ∈ range (nK + nA), BF i k * c i = ∑ p ∈ range nA, Ef k p * av e p := by
    rw [sp, lc_l, sum_eq_zero fun i hi => by simp [BF, mem_range.1 hi]]; /-> ⊢ 0 + ∑ p ∈ range nA, BF (nK + p) k * av e p = ∑ p ∈ range nA, Ef k p * av e p -/ simp [BF]
  have a3 (k) : ∑ i ∈ range (nK + nA), BE w k i * c i = Sx (dB w k) f := by
    rw [sp, dB, lc_l, lc_l]; simp only [BE, sum_cutO le_rfl]; /-> ⊢ ∑ i ∈ range nK, EB w k i * (Sx (xt i)) f + ∑ p ∈ range nA, (if nK + p < nK then EB w k (nK + p) else 0) * av e p = ∑ i ∈ range nK, EB w k i * (Sx (xt i)) f -/ simp
  have a4 (p) (hp : p < nA) : ∑ i ∈ range (nK + nA), BS p i * c i = av (f + e) p := by
    have : nB + p < nK := by unfold nK; /-> ⊢ nB + p < nB + nA -/ omega
    simp only [BS, dl_eq, add_mul, sum_add_distrib, ite_mul, zero_mul, sum_ite_eq]
    --> ⊢ ((if nB + p ∈ range (nK + nA) then 1 * c (nB + p) else 0) + if nK + p ∈ range (nK + nA) then 1 * c (nK + p) else 0) = av (f + e) p
    simp [c, this, hp, show nB + p < nK + nA by omega, xt_eq, av]
  have a5 : qf (nK + nA) (fun i j => ∑ p ∈ range nA, BS p i * BK j p) c c = qf nA KK (av (f + e)) (av (f + e)) := by
    rw [qf_sum, qf_in nA]; refine sumc fun p hp => ?_
    --> p : ℕ;  hp : p < nA
    --> ⊢ qf (nK + nA) (fun i j => BS p i * BK j p) c c = av (f + e) p * ∑ j ∈ range nA, KK p j * av (f + e) j
    rw [qf_one, a4 p hp]; congr 1; simp only [BK, sum_mul, mul_assoc]; rw [sum_comm]
    --> ⊢ ∑ y ∈ range nA, ∑ x ∈ range (nK + nA), KK p y * (BS y x * c x) = ∑ j ∈ range nA, KK p j * av (f + e) j
    exact sumc fun q hq => by rw [← mul_sum, a4 q hq]
  have P := P.q c
  --> P : 0 ≤ qf (nK + nA) (fun i j => …) c c
  simp only [qf_sub, qf_add, a5] at P
  --> P : 0 ≤ qf (nK + nA) (fun i j => …) c c + qf (nK + nA) (fun i j => …) c c + qf nA KK (av (f + e)) (av (f + e)) - qf (nK + nA) (fun i j => …) c c
  simp only [mul_assoc, qf_mul, qf_sum] at P
  --> P : 0 ≤ 1 / t0 w * ∑ x ∈ range 3, ∑ k ∈ range nK, qf (nK + nA) (fun i j => BL w x i k * BL w x j k) c c + th w * ∑ k ∈ range nA, qf (nK + nA) (fun i j => BF i k * BF j k) c c + qf nA KK (av (f + e)) (av (f + e)) - ∑ x ∈ range nK, eb w x * qf (nK + nA) (fun i j => BE w x i * BE w x j) c c
  simp only [qf_one, a1, a2, a3] at P
  --> P : 0 ≤ 1 / t0 w * ∑ x ∈ range 3, ∑ x_1 ∈ range nK, (Sx (lc nK (CN x x_1) xt)) (f - t0 w • e) * (Sx (lc nK (CN x x_1) xt)) (f - t0 w • e) + th w * ∑ x ∈ range nA, (∑ p ∈ range nA, Ef x p * av e p) * ∑ p ∈ range nA, Ef x p * av e p + qf nA KK (av (f + e)) (av (f + e)) - ∑ x ∈ range nK, eb w x * ((Sx (dB w x)) f * (Sx (dB w x)) f)
  have l := lehm UN t f e ((sum_le_sum fun A a => besselN (mem_range.1 a) _).trans_eq (UN_eq ..).symm)
  --> l : (UN (f + e)) (f + e) ≤ (1 + 1 / t0 w) * (UN f) f + (1 + t0 w) * (UN e) e - 1 / t0 w * ∑ i ∈ range 3, ∑ k ∈ range nK, (Sx (lc nK (CN i k) xt)) (f - t0 w • e) * (Sx (lc nK (CN i k) xt)) (f - t0 w • e)
  have H : Hx (f + e) (f + e) = Hx f f + Hx e e := by simp [o, Hx_symm e f]
  generalize f + e = u at *
  --> u : S;  a4 : ∀ p < nA, ∑ i ∈ range (nK + nA), BS p i * c i = av u p
  --> a5 : qf (nK + nA) (fun i j => ∑ p ∈ range nA, BS p i * BK j p) c c = qf nA KK (av u) (av u)
  --> P : 0 ≤ … + qf nA KK (av u) (av u) - …
  --> l : (UN u) u ≤ (1 + 1 / t0 w) * (UN f) f + (1 + t0 w) * (UN e) e - 1 / t0 w * ∑ i ∈ range 3, ∑ k ∈ range nK, (Sx (lc nK (CN i k) xt)) (f - t0 w • e) * (Sx (lc nK (CN i k) xt)) (f - t0 w • e)
  --> H : (Hx u) u = (Hx f) f + (Hx e) e
  --> ⊢ ((MF w) f) f + (kin - (1 + t0 w) * lamN - th w) * (Hx e) e + xe 15 * (Tx u) u + e0 * (Sx u) u ≤ Q0 u
  have m (A) (a : A < 3) := mg_T (F4.2 A a).1 (by omega) (RN A) u
  --> m : ∀ A < 3, ZN A * Cp (RN A) u + x0 A * (Sx u) u + ((W (ru 12 (RN A))) u) u - ((W (ru A (RN A))) u) u - ((W (ru (13 + A) (RN A))) u) u ≤ xe A * (Tx u) u
  have Q : kin * Hx u u - UN u u + qf nA KK (av u) (av u) + xe 15 * Tx u u + e0 * Sx u u ≤ Q0 u := by
    simp only [W12] at m
    --> m : ∀ A < 3, … + 0 - ((W (ru A (RN A))) u) u - ((W (ru (13 + A) (RN A))) u) u ≤ xe A * (Tx u) u
    simp only [Q0, UN_eq, sum_range_succ, sum_range_zero, e0, kin, Hx_eq]; linarith [m 0 (by simp), m 1 (by simp), m 2 (by simp)]
  rw [H] at Q; simp only [MF_eq, mul_assoc]
  --> Q : kin * ((Hx f) f + (Hx e) e) - (UN u) u + qf nA KK (av u) (av u) + xe 15 * (Tx u) u + e0 * (Sx u) u ≤ Q0 u
  --> ⊢ kin * (Hx f) f - (1 + 1 / t0 w) * (UN f) f + ∑ x ∈ range nK, eb w x * ((Sx (dB w x)) f * (Sx (dB w x)) f) + … + xe 15 * (Tx u) u + e0 * (Sx u) u ≤ Q0 u
  linarith [mul_le_mul_of_nonneg_left (besselE h) th0, mul_le_mul_of_nonneg_left (UN_le L h) (show 0 ≤ 1 + t0 w by linarith)]
lemma DB_eq {i} (h : i < nB) (w k) : Sx (dB w k) (bf 0 0 i) = DB w i k := by
  rw [dB, lc_l]; refine sumc fun l hl => congrArg _ ?_
  --> l : ℕ;  hl : l < nK  ⊢ (Sx (xt l)) (bf 0 0 i) = XiB i l
  have := BEE (ki_lt hl)
  --> this : ki l < nE
  rw [xt_eq, XiB]; unfold ki at this; split_ifs at this ⊢; /-> h✝ : l < nB;  this : l < nE  ⊢ (Hx (bf 0 0 l)) (bf 0 0 i) = H0 l i -/ exacts [Hx_b0 this (BEE h), Sx_bf this (BEE h) ..]
lemma M0_eq {i j} (hi : i < nB) (hj : j < nB) (w) : MF w (bf 0 0 i) (bf 0 0 j) = M0 w i j := by
  have : UN (bf 0 0 i) (bf 0 0 j) = U0 i j := by rw [UN_eq]; /-> ⊢ ∑ A ∈ range 3, ((W (ru (13 + A) (RN A))) (bf 0 0 i)) (bf 0 0 j) = U0 i j -/ exact sumc fun A a => Wr_bf (BEE hi) (BEE hj) (by omega) ..
  simp only [MF_eq, DB_eq hi, DB_eq hj, this, Hx_b0 (BEE hi) (BEE hj), M0]
lemma OB_eq {i} (h : i < nB) (o) : Sx (oo o) (bf 0 0 i) = OB i o := by
  rw [oo, lc_l]; /-> ⊢ ∑ i_1 ∈ range nB, Om o i_1 * (Sx (tf 0 0 i_1 1)) (bf 0 0 i) = OB i o -/ exact sumc fun l hl => by rw [tf1, Hx_b0 (BEE hl) (BEE h)]
lemma GO_eq (o p) : Sx (oo o) (oo p) = GO o p := (lc_qf Sx (M := fun i j => G0 i 1 j 1) (fun _ hi _ hj => Sx_tf (BEE hi) (BEE hj) 1 1) _ _).trans (qf_in ..)
lemma far (L : Lat) {p : Space} (hp : DF ≤ ‖p - pt 0 (-1.25)‖) : Low (fun f => Q0 f + W (ru 4 p) f f - Cp p f) (e0 + x0 15) costF := by
  obtain ⟨s0, b0, d3, -, hb, n35, c35, hx, bud, -, P⟩ := F24
  --> s0 : 0 < sF;  b0 : 0 < bF;  d3 : 3 ≤ DF;  hb : ∀ i < nB, bF < 2 * ta (ty i);  n35 : fn 35 = 1
  --> c35 : 0 ≤ fc 35 0;  hx : -x0 16 ≤ (xe 16 + xe 21) * cc
  --> bud : (1 + t0 1) * lamN + th 1 + (1 + sF) * (xe 16 + xe 21) ≤ kin
  --> P : psd nB fun i j => M0 1 i j + ∑ k ∈ range (ny nv), YF i k * YF j k - (1 + 1 / sF) * (xe 17 * dec (xa 17) * Tg 0 0 (-bF) 0 (-1.25) i j + fc 35 0 * dec (fe 35 0) * Sg 0 0 (-bF) 0 (-1.25) i j - x0 17 * S0 i j)
  refine ⟨ny nv, fun k => lc nO (Yd nv k) oo, by simp only [lc_qf', GO_eq]; rfl, fun u => ?_⟩
  --> u : S
  --> ⊢ (e0 + x0 15) * (Sx u) u ≤ … u + ∑ k ∈ range (ny nv), (Sx ((fun k => lc nO (Yd nv k) oo) k)) u * (Sx ((fun k => lc nO (Yd nv k) oo) k)) u
  obtain ⟨c, e, rfl, h⟩ := proj Hx Hx_symm Hx_pos (bf 0 0) nB u
  --> c : ℕ → ℝ;  e : S;  h : ∀ i < nB, (Hx (bf 0 0 i)) e = 0
  --> ⊢ (e0 + x0 15) * (Sx (lc nB c (bf 0 0) + e)) (lc nB c (bf 0 0) + e) ≤ … (lc nB c (bf 0 0) + e) + ∑ k ∈ range (ny nv), … (lc nB c (bf 0 0) + e) * … (lc nB c (bf 0 0) + e)
  have B := base L (w := 1) (by simp) h (orth_lc h c)
  --> B : ((MF 1) (lc nB c (bf 0 0))) (lc nB c (bf 0 0)) + (kin - (1 + t0 1) * lamN - th 1) * (Hx e) e + xe 15 * (Tx (lc nB c (bf 0 0) + e)) (lc nB c (bf 0 0) + e) + e0 * (Sx (lc nB c (bf 0 0) + e)) (lc nB c (bf 0 0) + e) ≤ Q0 (lc nB c (bf 0 0) + e)
  have P := P.q c
  --> P : 0 ≤ qf nB (fun i j => …) c c
  simp only [qf_sub, qf_add, qf_mul, qf_sum] at P; simp only [qf_one] at P
  --> P : 0 ≤ qf nB (M0 1) c c + ∑ x ∈ range (ny nv), (∑ i ∈ range nB, YF i x * c i) * ∑ i ∈ range nB, YF i x * c i - (1 + 1 / sF) * (xe 17 * dec (xa 17) * qf nB (Tg 0 0 (-bF) 0 (-1.25)) c c + fc 35 0 * dec (fe 35 0) * qf nB (Sg 0 0 (-bF) 0 (-1.25)) c c - x0 17 * qf nB S0 c c)
  have y (k) : ∑ i ∈ range nB, YF i k * c i = Sx (lc nO (Yd nv k) oo) (lc nB c (bf 0 0)) := by
    rw [lc_r]; /-> ⊢ ∑ i ∈ range nB, YF i k * c i = ∑ i ∈ range nB, (Sx (lc nO (Yd nv k) oo)) (bf 0 0 i) * c i -/ exact sumc fun i hi => by simp only [lc_l, OB_eq hi, YF]
  simp only [y] at P
  --> P : 0 ≤ qf nB (M0 1) c c + ∑ x ∈ range (ny nv), (Sx (lc nO (Yd nv x) oo)) (lc nB c (bf 0 0)) * (Sx (lc nO (Yd nv x) oo)) (lc nB c (bf 0 0)) - …
  rw [← lc_qf (MF 1) fun i hi j hj => M0_eq hi hj 1, ← lc_qf Sx (M := S0) fun i hi j hj => Sx_bf (BEE hi) (BEE hj) 0 0] at P
  --> P : 0 ≤ ((MF 1) (lc nB c (bf 0 0))) (lc nB c (bf 0 0)) + … - (1 + 1 / sF) * (… - x0 17 * (Sx (lc nB c (bf 0 0))) (lc nB c (bf 0 0)))
  have I {i j} (hi : i < nB) (hj : j < nB) := bd_hi (c := -bF) (BEE hi) (BEE hj) (by linarith [hb i hi, hb j hj]) (by linarith [hb i hi, hb j hj, F11 i (BX hi), F11 j (BX hj)]) 0 0 0 (-1.25)
  --> I : ∀ {i j : ℕ}, i < nB → j < nB → ∀ (d e f d' e' f' : ℕ), HI (fun y => gw (-bF) (pt 0 (-1.25)) y * (↑(bd 0 0 i d e f) y * ↑(bd 0 0 j d' e' f') y)) (P2 0 (-bF) 0 (ty i) d e (ty j) d' e' * Z1 0 (-bF) (-1.25) (zt i) f (zt j) f')
  have I0 := hi_lc (g := bf 0 0) (M := Sg 0 0 (-bF) 0 (-1.25)) (fun i hi j hj => I hi hj 0 0 0 0 0 0) c
  --> I0 : HI (fun x => gw (-bF) (pt 0 (-1.25)) x * (↑(lc nB c (bf 0 0)) x * ↑(lc nB c (bf 0 0)) x)) (qf nB (Sg 0 0 (-bF) 0 (-1.25)) c c)
  have I1 : HI (fun x => gw (-bF) (pt 0 (-1.25)) x * gr (lc nB c (bf 0 0)) x) (qf nB (Tg 0 0 (-bF) 0 (-1.25)) c c) := by
    have J (a b d) := hi_lc (g := fun i => bd 0 0 i a b d) (fun i hi j hj => I hi hj a b d a b d) c
    --> J : ∀ (a b d : ℕ), HI (fun x => gw (-bF) (pt 0 (-1.25)) x * (↑(lc nB c fun i => bd 0 0 i a b d) x * ↑(lc nB c fun i => bd 0 0 i a b d) x)) (qf nB (fun i j => P2 0 (-bF) 0 (ty i) a b (ty j) a b * Z1 0 (-bF) (-1.25) (zt i) d (zt j) d) c c)
    refine ((((J 1 0 0).add (J 0 1 0)).add (J 0 0 1)).mul (1 / 2)).cg (fun x => ?_) ?_
    --> x : Space
    --> ⊢ 1 / 2 * (gw (-bF) (pt 0 (-1.25)) x * (↑(lc nB c fun i => bd 0 0 i 1 0 0) x * ↑(lc nB c fun i => bd 0 0 i 1 0 0) x) + gw (-bF) (pt 0 (-1.25)) x * (↑(lc nB c fun i => bd 0 0 i 0 1 0) x * ↑(lc nB c fun i => bd 0 0 i 0 1 0) x) + gw (-bF) (pt 0 (-1.25)) x * (↑(lc nB c fun i => bd 0 0 i 0 0 1) x * ↑(lc nB c fun i => bd 0 0 i 0 0 1) x)) = …
    · simp only [gr, Fin.sum_univ_three, lc, map_sum, map_smul, bf, D_bd, Matrix.cons_val, zero_add]; ring
    --> ⊢ 1 / 2 * (qf nB (fun i j => P2 0 (-bF) 0 (ty i) 1 0 (ty j) 1 0 * Z1 0 (-bF) (-1.25) (zt i) 0 (zt j) 0) c c + qf nB (fun i j => P2 0 (-bF) 0 (ty i) 0 1 (ty j) 0 1 * Z1 0 (-bF) (-1.25) (zt i) 0 (zt j) 0) c c + qf nB (fun i j => P2 0 (-bF) 0 (ty i) 0 0 (ty j) 0 0 * Z1 0 (-bF) (-1.25) (zt i) 1 (zt j) 1) c c) = qf nB (Tg 0 0 (-bF) 0 (-1.25)) c c
    · rw [← qf_add, ← qf_add, ← qf_mul]; /-> ⊢ qf nB (fun i j => 1 / 2 * (… + … + …)) c c = qf nB (Tg 0 0 (-bF) 0 (-1.25)) c c -/ exact qf_cg (fun _ _ _ _ => by simp only [Tg, PT, PS]; ring) _ _
  generalize lc nB c (bf 0 0) = f at *
  --> f : S;  B : ((MF 1) f) f + … + xe 15 * (Tx (f + e)) (f + e) + e0 * (Sx (f + e)) (f + e) ≤ Q0 (f + e)
  --> y : ∀ (k : ℕ), ∑ i ∈ range nB, YF i k * c i = (Sx (lc nO (Yd nv k) oo)) f
  --> P : 0 ≤ ((MF 1) f) f + ∑ x ∈ range (ny nv), (Sx (lc nO (Yd nv x) oo)) f * (Sx (lc nO (Yd nv x) oo)) f - (1 + 1 / sF) * (… - x0 17 * (Sx f) f)
  --> I0 : HI (fun x => gw (-bF) (pt 0 (-1.25)) x * (↑f x * ↑f x)) (qf nB (Sg 0 0 (-bF) 0 (-1.25)) c c)
  --> I1 : HI (fun x => gw (-bF) (pt 0 (-1.25)) x * gr f x) (qf nB (Tg 0 0 (-bF) 0 (-1.25)) c c)
  --> ⊢ (e0 + x0 15) * (Sx (f + e)) (f + e) ≤ … (f + e) + ∑ k ∈ range (ny nv), … (f + e) * … (f + e)
  have G {b} (h : 0 ≤ b) (x) : gw b p x ≤ dec b * gw (-bF) (pt 0 (-1.25)) x := by
    simp only [gw, dec, ← exp_add, exp_le_exp]
    --> ⊢ -b * ‖x - p‖ ^ 2 ≤ -(b * bF / (b + bF)) * DF ^ 2 + - -bF * ‖x - pt 0 (-1.25)‖ ^ 2
    have t := pow_le_pow_left₀ (by linarith) (hp.trans (norm_sub_le_norm_sub_add_norm_sub p x _)) 2
    --> t : DF ^ 2 ≤ (‖p - x‖ + ‖x - pt 0 (-1.25)‖) ^ 2
    rw [norm_sub_rev p] at t; generalize ‖x - p‖ = r at *; generalize ‖x - pt 0 _‖ = s at *
    --> r s : ℝ;  t : DF ^ 2 ≤ (r + s) ^ 2  ⊢ -b * r ^ 2 ≤ -(b * bF / (b + bF)) * DF ^ 2 + - -bF * s ^ 2
    have : b * bF / (b + bF) * DF ^ 2 ≤ b * r ^ 2 + bF * s ^ 2 := by
      rw [div_mul_eq_mul_div, div_le_iff₀ (by positivity)]; /-> ⊢ b * bF * DF ^ 2 ≤ (b * r ^ 2 + bF * s ^ 2) * (b + bF) -/ linarith [mul_le_mul_of_nonneg_left t (mul_nonneg h b0.le), sq_nonneg (b * r - bF * s)]
    linarith
  have e35 := F1 35 (by simp) 0 (by omega)
  --> e35 : 0 ≤ fe 35 0
  obtain ⟨-, a17, -, e17⟩ := F3 17 (by simp)
  --> a17 : 0 ≤ xa 17;  e17 : 0 < xe 17
  have g1 := ((gw_bd e35 p).W f f).le (I0.mul (dec (fe 35 0))) fun x => by linarith [mul_le_mul_of_nonneg_right (G e35 x) (mul_self_nonneg (f x))]
  --> g1 : ((W (gw (fe 35 0) p)) f) f ≤ dec (fe 35 0) * qf nB (Sg 0 0 (-bF) 0 (-1.25)) c c
  have g2 := ((gw_bd a17 p).T f).le (I1.mul (dec (xa 17))) fun x => by linarith [mul_le_mul_of_nonneg_right (G a17 x) (gr_pos f x)]
  --> g2 : ((TW (gw (xa 17) p)) f) f ≤ dec (xa 17) * qf nB (Tg 0 0 (-bF) 0 (-1.25)) c c
  have m1 := mg_T F5.1 (by simp) p (f + e); have m2 := mg_T F5.2.1 (by simp) p e; have m3 := mg_T F5.2.2.1 (by simp) p e
  --> m1 : 1 * Cp p (f + e) + x0 15 * (Sx (f + e)) (f + e) + ((W (ru 12 p)) (f + e)) (f + e) - ((W (ru 4 p)) (f + e)) (f + e) - ((W (ru 19 p)) (f + e)) (f + e) ≤ xe 15 * (Tx (f + e)) (f + e)
  --> m2 : 0 * Cp p e + x0 16 * (Sx e) e + ((W (ru 34 p)) e) e - ((W (ru 12 p)) e) e - ((W (ru 12 p)) e) e ≤ xe 16 * (Tx e) e
  --> m3 : 0 * Cp p e + x0 21 * (Sx e) e + ((W (ru 19 p)) e) e - ((W (ru 12 p)) e) e - ((W (ru 34 p)) e) e ≤ xe 21 * (Tx e) e
  have m4 := mg_W F5.2.2.2.2 (by simp) p f
  --> m4 : 0 * Cp p f + x0 17 * (Sx f) f + ((W (ru 19 p)) f) f - ((W (ru 12 p)) f) f - ((W (ru 35 p)) f) f ≤ xe 17 * ((TW (gw (xa 17) p)) f) f
  rw [W_ru (f := 35) (by simp), n35, sum_range_one] at m4
  --> m4 : … - fc 35 0 * ((W (gw (fe 35 0) p)) f) f ≤ xe 17 * ((TW (gw (xa 17) p)) f) f
  simp only [W12, F5.2.2.2.1] at m1 m2 m3 m4
  --> m1 : … + 0 - ((W (ru 4 p)) (f + e)) (f + e) - ((W (ru 19 p)) (f + e)) (f + e) ≤ xe 15 * (Tx (f + e)) (f + e)
  --> m2 : 0 * Cp p e + x0 16 * (Sx e) e + ((W (ru 34 p)) e) e - 0 - 0 ≤ xe 16 * (Tx e) e
  --> m3 : 0 * Cp p e + 0 * (Sx e) e + ((W (ru 19 p)) e) e - 0 - ((W (ru 34 p)) e) e ≤ xe 21 * (Tx e) e
  --> m4 : … - 0 - … ≤ xe 17 * ((TW (gw (xa 17) p)) f) f
  have l := lehm (W (ru 19 p)) s0 f e (((ru_bd (by simp) p).W _ _).pos fun x => mul_nonneg (recip (f := 6) (by simp) (sq_nonneg _)).1.le (mul_self_nonneg _))
  --> l : ((W (ru 19 p)) (f + e)) (f + e) ≤ (1 + 1 / sF) * ((W (ru 19 p)) f) f + (1 + sF) * ((W (ru 19 p)) e) e - 1 / sF * 0
  have u1 : W (ru 19 p) e e ≤ (xe 16 + xe 21) * Hx e e := by rw [Hx_eq]; /-> ⊢ ((W (ru 19 p)) e) e ≤ (xe 16 + xe 21) * ((Tx e) e + cc * (Sx e) e) -/ linarith [mul_le_mul_of_nonneg_right hx (Sx_pos e)]
  have u2 := mul_le_mul_of_nonneg_left (add_le_add m4 (add_le_add (mul_le_mul_of_nonneg_left g1 c35) (mul_le_mul_of_nonneg_left g2 e17.le))) (show 0 ≤ 1 + 1 / sF by positivity)
  --> u2 : (1 + 1 / sF) * (0 * Cp p f + x0 17 * (Sx f) f + ((W (ru 19 p)) f) f - 0 - fc 35 0 * ((W (gw (fe 35 0) p)) f) f + (fc 35 0 * ((W (gw (fe 35 0) p)) f) f + xe 17 * ((TW (gw (xa 17) p)) f) f)) ≤ (1 + 1 / sF) * (xe 17 * ((TW (gw (xa 17) p)) f) f + (fc 35 0 * (dec (fe 35 0) * qf nB (Sg 0 0 (-bF) 0 (-1.25)) c c) + xe 17 * (dec (xa 17) * qf nB (Tg 0 0 (-bF) 0 (-1.25)) c c)))
  have ye (k) : Sx (lc nO (Yd nv k) oo) (f + e) = Sx (lc nO (Yd nv k) oo) f := by
    rw [map_add, add_eq_left, lc_l]; refine sum_eq_zero fun o _ => mul_eq_zero_of_right _ ?_
    --> o : ℕ;  x✝ : o ∈ range nO  ⊢ (Sx (oo o)) e = 0
    rw [oo, lc_l]; /-> ⊢ ∑ i ∈ range nB, Om o i * (Sx (tf 0 0 i 1)) e = 0 -/ exact sum_eq_zero fun i hi => by rw [tf1, h i (mem_range.1 hi), mul_zero]
  simp only [ye]
  --> ⊢ (e0 + x0 15) * (Sx (f + e)) (f + e) ≤ Q0 (f + e) + ((W (ru 4 p)) (f + e)) (f + e) - Cp p (f + e) + ∑ x ∈ range (ny nv), (Sx (lc nO (Yd nv x) oo)) f * (Sx (lc nO (Yd nv x) oo)) f
  linarith [mul_le_mul_of_nonneg_left u1 (show 0 ≤ 1 + sF by positivity), mul_le_mul_of_nonneg_right bud (Hx_pos e)]
lemma tri {n} {M N : ℕ → ℕ → ℝ} (P : psd n fun i j => if i < j then 2 * M i j else if i = j then M i j else 0) (s : ∀ i j, N i j = N j i) (h : ∀ j < n, ∀ i ≤ j, N i j = M i j) (c) : 0 ≤ qf n N c c := by
  have a := P c; have b := P c; rw [sum_comm] at b
  --> b : 0 ≤ ∑ y ∈ range n, ∑ x ∈ range n, c x * (fun i j => if i < j then 2 * M i j else if i = j then M i j else 0) x y * c y
  have := add_nonneg a b; simp only [← sum_add_distrib] at this
  --> this : 0 ≤ ∑ x ∈ range n, ∑ x_1 ∈ range n, ((c x * if x < x_1 then 2 * M x x_1 else if x = x_1 then M x x_1 else 0) * c x_1 + (c x_1 * if x_1 < x then 2 * M x_1 x else if x_1 = x then M x_1 x else 0) * c x)
  refine nonneg_of_mul_nonneg_right (this.trans_eq ?_) two_pos
  --> ⊢ ∑ x ∈ range n, ∑ x_1 ∈ range n, ((c x * if x < x_1 then 2 * M x x_1 else if x = x_1 then M x x_1 else 0) * c x_1 + (c x_1 * if x_1 < x then 2 * M x_1 x else if x_1 = x then M x_1 x else 0) * c x) = 2 * qf n N c c
  simp only [qf, mul_sum]; refine sumc fun i hi => sumc fun j hj => ?_
  --> i : ℕ;  hi : i < n;  j : ℕ;  hj : j < n
  --> ⊢ (c i * if i < j then 2 * M i j else if i = j then M i j else 0) * c j + (c j * if j < i then 2 * M j i else if j = i then M j i else 0) * c i = 2 * (c i * N i j * c j)
  rcases lt_trichotomy i j with l | rfl | l
  --> l : i < j
  · simp [l, l.ne', l.not_gt, h j hj i l.le]; /-> ⊢ c i * (2 * M i j) * c j = 2 * (c i * M i j * c j) -/ ring
  --> hj : i < n
  --> ⊢ (c i * if i < i then 2 * M i i else if i = i then M i i else 0) * c i + (c i * if i < i then 2 * M i i else if i = i then M i i else 0) * c i = 2 * (c i * N i i * c i)
  · simp [h i hi i le_rfl]; /-> ⊢ c i * M i i * c i + c i * M i i * c i = 2 * (c i * M i i * c i) -/ ring
  --> l : j < i
  · simp [l, l.ne', l.not_gt, s i j, h i hi j l.le]; /-> ⊢ c j * (2 * M j i) * c i = 2 * (c i * M j i * c j) -/ ring
def pv (v : ℕ) : Space := pt (px (vr v)) (pz (vs v))
def Jv (l : ℕ) (p : Space) (f : S) : ℝ := W (ru (6 + l) p) f f + tip l * TW (gw (xa (3 + l)) p) f f
end
end Numerics
namespace Numerics
open MeasureTheory Finset Real
noncomputable section
variable [Fact Facts]
lemma vertex (L : Lat) {v} (hv : v < nv) : Low (fun f => Q0 f + W (ru 3 (pv v)) f f - Jv (rl (vr v)) (pv v) f) (e0 + x0 (6 + rl (vr v))) (cost v) := by
  obtain ⟨hl, sl', P⟩ := F29 v hv
  --> hl : rl (vr v) < 3;  sl' : sl (vs v) = rl (vr v)
  --> P : psd nX fun i j => if i < j then 2 * MM v i j else if i = j then MM v i j else 0
  obtain ⟨-, tp0, tt0, bud, -⟩ := F28 _ hl
  --> tp0 : 0 < tp (rl (vr v));  tt0 : 0 < tt (rl (vr v))
  --> bud : (1 + t0 0) * lamN + th 0 + (1 + tp (rl (vr v))) * lamP + (1 + tt (rl (vr v))) * tip (rl (vr v)) ≤ kin
  obtain ⟨-, xa0, -, xe0⟩ := F3 (3 + rl (vr v)) (by omega)
  --> xa0 : 0 ≤ xa (3 + rl (vr v));  xe0 : 0 < xe (3 + rl (vr v))
  let b := bf (px (vr v)) (pz (vs v))
  let t i := tf (px (vr v)) (pz (vs v)) i 1
  let og o := if o < nO then oo o else t (nB + (o - nO))
  let y k := lc (nO + nV) (Yd v k) og
  let w k := lc nW (CP v k) fun a => t (wi a)
  have VX {a} (h : a < nV) : nB + a < nX := by unfold nX; /-> ⊢ nB + a < nB + nV -/ omega
  have XV {i} (h : i < nX) (k : ¬i < nB) : ∃ a < nV, i = nB + a := ⟨i - nB, by unfold nX at h; /-> i : ℕ;  h : i < nB + nV;  k : ¬i < nB  ⊢ i - nB < nV ∧ i = nB + (i - nB) -/ omega⟩
  have bx {i} (h : i < nB) : b i = bf 0 0 i := bf_fix h ..
  have hv' {a i} (ha : a < nV) (hi : i < nX) : Hx (b i) (b (nB + a)) = HV v a i := by
    rw [Hx_eq, Sx_bf (XE hi) (XE (VX ha)), Tx_bf (XE hi) (XE (VX ha))]; /-> ⊢ Tg (px (vr v)) (pz (vs v)) 0 0 0 i (nB + a) + cc * Sg (px (vr v)) (pz (vs v)) 0 0 0 i (nB + a) = HV v a i -/ simp [HV, SV, PV, ZV, Tg, Sg]
  have g3 {a i} (ha : a < nV) (hi : i < nX) : Sx (t i) (t (nB + a)) = G3 v a i := by
    rw [Sx, ← gw0 (pt 0 0)]; /-> ⊢ ((W (gw 0 (pt 0 0))) (t i)) (t (nB + a)) = G3 v a i -/ exact W_tf (XE hi) (XE (VX ha)) le_rfl ..
  have g4 {a o} (ha : a < nV) (ho : o < nO + nV) : Sx (og o) (t (nB + a)) = G4 v a o := by
    simp only [og, G4]; split_ifs
    --> h✝ : o < nO  ⊢ (Sx (oo o)) (t (nB + a)) = ∑ l ∈ range nB, Om o l * G3 v a l
    · rw [oo, lc_l]; /-> ⊢ ∑ i ∈ range nB, Om o i * (Sx (tf 0 0 i 1)) (t (nB + a)) = ∑ l ∈ range nB, Om o l * G3 v a l -/ exact sumc fun l h => by rw [← g3 ha (BX h), ← tf_fix h]
    --> h✝ : ¬o < nO  ⊢ (Sx (t (nB + (o - nO)))) (t (nB + a)) = G3 v a (nB + (o - nO))
    · exact g3 ha (VX (by omega))
  refine ⟨ny v, y, congrArg _ (sumc fun k _ => lc_qf Sx (fun o ho p hp => ?_) _ _), fun u => ?_⟩
  --> k : ℕ;  x✝ : k < ny v;  o : ℕ;  ho : o < nO + nV;  p : ℕ;  hp : p < nO + nV
  --> ⊢ (Sx (og o)) (og p) = if p < nO then if o < nO then GO o p else G4 v (o - nO) p else G4 v (p - nO) o
  · by_cases h : p < nO
    --> h : p < nO
    · rw [if_pos h]; split_ifs with k
      --> x✝ : k✝ < ny v;  k : o < nO  ⊢ (Sx (og o)) (og p) = GO o p
      · simp only [og, h, k, if_true, GO_eq]
      --> x✝ : k✝ < ny v;  k : ¬o < nO  ⊢ (Sx (og o)) (og p) = G4 v (o - nO) p
      · rw [← g4 (by omega) hp, Sx_symm]; /-> ⊢ (Sx (og p)) (og o) = (Sx (og p)) (t (nB + (o - nO))) -/ simp only [og, k, if_false]
    --> h : ¬p < nO
    · rw [if_neg h, ← g4 (by omega) ho]; /-> ⊢ (Sx (og o)) (og p) = (Sx (og o)) (t (nB + (p - nO))) -/ simp only [og, h, if_false]
  --> u : S  ⊢ (e0 + x0 (6 + rl (vr v))) * (Sx u) u ≤ … u + ∑ k ∈ range (ny v), (Sx (y k)) u * (Sx (y k)) u
  have yv {i k} (hi : i < nX) (hk : k < ny v) : Sx (y k) (b i) = YV v i k := by
    rw [YV, if_pos hk, lc_l]; refine sumc fun o ho => congrArg _ ?_
    --> o : ℕ;  ho : o < nO + nV
    --> ⊢ (Sx (og o)) (b i) = if o < nO then if i < nB then OB i o else OV v (i - nB) o else HV v (o - nO) i
    simp only [og]; split_ifs with h l
    --> h : o < nO;  l : i < nB  ⊢ (Sx (oo o)) (b i) = OB i o
    · rw [bx l, OB_eq l]
    --> h : o < nO;  l : ¬i < nB  ⊢ (Sx (oo o)) (b i) = OV v (i - nB) o
    · obtain ⟨a, ha, rfl⟩ := XV hi l
      --> a : ℕ;  ha : a < nV;  hi : nB + a < nX;  l : ¬nB + a < nB
      --> ⊢ (Sx (oo o)) (b (nB + a)) = OV v (nB + a - nB) o
      rw [oo, lc_l, Nat.add_sub_cancel_left]; /-> ⊢ ∑ i ∈ range nB, Om o i * (Sx (tf 0 0 i 1)) (b (nB + a)) = OV v a o -/ exact sumc fun l h => by rw [tf1, ← bx h, hv' ha (BX h)]
    --> h : ¬o < nO  ⊢ (Sx (t (nB + (o - nO)))) (b i) = HV v (o - nO) i
    · rw [tf1, Hx_symm]; /-> ⊢ (Hx (b i)) (bf (px (vr v)) (pz (vs v)) (nB + (o - nO))) = HV v (o - nO) i -/ exact hv' (by omega) hi
  have fv {i} (hi : i < nX) (k) : Sx (w k) (b i) = FV v i k := by
    rw [lc_l]; refine sumc fun a ha => congrArg _ ?_
    --> a : ℕ;  ha : a < nW  ⊢ (Sx (t (wi a))) (b i) = HW v a i
    have wa := F27.1 a ha
    --> wa : wi a < nX
    rw [tf1, HW]; split_ifs with h l
    --> h : nB ≤ wi a  ⊢ (Hx (bf (px (vr v)) (pz (vs v)) (wi a))) (b i) = HV v (wi a - nB) i
    · obtain ⟨a, ha, e⟩ := XV wa (by omega); rw [e, Nat.add_sub_cancel_left, Hx_symm]; /-> ha✝ : a✝ < nW;  wa : wi a✝ < nX;  h : nB ≤ wi a✝;  ha : a < nV;  e : wi a✝ = nB + a  ⊢ (Hx (b i)) (bf (px (vr v)) (pz (vs v)) (nB + a)) = HV v a i -/ exact hv' ha hi
    --> h : ¬nB ≤ wi a;  l : i < nB  ⊢ (Hx (bf (px (vr v)) (pz (vs v)) (wi a))) (b i) = H0 (wi a) i
    · rw [bx l, bf_fix (by omega), Hx_b0 (XE wa) (XE hi)]
    --> h : ¬nB ≤ wi a;  l : ¬i < nB  ⊢ (Hx (bf (px (vr v)) (pz (vs v)) (wi a))) (b i) = HV v (i - nB) (wi a)
    · obtain ⟨a, ha, rfl⟩ := XV hi l; rw [Nat.add_sub_cancel_left]; /-> ha✝ : a✝ < nW;  wa : wi a✝ < nX;  h : ¬nB ≤ wi a✝;  ha : a < nV;  hi : nB + a < nX;  l : ¬nB + a < nB  ⊢ (Hx (bf (px (vr v)) (pz (vs v)) (wi a✝))) (b (nB + a)) = HV v a (wi a✝) -/ exact hv' ha wa
  have dv {a} (ha : a < nV) (k) : k < nK → Sx (dB 0 k) (b (nB + a)) = DV v a k := fun hk => by
    --> a : ℕ;  ha : a < nV;  k : ℕ;  hk : k < nK  ⊢ (Sx (dB 0 k)) (b (nB + a)) = DV v a k
    have sp : DV v a k = ∑ l ∈ range nK, EB 0 k l * XiV v a l := sparse (f := EB 0 k) (XiV v a) (F26.1 0 (by omega) k hk) (F26.2.1 k hk)
    rw [sp, dB, lc_l]; refine sumc fun l h => ?_
    --> l : ℕ;  h : l < nK  ⊢ EB 0 k l * (Sx (xt l)) (b (nB + a)) = EB 0 k l * XiV v a l
    have kl := ki_lt h
    --> kl : ki l < nB
    have : Sx (xt l) (b (nB + a)) = if l < nB then HV v a l else AV v a (l - nB) := by
      rw [xt_eq]; unfold ki at kl; split_ifs at kl ⊢
      --> h✝ kl : l < nB  ⊢ (Hx (bf 0 0 l)) (b (nB + a)) = HV v a l
      · rw [← bx kl, hv' ha (BX kl)]
      --> h✝ : ¬l < nB;  kl : l - nB < nB  ⊢ av (b (nB + a)) (l - nB) = AV v a (l - nB)
      · rw [av, ← bx kl, Sx_bf (BEE kl) (XE (VX ha))]; /-> ⊢ Sg (px (vr v)) (pz (vs v)) 0 0 0 (l - nB) (nB + a) = AV v a (l - nB) -/ simp [AV, SV, PV, ZV, Sg]
    rw [this]; /-> ⊢ (EB 0 k l * if l < nB then HV v a l else AV v a (l - nB)) = EB 0 k l * XiV v a l -/ rfl
  have dev (a i) (y : ℝ) : (if i < nB then DEV v a i else y) = if i < nB then ∑ k ∈ range nK, DE i k * DV v a k else y := by
    split_ifs with h
    --> h : i < nB  ⊢ DEV v a i = ∑ k ∈ range nK, DE i k * DV v a k
    · exact sparse (f := DE i) (DV v a) (F26.1 1 (by omega) i (by rw [nK]; omega)) (F26.2.2 i h)
    --> h : ¬i < nB  ⊢ y = y
    · rfl
  have gp1 (r s a b g) : GP1 r s a b g = ∑ o ∈ range 4, ∑ p ∈ range 4, ow 1 o * ow 1 p * (PW r a b g (o % 3) (p % 3) * ZW s a b g (o / 3) (p / 3)) := by
    simp [GP1, PW2, sum_range_succ]; ring
  have mv {i j} (hi : i ≤ j) (hj : j < nX) : MF 0 (b i) (b j) = if j < nB then M0 0 i j else MV v (j - nB) i := by
    have iX := hi.trans_lt hj
    --> iX : i < nX
    split_ifs with h
    --> h : j < nB  ⊢ ((MF 0) (b i)) (b j) = M0 0 i j
    · rw [bx h, bx (hi.trans_lt h), M0_eq (hi.trans_lt h) h]
    --> h : ¬j < nB  ⊢ ((MF 0) (b i)) (b j) = MV v (j - nB) i
    obtain ⟨a, ha, rfl⟩ := XV hj h
    --> a : ℕ;  ha : a < nV;  hi : i ≤ nB + a;  hj : nB + a < nX;  h : ¬nB + a < nB
    --> ⊢ ((MF 0) (b i)) (b (nB + a)) = MV v (nB + a - nB) i
    simp only [MF_eq, Nat.add_sub_cancel_left, MV, dev, hv' ha iX, UN_eq]; congr 1
    --> ⊢ kin * HV v a i - (1 + 1 / t0 0) * ∑ A ∈ range 3, ((W (ru (13 + A) (RN A))) (b i)) (b (nB + a)) = kin * HV v a i - (1 + 1 / t0 0) * ∑ x ∈ range 3, ∑ x_1 ∈ range (fn (13 + x)), PUV (vr v) (ty i) (ty (nB + a)) x x_1 * ZUV (vs v) (zt i) (zt (nB + a)) x x_1
    · congr 2; refine sumc fun A _ => ?_
      --> A : ℕ;  x✝ : A < 3
      --> ⊢ … = ∑ x ∈ range (fn (13 + A)), PUV (vr v) (ty i) (ty (nB + a)) A x * ZUV (vs v) (zt i) (zt (nB + a)) A x
      rw [RN, Wr_bf (XE iX) (XE hj) (by omega)]; /-> ⊢ ∑ k ∈ range (fn (13 + A)), fc (13 + A) k * Sg (px (vr v)) (pz (vs v)) (fe (13 + A) k) 0 (zN A) i (nB + a) = … -/ simp only [PUV, ZUV, Sg, mul_assoc]
    --> ⊢ ∑ k ∈ range nK, eb 0 k * (Sx (dB 0 k)) (b i) * (Sx (dB 0 k)) (b (nB + a)) = if i < nB then ∑ k ∈ range nK, DE i k * DV v a k else ∑ x ∈ range nK, eb 0 x * DV v (i - nB) x * DV v a x
    · split_ifs with l <;> refine sumc fun k hk => ?_
      --> l : i < nB;  k : ℕ;  hk : k < nK
      --> ⊢ eb 0 k * (Sx (dB 0 k)) (b i) * (Sx (dB 0 k)) (b (nB + a)) = DE i k * DV v a k
      · rw [dv ha k hk, bx l, DB_eq l, DE]
      --> l : ¬i < nB;  k : ℕ;  hk : k < nK
      --> ⊢ eb 0 k * (Sx (dB 0 k)) (b i) * (Sx (dB 0 k)) (b (nB + a)) = eb 0 k * DV v (i - nB) k * DV v a k
      · obtain ⟨c, hc, rfl⟩ := XV iX l; /-> c : ℕ;  hc : c < nV;  iX : nB + c < nX;  hi : nB + c ≤ nB + a;  l : ¬nB + c < nB  ⊢ eb 0 k * (Sx (dB 0 k)) (b (nB + c)) * (Sx (dB 0 k)) (b (nB + a)) = eb 0 k * DV v (nB + c - nB) k * DV v a k -/ rw [dv ha k hk, dv hc k hk, Nat.add_sub_cancel_left]
  obtain ⟨c, e, rfl, h⟩ := proj Hx Hx_symm Hx_pos b nX u
  --> c : ℕ → ℝ;  e : S;  h : ∀ i < nX, (Hx (b i)) e = 0
  --> ⊢ (e0 + x0 (6 + rl (vr v))) * (Sx (lc nX c b + e)) (lc nX c b + e) ≤ … (lc nX c b + e) + ∑ k ∈ range (ny v), (Sx (y k)) (lc nX c b + e) * (Sx (y k)) (lc nX c b + e)
  have B := base L (w := 0) (by simp) (fun i hi => bx hi ▸ h i (BX hi)) (orth_lc h c)
  --> B : ((MF 0) (lc nX c b)) (lc nX c b) + (kin - (1 + t0 0) * lamN - th 0) * (Hx e) e + xe 15 * (Tx (lc nX c b + e)) (lc nX c b + e) + e0 * (Sx (lc nX c b + e)) (lc nX c b + e) ≤ Q0 (lc nX c b + e)
  obtain ⟨M, hM⟩ : ∃ M : Fm, ∀ f g, M f g = MF 0 f g + ∑ k ∈ range (ny v), Sx (y k) f * Sx (y k) g + 1 / tp (rl (vr v)) * ∑ k ∈ range nW, Sx (w k) f * Sx (w k) g
      - (1 + 1 / tp (rl (vr v))) * W (ru (16 + rl (vr v)) (pv v)) f g - (1 + 1 / tt (rl (vr v))) * tip (rl (vr v)) * TW (gw (xa (3 + rl (vr v))) (pv v)) f g :=
    ⟨MF 0 + sf (ny v) 1 y + (1 / tp (rl (vr v))) • sf nW 1 w - (1 + 1 / tp (rl (vr v))) • W (ru (16 + rl (vr v)) (pv v)) - ((1 + 1 / tt (rl (vr v))) * tip (rl (vr v))) • TW (gw (xa (3 + rl (vr v))) (pv v)), by simp [sf_eq]⟩
  have Q : 0 ≤ M (lc nX c b) (lc nX c b) := by
    rw [lc_qf']; refine tri P (fun i j => ?_) (fun j hj i hi => ?_) c
    --> i j : ℕ  ⊢ (M (b i)) (b j) = (M (b j)) (b i)
    · simp only [hM, MF_symm 0 (b i), W_symm _ (b i), TW_symm _ (b i), mul_comm (Sx _ (b i))]
    --> j : ℕ;  hj : j < nX;  i : ℕ;  hi : i ≤ j  ⊢ (M (b i)) (b j) = MM v i j
    have iX := hi.trans_lt hj
    --> iX : i < nX
    rw [hM, mv hi hj, pv, Wr_bf (XE iX) (XE hj) (by omega), TW_bf (XE iX) (XE hj) xa0, sumc (n := ny v) fun k hk => by rw [yv iX hk, yv hj hk]]
    simp only [fv iX, fv hj, MM, co, PP, ZP, PQ, ZQ, sl', Sg, Tg, mul_assoc, if_true, one_ne_zero, if_false, OfNat.ofNat_ne_zero, OfNat.ofNat_ne_one]; ring
  generalize lc nX c b = f at *
  --> f : S;  B : ((MF 0) f) f + … + xe 15 * (Tx (f + e)) (f + e) + e0 * (Sx (f + e)) (f + e) ≤ Q0 (f + e)
  --> Q : 0 ≤ (M f) f
  --> ⊢ (e0 + x0 (6 + rl (vr v))) * (Sx (f + e)) (f + e) ≤ … (f + e) + ∑ k ∈ range (ny v), (Sx (y k)) (f + e) * (Sx (y k)) (f + e)
  have l1 := lehm _ tp0 f e (bessel (f := 3 + rl (vr v)) (g := fun a => t (wi a)) (M := GP v) (by omega) (pv v) (fun i hi j hj => by
    --> i : ℕ;  hi : i < nW;  j : ℕ;  hj : j < nW
    --> ⊢ ((W (ru (21 + (3 + rl (vr v))) (pv v))) (t (wi i))) (t (wi j)) = GP v i j
    rw [← add_assoc, W_ru (by omega)]; simp only [GP, gp1, PW, ZW, sl']
    exact sumc fun g hg => congrArg _ (W_tf (XE (F27.1 i hi)) (XE (F27.1 j hj)) (F1 _ (by omega) _ hg) ..)) (F27.2 v hv) _)
  --> l1 : ((W (ru (13 + (3 + rl (vr v))) (pv v))) (f + e)) (f + e) ≤ (1 + 1 / tp (rl (vr v))) * ((W (ru (13 + (3 + rl (vr v))) (pv v))) f) f + (1 + tp (rl (vr v))) * ((W (ru (13 + (3 + rl (vr v))) (pv v))) e) e - 1 / tp (rl (vr v)) * ∑ k ∈ range nW, (Sx (lc nW (CP v k) fun a => t (wi a))) (f - tp (rl (vr v)) • e) * (Sx (lc nW (CP v k) fun a => t (wi a))) (f - tp (rl (vr v)) • e)
  rw [show 13 + (3 + rl (vr v)) = 16 + rl (vr v) by omega] at l1
  --> l1 : ((W (ru (16 + rl (vr v)) (pv v))) (f + e)) (f + e) ≤ (1 + 1 / tp (rl (vr v))) * ((W (ru (16 + rl (vr v)) (pv v))) f) f + (1 + tp (rl (vr v))) * ((W (ru (16 + rl (vr v)) (pv v))) e) e - …
  have l2 := mul_le_mul_of_nonneg_left (lehm _ tt0 f e (TW_pos xa0 (pv v) _)) (show 0 ≤ tip (rl (vr v)) by unfold tip jen; /-> ⊢ 0 ≤ xe (3 + rl (vr v)) * rexp (xa (3 + rl (vr v)) * (↑(Numerics.hl (rl (vr v))) / 8) ^ 2 / 2) -/ positivity)
  --> l2 : tip (rl (vr v)) * ((TW (gw (xa (3 + rl (vr v))) (pv v))) (f + e)) (f + e) ≤ tip (rl (vr v)) * ((1 + 1 / tt (rl (vr v))) * ((TW (gw (xa (3 + rl (vr v))) (pv v))) f) f + (1 + tt (rl (vr v))) * ((TW (gw (xa (3 + rl (vr v))) (pv v))) e) e - 1 / tt (rl (vr v)) * 0)
  obtain ⟨-, -, k1, -, k2, z1, -, -, z2⟩ := F4.2 _ hl
  --> k1 : ∀ i < ns + 1, 0 ≤ mg 0 (6 + rl (vr v)) (6 + rl (vr v)) 3 (16 + rl (vr v)) i
  --> k2 : ∀ i < ns + 1, 0 ≤ mg 0 (12 + rl (vr v)) (16 + rl (vr v)) 12 32 i;  z1 : xk (6 + rl (vr v)) = 0
  --> z2 : x0 (12 + rl (vr v)) = 0
  have m1 := mg_W0 k1 (by omega) z1 (pv v) (f + e)
  --> m1 : 0 * Cp (pv v) (f + e) + x0 (6 + rl (vr v)) * (Sx (f + e)) (f + e) + ((W (ru (6 + rl (vr v)) (pv v))) (f + e)) (f + e) - ((W (ru 3 (pv v))) (f + e)) (f + e) - ((W (ru (16 + rl (vr v)) (pv v))) (f + e)) (f + e) ≤ 0
  have u1 : W (ru (16 + rl (vr v)) (pv v)) e e ≤ lamP * Hx e e := by
    have m2 := mg_T k2 (by omega) (pv v) e
    --> m2 : 0 * Cp (pv v) e + x0 (12 + rl (vr v)) * (Sx e) e + ((W (ru (16 + rl (vr v)) (pv v))) e) e - ((W (ru 12 (pv v))) e) e - ((W (ru 32 (pv v))) e) e ≤ xe (12 + rl (vr v)) * (Tx e) e
    have l := L 1 (by simp) _ _ e fun i hi _ => h i hi
    --> l : ∑ A ∈ range (ncen 1), ((W (ru (29 + 3 * 1 + A) (pt (↑1 * px (vr v)) (cen 1 A + ↑1 * pz (vs v))))) e) e ≤ lam 1 * (Hx e) e + thf 1 * (Tx e) e + thc 1 * (Sx e) e
    simp [ncen, cen] at l; simp only [W12, z2, pv, Hx_eq] at l m2 ⊢
    --> l : ((W (ru 32 (pt (px (vr v)) (pz (vs v))))) e) e ≤ lam 1 * ((Tx e) e + cc * (Sx e) e) + thf 1 * (Tx e) e + thc 1 * (Sx e) e
    --> m2 : 0 * Cp (pt (px (vr v)) (pz (vs v))) e + 0 * (Sx e) e + ((W (ru (16 + rl (vr v)) (pt (px (vr v)) (pz (vs v))))) e) e - 0 - ((W (ru 32 (pt (px (vr v)) (pz (vs v))))) e) e ≤ xe (12 + rl (vr v)) * (Tx e) e
    --> ⊢ ((W (ru (16 + rl (vr v)) (pt (px (vr v)) (pz (vs v))))) e) e ≤ lamP * ((Tx e) e + cc * (Sx e) e)
    linarith [mul_le_mul_of_nonneg_right (F20.2.2.1 _ hl) (Tx_pos e), mul_le_mul_of_nonneg_right F20.2.2.2 (Sx_pos e)]
  have ye (k) : Sx (y k) (f + e) = Sx (y k) f := by
    rw [map_add, add_eq_left]; simp only [y]; rw [lc_l]; refine sum_eq_zero fun o ho => mul_eq_zero_of_right _ ?_
    --> o : ℕ;  ho : o ∈ range (nO + nV)  ⊢ (Sx (og o)) e = 0
    rw [mem_range] at ho; simp only [og, t]; split_ifs
    --> ho : o < nO + nV;  h✝ : o < nO  ⊢ (Sx (oo o)) e = 0
    · rw [oo, lc_l]; exact sum_eq_zero fun i hi => by rw [mem_range] at hi; /-> i : ℕ;  hi : i < nB  ⊢ Om o i * (Sx (tf 0 0 i 1)) e = 0 -/ rw [tf1, ← bx hi, h i (BX hi), mul_zero]
    --> ho : o < nO + nV;  h✝ : ¬o < nO  ⊢ (Sx (tf (px (vr v)) (pz (vs v)) (nB + (o - nO)) 1)) e = 0
    · rw [tf1]; /-> ⊢ (Hx (bf (px (vr v)) (pz (vs v)) (nB + (o - nO)))) e = 0 -/ exact h _ (by unfold nX; /-> ⊢ nB + (o - nO) < nB + nV -/ omega)
  have we (k) : Sx (w k) (f - tp (rl (vr v)) • e) = Sx (w k) f := by
    rw [map_sub, sub_eq_self, map_smul]; refine smul_eq_zero_of_right _ ?_; simp only [w]; rw [lc_l]; refine sum_eq_zero fun o ho => mul_eq_zero_of_right _ ?_
    --> o : ℕ;  ho : o ∈ range nW  ⊢ (Sx (t (wi o))) e = 0
    simp only [t]; rw [tf1]; /-> ⊢ (Hx (bf (px (vr v)) (pz (vs v)) (wi o))) e = 0 -/ exact h _ (F27.1 _ (mem_range.1 ho))
  simp only [w] at we; simp only [we] at l1; simp only [ye]
  --> we : ∀ (k : ℕ), (Sx (lc nW (CP v k) fun a => t (wi a))) (f - tp (rl (vr v)) • e) = (Sx (lc nW (CP v k) fun a => t (wi a))) f
  --> l1 : … ≤ … - 1 / tp (rl (vr v)) * ∑ x ∈ range nW, (Sx (lc nW (CP v x) fun a => t (wi a))) f * (Sx (lc nW (CP v x) fun a => t (wi a))) f
  --> ⊢ … ≤ Q0 (f + e) + ((W (ru 3 (pv v))) (f + e)) (f + e) - Jv (rl (vr v)) (pv v) (f + e) + ∑ x ∈ range (ny v), (Sx (y x)) f * (Sx (y x)) f
  rw [hM] at Q; simp only [Jv, w, W12] at Q m1 ⊢
  --> Q : 0 ≤ ((MF 0) f) f + ∑ k ∈ range (ny v), (Sx (y k)) f * (Sx (y k)) f + 1 / tp (rl (vr v)) * ∑ x ∈ range nW, (Sx (lc nW (CP v x) fun a => t (wi a))) f * (Sx (lc nW (CP v x) fun a => t (wi a))) f - (1 + 1 / tp (rl (vr v))) * ((W (ru (16 + rl (vr v)) (pv v))) f) f - (1 + 1 / tt (rl (vr v))) * tip (rl (vr v)) * ((TW (gw (xa (3 + rl (vr v))) (pv v))) f) f
  --> ⊢ … ≤ … - (((W (ru (6 + rl (vr v)) (pv v))) (f + e)) (f + e) + tip (rl (vr v)) * ((TW (gw (xa (3 + rl (vr v))) (pv v))) (f + e)) (f + e)) + …
  have u2 := mul_le_mul_of_nonneg_left (show TW (gw (xa (3 + rl (vr v))) (pv v)) e e ≤ Hx e e from (TW_le xa0 _ e).trans (le_add_of_nonneg_right (mul_nonneg F0.2.1.le (Sx_pos e)))) (show 0 ≤ (1 + tt (rl (vr v))) * tip (rl (vr v)) by unfold tip jen; /-> ⊢ 0 ≤ (1 + tt (rl (vr v))) * (xe (3 + rl (vr v)) * rexp (xa (3 + rl (vr v)) * (↑(Numerics.hl (rl (vr v))) / 8) ^ 2 / 2)) -/ positivity)
  --> u2 : (1 + tt (rl (vr v))) * tip (rl (vr v)) * ((TW (gw (xa (3 + rl (vr v))) (pv v))) e) e ≤ (1 + tt (rl (vr v))) * tip (rl (vr v)) * (Hx e) e
  linarith [mul_le_mul_of_nonneg_left u1 (show 0 ≤ 1 + tp (rl (vr v)) by positivity), mul_le_mul_of_nonneg_right bud (Hx_pos e), mul_nonneg (F3 15 (by simp)).2.2.2.le (Tx_pos (f + e))]
end
end Numerics
namespace Numerics
open MeasureTheory Finset Real
noncomputable section
lemma cub (a b c d y : ℝ) : HasDerivAt (fun y => a + b * y + c * y ^ 2 + d * y ^ 3) (b + 2 * c * y + 3 * d * y ^ 2) y :=
  (((((hasDerivAt_id' y).const_mul b).const_add a).fun_add ((hasDerivAt_pow 2 y).const_mul c)).fun_add ((hasDerivAt_pow 3 y).const_mul d)).congr_deriv (by simp; ring)
lemma dcont {f g : ℝ → ℝ} (h : ∀ y, HasDerivAt f (g y) y) : Continuous f := continuous_iff_continuousAt.2 fun y => (h y).continuousAt
lemma ftc_le {f d g : ℝ → ℝ} (h : ∀ y, HasDerivAt f (d y) y) (c : Continuous g) (l : ∀ y, 0 ≤ y → y ≤ 1 → d y ≤ g y) : f 1 - f 0 ≤ ∫ y in (0:ℝ)..1, g y :=
  intervalIntegral.sub_le_integral_of_hasDeriv_right_of_le zero_le_one (dcont h).continuousOn (fun y _ => (h y).hasDerivWithinAt) c.integrableOn_Icc fun y k => l y k.1.le k.2.le
lemma disc2 {A B C : ℝ} (a : 0 ≤ A) (c : 0 ≤ C) (h : B ^ 2 ≤ A * C) (x y) : 2 * B * x * y ≤ A * x ^ 2 + C * y ^ 2 :=
  (abs_le_of_sq_le_sq' (by nlinarith [sq_nonneg (A * x ^ 2 - C * y ^ 2), mul_le_mul_of_nonneg_right h (sq_nonneg (x * y))]) (by positivity)).2
lemma side {k y : ℝ} (a : 0 < 1 + k) (b : 0 ≤ 1 - k) (c : 0 ≤ y) (e : 0 ≤ 1 - y) (d β) :
    2 * (y * (1 - k + k * y)) * d * β ≤ y * (1 - k + k * y) * (1 - k + 2 * k * y) * d ^ 2 + y * (1 + (1 - y) + y * ((1 - k) / (1 + k))) / 2 * β ^ 2 := by
  have r : 0 ≤ 1 - k + 2 * k * y := by nlinarith
  have t : 0 ≤ 1 - k + k * y := by linarith
  refine disc2 (by positivity) (by positivity) (sub_nonneg.1 ?_) _ _
  --> ⊢ 0 ≤ … * (… / 2) - (y * (1 - k + k * y)) ^ 2
  refine (show 0 ≤ y * (1 - k + k * y) * (2 * y ^ 2 * (1 - y) * k ^ 2 / (1 + k)) by positivity).trans_eq ?_
  --> ⊢ y * (1 - k + k * y) * (2 * y ^ 2 * (1 - y) * k ^ 2 / (1 + k)) = …
  field_simp; /-> ⊢ y ^ 3 * k ^ 2 * (1 - k + y * k) * 2 ^ 2 * (1 - y) = y ^ 2 * (1 - k + y * k) * ((1 - k + y * k * 2) * ((1 + k) * (1 + (1 - y)) + y * (1 - k)) - (1 - k + y * k) * 2 * (1 + k)) -/ ring
def Un (k : ℝ) (g : ℝ → ℝ) : ℝ := ∫ y in (0:ℝ)..1, (1 - k + 2 * k * y) * g y
lemma un_grad {k α : ℝ} {f d : ℝ → ℝ} (a : 0 ≤ k) (b : k ≤ 1) (z : α = 0 ∨ k < 1) (h : ∀ y, HasDerivAt f (d y) y) (c : Continuous d) (β) :
    2 * β * f 1 - 2 * α * f 0 - α ^ 2 * (2 + (1 + k) / (1 - k)) / 6 - β ^ 2 * (2 + (1 - k) / (1 + k)) / 6 ≤ Un k fun y => 2 * (β - α) * f y + d y ^ 2 := by
  have := dcont h
  --> this : Continuous f
  refine le_trans (le_of_eq ?_) (ftc_le (fun y => (((cub α ((β - α) * (1 - k)) ((β - α) * k) 0 y).fun_mul (h y)).const_mul 2).fun_sub
    (((cub 0 ((1 + (1 + k) / (1 - k)) / 2) (-((1 + k) / (1 - k)) / 2) (((1 + k) / (1 - k) - 1) / 6) y).const_mul (α ^ 2)).fun_add ((cub 0 0 (1 / 2) (((1 - k) / (1 + k) - 1) / 6) y).const_mul (β ^ 2)))) (by fun_prop) fun y p q => ?_)
  · ring
  --> y : ℝ;  p : 0 ≤ y;  q : y ≤ 1
  --> ⊢ 2 * (((β - α) * (1 - k) + 2 * ((β - α) * k) * y + 3 * 0 * y ^ 2) * f y + (α + (β - α) * (1 - k) * y + (β - α) * k * y ^ 2 + 0 * y ^ 3) * d y) - (α ^ 2 * ((1 + (1 + k) / (1 - k)) / 2 + 2 * (-((1 + k) / (1 - k)) / 2) * y + 3 * (((1 + k) / (1 - k) - 1) / 6) * y ^ 2) + β ^ 2 * (0 + 2 * (1 / 2) * y + 3 * (((1 - k) / (1 + k) - 1) / 6) * y ^ 2)) ≤ (1 - k + 2 * k * y) * (fun y => 2 * (β - α) * f y + d y ^ 2) y
  have r := side (k := k) (y := y) (by linarith) (by linarith) p (by linarith) (d y) β
  --> r : 2 * (y * (1 - k + k * y)) * d y * β ≤ y * (1 - k + k * y) * (1 - k + 2 * k * y) * d y ^ 2 + y * (1 + (1 - y) + y * ((1 - k) / (1 + k))) / 2 * β ^ 2
  beta_reduce
  --> ⊢ … ≤ (1 - k + 2 * k * y) * (2 * (β - α) * f y + d y ^ 2)
  rcases z with rfl | z
  --> ⊢ 2 * (((β - 0) * (1 - k) + 2 * ((β - 0) * k) * y + 3 * 0 * y ^ 2) * f y + (0 + (β - 0) * (1 - k) * y + (β - 0) * k * y ^ 2 + 0 * y ^ 3) * d y) - (0 ^ 2 * … + …) ≤ (1 - k + 2 * k * y) * (2 * (β - 0) * f y + d y ^ 2)
  · have : 0 ≤ (1 - y) * (1 + k * y) * (1 - k + 2 * k * y) * d y ^ 2 := by have := sub_nonneg.2 b; have := sub_nonneg.2 q; /-> this✝ : 0 ≤ 1 - k;  this : 0 ≤ 1 - y -/ positivity
    linarith
  --> z : k < 1
  · have l := side (k := -k) (y := 1 - y) (by linarith) (by linarith) (by linarith) (by linarith) (d y) α
    --> l : 2 * ((1 - y) * (1 - -k + -k * (1 - y))) * d y * α ≤ (1 - y) * (1 - -k + -k * (1 - y)) * (1 - -k + 2 * -k * (1 - y)) * d y ^ 2 + (1 - y) * (1 + (1 - (1 - y)) + (1 - y) * ((1 - -k) / (1 + -k))) / 2 * α ^ 2
    rw [sub_neg_eq_add, ← sub_eq_add_neg] at l; /-> l : 2 * ((1 - y) * (1 + k + -k * (1 - y))) * d y * α ≤ (1 - y) * (1 + k + -k * (1 - y)) * (1 + k + 2 * -k * (1 - y)) * d y ^ 2 + (1 - y) * (1 + (1 - (1 - y)) + (1 - y) * ((1 + k) / (1 - k))) / 2 * α ^ 2 -/ linarith
lemma un_poin {k : ℝ} {f d : ℝ → ℝ} (a : 0 ≤ k) (b : k ≤ 1) (h : ∀ y, HasDerivAt f (d y) y) (c : Continuous d) : ∃ e, 0 ≤ Un k fun y => (1 + k) / 8 * d y ^ 2 - (f y - e) ^ 2 := by
  have := dcont h
  --> this : Continuous f
  obtain ⟨m, hm⟩ : ∃ m, m = 1 / 2 + k / 6 := ⟨_, rfl⟩
  obtain ⟨F, F0, hF⟩ : ∃ F : ℝ → ℝ, F m = 0 ∧ ∀ y, HasDerivAt F (d y ^ 2) y := ⟨fun y => ∫ t in m..y, d t ^ 2, by simp, fun y => ((show Continuous fun t => d t ^ 2 by fun_prop).integral_hasStrictDerivAt m y).hasDerivAt⟩
  have K (y) : (f y - f m) ^ 2 ≤ (y - m) * F y := by
    obtain ⟨s, hs⟩ : ∃ s, f y = f m + s * (y - m) := by
      rcases eq_or_ne y m with rfl | n; /-> hm : y = 1 / 2 + k / 6;  F0 : F y = 0  ⊢ ∃ s, f y = f y + s * (y - y) -/ exacts [⟨0, by simp⟩, ⟨(f y - f m) / (y - m), by rw [div_mul_cancel₀ _ (sub_ne_zero.2 n)]; /-> hm : m = 1 / 2 + k / 6;  F0 : F m = 0;  n : y ≠ m  ⊢ f y = f m + (f y - f m) -/ ring⟩]
    have M := monotone_of_hasDerivAt_nonneg (fun y => ((hF y).fun_sub ((h y).const_mul (2 * s))).fun_add ((hasDerivAt_id' y).const_mul (s ^ 2))) fun y => by simp only [Pi.zero_apply]; /-> hs : f y✝ = f m + s * (y✝ - m)  ⊢ 0 ≤ d y ^ 2 - 2 * s * d y + s ^ 2 * 1 -/ linarith [sq_nonneg (d y - s)]
    --> M : Monotone fun i => F i - 2 * s * f i + s ^ 2 * i
    rcases le_total y m with l | l <;> have := mul_le_mul_of_nonneg_left (M l) (sub_nonneg.2 l) <;> simp only [hs, F0] at this ⊢ <;> linarith
  refine ⟨f m, le_trans (le_of_eq ?_) (ftc_le (fun y => (cub 0 ((1 - k) * m) (2 * k / 3 - (1 - k) * m) (-2 * k / 3) y).fun_mul (hF y)) (by fun_prop) fun y p q => ?_)⟩
  --> ⊢ 0 = (0 + (1 - k) * m * 1 + (2 * k / 3 - (1 - k) * m) * 1 ^ 2 + -2 * k / 3 * 1 ^ 3) * F 1 - (0 + (1 - k) * m * 0 + (2 * k / 3 - (1 - k) * m) * 0 ^ 2 + -2 * k / 3 * 0 ^ 3) * F 0
  · ring
  --> y : ℝ;  p : 0 ≤ y;  q : y ≤ 1
  --> ⊢ ((1 - k) * m + 2 * (2 * k / 3 - (1 - k) * m) * y + 3 * (-2 * k / 3) * y ^ 2) * F y + (0 + (1 - k) * m * y + (2 * k / 3 - (1 - k) * m) * y ^ 2 + -2 * k / 3 * y ^ 3) * d y ^ 2 ≤ (1 - k + 2 * k * y) * (fun y => (1 + k) / 8 * d y ^ 2 - (f y - f m) ^ 2) y
  have b' := sub_nonneg.2 b; have q' := sub_nonneg.2 q
  --> b' : 0 ≤ 1 - k;  q' : 0 ≤ 1 - y
  have r : 0 ≤ 1 - k + 2 * k * y := by positivity
  have u := mul_le_mul_of_nonneg_left (K y) r
  --> u : (1 - k + 2 * k * y) * (f y - f m) ^ 2 ≤ (1 - k + 2 * k * y) * ((y - m) * F y)
  have v : 0 ≤ ((1 + k) / 8 * (1 - k + 2 * k * y) * (2 * y - 1) ^ 2 + y * (1 - y) * ((1 - k) * k / 3 + k * y * (k + 1 / 3))) * d y ^ 2 := by positivity
  generalize f m = e at *; subst hm; linarith
@[fun_prop] lemma ii_cont {X : Type*} [TopologicalSpace X] {f : X → ℝ → ℝ} (h : Continuous fun p : X × ℝ => f p.1 p.2) (a b : ℝ) : Continuous fun x => ∫ t in a..b, f x t :=
  intervalIntegral.continuous_parametric_intervalIntegral_of_continuous' h a b
lemma ii_d {f d : ℝ → ℝ → ℝ} (c : Continuous fun p : ℝ × ℝ => f p.1 p.2) (e : Continuous fun p : ℝ × ℝ => d p.1 p.2) (h : ∀ x t, HasDerivAt (f · t) (d x t) x) (a b x : ℝ) :
    HasDerivAt (fun x => ∫ t in a..b, f x t) (∫ t in a..b, d x t) x := …  -- left out, as it's proved elsewhere
lemma box_int {f : ℝ × ℝ → ℝ} (c : Continuous f) (a b d e : ℝ) : IntegrableOn f (Set.Ioc a b ×ˢ Set.Ioc d e) (volume.prod volume) :=
  (c.continuousOn.integrableOn_compact (isCompact_Icc.prod isCompact_Icc)).mono_set (Set.prod_mono Set.Ioc_subset_Icc_self Set.Ioc_subset_Icc_self)
lemma ii_swap {f : ℝ → ℝ → ℝ} (c : Continuous fun p : ℝ × ℝ => f p.1 p.2) {a b d e : ℝ} (h : a ≤ b) (k : d ≤ e) : ∫ x in a..b, ∫ y in d..e, f x y = ∫ y in d..e, ∫ x in a..b, f x y := by
  simp only [intervalIntegral.integral_of_le h, intervalIntegral.integral_of_le k]
  apply integral_integral_swap; rw [Measure.prod_restrict]; exact box_int c ..
lemma ii_add {f g : ℝ → ℝ} (c : Continuous f) (d : Continuous g) (a b : ℝ) : ∫ x in a..b, (f x + g x) = (∫ x in a..b, f x) + ∫ x in a..b, g x := intervalIntegral.integral_add (c.intervalIntegrable _ _) (d.intervalIntegrable _ _)
lemma ii_sum {f : ℕ → ℝ → ℝ} (c : ∀ i, Continuous (f i)) (s : Finset ℕ) (a b : ℝ) : ∫ x in a..b, ∑ i ∈ s, f i x = ∑ i ∈ s, ∫ x in a..b, f i x := intervalIntegral.integral_finset_sum fun i _ => (c i).intervalIntegrable _ _
structure Gd where
  (u v : ℝ) (l : ℕ → ℝ) (n : ℕ) (v0 : 0 ≤ v) (ok : ∀ i < n, l i < l (i + 1) ∧ 0 ≤ u + v * l i ∧ 0 < u + v * l (i + 1))
namespace Gd
variable (G : Gd) {i : ℕ} {f g d : ℝ → ℝ}
def k (i : ℕ) : ℝ := G.v * (G.l (i + 1) - G.l i) / (2 * G.u + G.v * (G.l i + G.l (i + 1)))
def M (i : ℕ) : ℝ := mass G.u G.v (G.l i) (G.l (i + 1))
def P (i : ℕ) : ℝ := poin G.u G.v (G.l i) (G.l (i + 1))
def RL (i : ℕ) : ℝ := resL G.u G.v (G.l i) (G.l (i + 1))
def RR (i : ℕ) : ℝ := resR G.u G.v (G.l i) (G.l (i + 1))
def A (i : ℕ) (g : ℝ → ℝ) : ℝ := Un (G.k i) fun y => g (G.l i + (G.l (i + 1) - G.l i) * y)
lemma par (h : i < G.n) : ∃ h w : ℝ, 0 < h ∧ 0 < w ∧ 0 ≤ G.k i ∧ G.k i ≤ 1 ∧ G.l (i + 1) = G.l i + h ∧ G.v = 2 * G.k i * w / h ∧ G.u = w * (1 - G.k i) - 2 * G.k i * w / h * G.l i ∧ G.M i = h * w ∧
    G.u + G.v * G.l i = w * (1 - G.k i) ∧ G.u + G.v * G.l (i + 1) = w * (1 + G.k i) := by
  obtain ⟨a, b, c⟩ := G.ok i h; have a := sub_pos.2 a; have v := G.v0
  --> a✝ : G.l i < G.l (i + 1);  b : 0 ≤ G.u + G.v * G.l i;  c : 0 < G.u + G.v * G.l (i + 1)
  --> a : 0 < G.l (i + 1) - G.l i;  v : 0 ≤ G.v
  have w : 0 < 2 * G.u + G.v * (G.l i + G.l (i + 1)) := by linarith
  have K : G.k i * _ = _ := div_mul_cancel₀ _ w.ne'
  --> K : G.k i * (2 * G.u + G.v * (G.l i + G.l (i + 1))) = G.v * (G.l (i + 1) - G.l i)
  have V : G.v = 2 * G.k i * ((2 * G.u + G.v * (G.l i + G.l (i + 1))) / 2) / (G.l (i + 1) - G.l i) := by rw [eq_div_iff a.ne']; /-> ⊢ G.v * (G.l (i + 1) - G.l i) = 2 * G.k i * ((2 * G.u + G.v * (G.l i + G.l (i + 1))) / 2) -/ linarith
  exact ⟨_, _, a, half_pos w, by unfold k; positivity, (div_le_one w).2 (by linarith), by ring, V, by rw [← V]; linarith, by rw [M, mass]; ring, by linarith, by linarith⟩
lemma M0 (h : i < G.n) : 0 < G.M i := by obtain ⟨h, w, a, b, -, -, -, -, -, e, -⟩ := G.par h; rw [e]; /-> h w : ℝ;  a : 0 < h;  b : 0 < w;  e : G.M i = h * w  ⊢ 0 < h * w -/ positivity
lemma add (c : Continuous f) (e : Continuous g) : G.A i (fun x => f x + g x) = G.A i f + G.A i g := by simp only [A, Un, mul_add]; /-> ⊢ ∫ (y : ℝ) in 0..1, (1 - G.k i + 2 * G.k i * y) * f (G.l i + (G.l (i + 1) - G.l i) * y) + (1 - G.k i + 2 * G.k i * y) * g (G.l i + (G.l (i + 1) - G.l i) * y) = (∫ (y : ℝ) in 0..1, (1 - G.k i + 2 * G.k i * y) * f (G.l i + (G.l (i + 1) - G.l i) * y)) + ∫ (y : ℝ) in 0..1, (1 - G.k i + 2 * G.k i * y) * g (G.l i + (G.l (i + 1) - G.l i) * y) -/ exact ii_add (by fun_prop) (by fun_prop) ..
lemma mul (c : ℝ) : G.A i (fun x => c * f x) = c * G.A i f := by simp only [A, Un, mul_left_comm _ c, intervalIntegral.integral_const_mul]
lemma sub (c : Continuous f) (e : Continuous g) : G.A i (fun x => f x - g x) = G.A i f - G.A i g := by rw [eq_sub_iff_add_eq, ← G.add (by fun_prop) e]; /-> ⊢ (G.A i fun x => f x - g x + g x) = G.A i f -/ simp
lemma const (c : ℝ) : G.A i (fun _ => c) = c := by
  simp only [A, Un]; rw [intervalIntegral.integral_mul_const, ii_add (by fun_prop) (by fun_prop), intervalIntegral.integral_const_mul]; simp; /-> ⊢ (1 - G.k i + 2 * G.k i * 2⁻¹) * c = c -/ ring
lemma sum {f : ℕ → ℝ → ℝ} (c : ∀ i, Continuous (f i)) (s : Finset ℕ) : G.A i (fun x => ∑ j ∈ s, f j x) = ∑ j ∈ s, G.A i (f j) := by simp only [A, Un, mul_sum]; /-> ⊢ ∫ (y : ℝ) in 0..1, ∑ i_1 ∈ s, (1 - G.k i + 2 * G.k i * y) * f i_1 (G.l i + (G.l (i + 1) - G.l i) * y) = ∑ j ∈ s, ∫ (y : ℝ) in 0..1, (1 - G.k i + 2 * G.k i * y) * f j (G.l i + (G.l (i + 1) - G.l i) * y) -/ exact ii_sum (by fun_prop) ..
lemma mono (h : i < G.n) (c : Continuous f) (e : Continuous g) (l : ∀ x, G.l i < x → x < G.l (i + 1) → f x ≤ g x) : G.A i f ≤ G.A i g := by
  obtain ⟨h, w, a, b, k0, k1, E, -⟩ := G.par h
  --> h w : ℝ;  a : 0 < h;  b : 0 < w;  k0 : 0 ≤ G.k i;  k1 : G.k i ≤ 1;  E : G.l (i + 1) = G.l i + h
  exact intervalIntegral.integral_mono_on_of_le_Ioo zero_le_one (Continuous.intervalIntegrable (by fun_prop) _ _) (Continuous.intervalIntegrable (by fun_prop) _ _) fun y ⟨p, q⟩ =>
    mul_le_mul_of_nonneg_left (l _ (by rw [E]; nlinarith) (by rw [E]; nlinarith)) (by nlinarith)
@[fun_prop] lemma cont {X : Type*} [TopologicalSpace X] {f : X → ℝ → ℝ} (h : Continuous fun p : X × ℝ => f p.1 p.2) : Continuous fun x => G.A i (f x) :=
  by unfold A Un; fun_prop
lemma der {f d : ℝ → ℝ → ℝ} (c : Continuous fun p : ℝ × ℝ => f p.1 p.2) (e : Continuous fun p : ℝ × ℝ => d p.1 p.2) (h : ∀ x t, HasDerivAt (f · t) (d x t) x) (i x) : HasDerivAt (fun x => G.A i (f x)) (G.A i (d x)) x :=
  ii_d (d := fun x y => (1 - G.k i + 2 * G.k i * y) * d x (G.l i + (G.l (i + 1) - G.l i) * y)) (by fun_prop) (by fun_prop) (fun _ _ => (h _ _).const_mul _) _ _ _
lemma swap (H : Gd) {f : ℝ → ℝ → ℝ} (c : Continuous fun p : ℝ × ℝ => f p.1 p.2) (i j) : G.A i (fun x => H.A j (f x)) = H.A j fun y => G.A i (f · y) := by
  simp only [A, Un, ← intervalIntegral.integral_const_mul]; rw [ii_swap (by fun_prop) zero_le_one zero_le_one]; /-> ⊢ ∫ (y : ℝ) (x : ℝ) in 0..1, (1 - G.k i + 2 * G.k i * x) * ((1 - H.k j + 2 * H.k j * y) * f (G.l i + (G.l (i + 1) - G.l i) * x) (H.l j + (H.l (j + 1) - H.l j) * y)) = ∫ (y : ℝ) (x : ℝ) in 0..1, (1 - H.k j + 2 * H.k j * y) * ((1 - G.k i + 2 * G.k i * x) * f (G.l i + (G.l (i + 1) - G.l i) * x) (H.l j + (H.l (j + 1) - H.l j) * y)) -/ simp only [mul_left_comm (1 - G.k i + _)]
lemma var (c : Continuous f) (e : ℝ) : G.A i (fun x => (f x - e) ^ 2) = G.A i (fun x => f x ^ 2) - G.A i f ^ 2 + (G.A i f - e) ^ 2 := by
  simp only [show ∀ x, (f x - e) ^ 2 = f x ^ 2 - 2 * e * f x + e ^ 2 from fun x => by ring]
  --> ⊢ (G.A i fun x => f x ^ 2 - 2 * e * f x + e ^ 2) = (G.A i fun x => f x ^ 2) - G.A i f ^ 2 + (G.A i f - e) ^ 2
  rw [G.add (by fun_prop) (by fun_prop), G.sub (by fun_prop) (by fun_prop), G.mul, G.const]; /-> ⊢ (G.A i fun x => f x ^ 2) - 2 * e * G.A i f + e ^ 2 = … -/ ring
lemma jen (h : i < G.n) (c : Continuous f) : G.A i f ^ 2 ≤ G.A i fun x => f x ^ 2 := by
  have := G.mono (f := fun _ => 0) (g := fun x => (f x - G.A i f) ^ 2) h (by fun_prop) (by fun_prop) fun _ _ _ => sq_nonneg _
  --> this : (G.A i fun x => 0) ≤ G.A i fun x => (f x - G.A i f) ^ 2
  rw [G.const, G.var c] at this; /-> this : 0 ≤ (G.A i fun x => f x ^ 2) - G.A i f ^ 2 + (G.A i f - G.A i f) ^ 2 -/ linarith
lemma aff (h : ∀ y, HasDerivAt f (d y) y) (a b y : ℝ) : HasDerivAt (fun y => f (a + b * y)) (b * d (a + b * y)) y :=
  ((h _).comp y (((hasDerivAt_id' y).const_mul b).const_add a)).congr_deriv (by ring)
lemma Pe (hi : i < G.n) : G.P i = (1 + G.k i) / 8 * (G.l (i + 1) - G.l i) ^ 2 := by
  obtain ⟨h, w, a, b, k0, k1, -, -, -, -, e, e'⟩ := G.par hi
  --> h w : ℝ;  a : 0 < h;  b : 0 < w;  k0 : 0 ≤ G.k i;  k1 : G.k i ≤ 1
  --> e : G.u + G.v * G.l i = w * (1 - G.k i);  e' : G.u + G.v * G.l (i + 1) = w * (1 + G.k i)
  rw [P, poin, e', show G.u + G.v * (G.l i + G.l (i + 1)) / 2 = w by linarith]; /-> ⊢ (G.l (i + 1) - G.l i) ^ 2 / 8 * (w * (1 + G.k i)) / w = (1 + G.k i) / 8 * (G.l (i + 1) - G.l i) ^ 2 -/ field_simp
lemma P0 (hi : i < G.n) : 0 ≤ G.P i := by obtain ⟨h, w, a, b, k0, -⟩ := G.par hi; rw [G.Pe hi]; /-> h w : ℝ;  a : 0 < h;  b : 0 < w;  k0 : 0 ≤ G.k i  ⊢ 0 ≤ (1 + G.k i) / 8 * (G.l (i + 1) - G.l i) ^ 2 -/ positivity
lemma poi (hi : i < G.n) (H : ∀ y, HasDerivAt f (d y) y) (c : Continuous d) : G.A i (fun x => f x ^ 2) ≤ G.A i f ^ 2 + G.P i * G.A i fun x => d x ^ 2 := by
  obtain ⟨h, w, a, b, k0, k1, -⟩ := G.par hi; have cf := dcont H
  --> h w : ℝ;  a : 0 < h;  b : 0 < w;  k0 : 0 ≤ G.k i;  k1 : G.k i ≤ 1;  cf : Continuous f
  obtain ⟨e, p⟩ := un_poin k0 k1 (aff H (G.l i) (G.l (i + 1) - G.l i)) (by fun_prop)
  --> e : ℝ
  --> p : 0 ≤ Un (G.k i) fun y => (1 + G.k i) / 8 * ((G.l (i + 1) - G.l i) * d (G.l i + (G.l (i + 1) - G.l i) * y)) ^ 2 - (f (G.l i + (G.l (i + 1) - G.l i) * y) - e) ^ 2
  have : 0 ≤ G.A i fun x => G.P i * d x ^ 2 - (f x - e) ^ 2 := p.trans_eq (by rw [A, G.Pe hi]; congr 1; ext y; /-> y : ℝ  ⊢ (1 + G.k i) / 8 * ((G.l (i + 1) - G.l i) * d (G.l i + (G.l (i + 1) - G.l i) * y)) ^ 2 - (f (G.l i + (G.l (i + 1) - G.l i) * y) - e) ^ 2 = (1 + G.k i) / 8 * (G.l (i + 1) - G.l i) ^ 2 * d (G.l i + (G.l (i + 1) - G.l i) * y) ^ 2 - (f (G.l i + (G.l (i + 1) - G.l i) * y) - e) ^ 2 -/ ring)
  rw [G.sub (by fun_prop) (by fun_prop), G.mul, G.var cf] at this; /-> this : 0 ≤ (G.P i * G.A i fun x => d x ^ 2) - ((G.A i fun x => f x ^ 2) - G.A i f ^ 2 + (G.A i f - e) ^ 2) -/ linarith [sq_nonneg (G.A i f - e)]
lemma grad {α} (hi : i < G.n) (z : α = 0 ∨ 0 < G.u + G.v * G.l i) (H : ∀ y, HasDerivAt f (d y) y) (c : Continuous d) (β) :
    2 * α * (G.A i f - f (G.l i)) + 2 * β * (f (G.l (i + 1)) - G.A i f) - α ^ 2 * G.RL i - β ^ 2 * G.RR i ≤ G.M i * G.A i fun x => d x ^ 2 := by
  obtain ⟨h, w, a, b, k0, k1, E, -, -, m, e, e'⟩ := G.par hi; have cf := dcont H
  --> h w : ℝ;  a : 0 < h;  b : 0 < w;  k0 : 0 ≤ G.k i;  k1 : G.k i ≤ 1;  E : G.l (i + 1) = G.l i + h
  --> m : G.M i = h * w;  e : G.u + G.v * G.l i = w * (1 - G.k i)
  --> e' : G.u + G.v * G.l (i + 1) = w * (1 + G.k i);  cf : Continuous f
  have E' : G.l (i + 1) - G.l i = h := by linarith
  have z : α = 0 ∨ 0 < 1 - G.k i := z.imp id fun z => by nlinarith
  have p := (un_grad (α := α * h / w) k0 k1 (z.imp (by simp +contextual) sub_pos.1) (aff H (G.l i) h) (by fun_prop) (β * h / w)).trans_eq
    (show _ = G.A i fun x => 2 * (β - α) * h / w * f x + h ^ 2 * d x ^ 2 by rw [A, E']; congr 1; ext y; /-> y : ℝ  ⊢ … = 2 * (β - α) * h / w * f (G.l i + h * y) + h ^ 2 * d (G.l i + h * y) ^ 2 -/ ring)
  --> p : 2 * (β * h / w) * f (G.l i + h * 1) - 2 * (α * h / w) * f (G.l i + h * 0) - (α * h / w) ^ 2 * (2 + (1 + G.k i) / (1 - G.k i)) / 6 - (β * h / w) ^ 2 * (2 + (1 - G.k i) / (1 + G.k i)) / 6 ≤ G.A i fun x => 2 * (β - α) * h / w * f x + h ^ 2 * d x ^ 2
  rw [G.add (by fun_prop) (by fun_prop), G.mul, G.mul, mul_one, mul_zero, add_zero, ← E, ← sub_nonneg] at p
  --> p : 0 ≤ (2 * (β - α) * h / w * G.A i f + h ^ 2 * G.A i fun x => d x ^ 2) - (2 * (β * h / w) * f (G.l (i + 1)) - 2 * (α * h / w) * f (G.l i) - … - …)
  refine sub_nonneg.1 ((mul_nonneg p (div_pos b a).le).trans_eq ?_)
  --> ⊢ ((2 * (β - α) * h / w * G.A i f + h ^ 2 * G.A i fun x => d x ^ 2) - (2 * (β * h / w) * f (G.l (i + 1)) - 2 * (α * h / w) * f (G.l i) - (α * h / w) ^ 2 * (2 + (1 + G.k i) / (1 - G.k i)) / 6 - (β * h / w) ^ 2 * (2 + (1 - G.k i) / (1 + G.k i)) / 6)) * (w / h) = (G.M i * G.A i fun x => d x ^ 2) - (… - β ^ 2 * G.RR i)
  rw [m, RL, RR, resL, resR, e, e', E', show 2 * G.u + G.v * (G.l i + G.l (i + 1)) = 2 * w by linarith,
    show 3 * G.u + G.v * (2 * G.l i + G.l (i + 1)) = w * (3 - G.k i) by linarith, show 3 * G.u + G.v * (2 * G.l (i + 1) + G.l i) = w * (3 + G.k i) by linarith]
  --> ⊢ … = (h * w * G.A i fun x => d x ^ 2) - (… - α ^ 2 * (h * (w * (3 - G.k i)) / (3 * (w * (1 - G.k i)) * (2 * w))) - β ^ 2 * (h * (w * (3 + G.k i)) / (3 * (w * (1 + G.k i)) * (2 * w))))
  clear p; rcases z with rfl | z <;> field_simp <;> ring
def En (a : ℕ → ℝ) : ℝ := ∑ e ∈ range (G.n - 1), 1 / (G.RR e + G.RL (e + 1)) * (a (e + 1) - a e) ^ 2
lemma chain (H : ∀ y, HasDerivAt f (d y) y) (c : Continuous d) : G.En (G.A · f) ≤ ∑ i ∈ range G.n, G.M i * G.A i fun x => d x ^ 2 := by
  have K (N) (h : N < G.n) (β) : ∑ e ∈ range N, 1 / (G.RR e + G.RL (e + 1)) * (G.A (e + 1) f - G.A e f) ^ 2 + 2 * β * (f (G.l (N + 1)) - G.A N f) - β ^ 2 * G.RR N ≤ ∑ i ∈ range (N + 1), G.M i * G.A i fun x => d x ^ 2 := by
    induction N generalizing β with
    --> h : 0 < G.n
    --> ⊢ ∑ e ∈ range 0, … + 2 * β * (f (G.l (0 + 1)) - G.A 0 f) - β ^ 2 * G.RR 0 ≤ ∑ i ∈ range (0 + 1), G.M i * G.A i fun x => d x ^ 2
    | zero => simpa using G.grad h (.inl rfl) H c β
    | succ N ih =>
      --> ih : N < G.n → ∀ (β : ℝ), ∑ e ∈ range N, 1 / (G.RR e + G.RL (e + 1)) * (G.A (e + 1) f - G.A e f) ^ 2 + 2 * β * (f (G.l (N + 1)) - G.A N f) - β ^ 2 * G.RR N ≤ ∑ i ∈ range (N + 1), G.M i * G.A i fun x => d x ^ 2
      --> h : N + 1 < G.n
      --> ⊢ ∑ e ∈ range (N + 1), … + 2 * β * (f (G.l (N + 1 + 1)) - G.A (N + 1) f) - β ^ 2 * G.RR (N + 1) ≤ ∑ i ∈ range (N + 1 + 1), G.M i * G.A i fun x => d x ^ 2
      rw [sum_range_succ, sum_range_succ _ (N + 1)]
      --> ⊢ ∑ x ∈ range N, 1 / (G.RR x + G.RL (x + 1)) * (G.A (x + 1) f - G.A x f) ^ 2 + 1 / (G.RR N + G.RL (N + 1)) * (G.A (N + 1) f - G.A N f) ^ 2 + … - β ^ 2 * G.RR (N + 1) ≤ (∑ x ∈ range (N + 1), G.M x * G.A x fun x => d x ^ 2) + G.M (N + 1) * G.A (N + 1) fun x => d x ^ 2
      have z (R x : ℝ) : ∃ κ, 1 / R * x ^ 2 = 2 * κ * x - κ ^ 2 * R := ⟨x / R, by rcases eq_or_ne R 0 with rfl | n; simp; field_simp; /-> R x : ℝ;  n : R ≠ 0  ⊢ x ^ 2 = x ^ 2 * (2 - 1) -/ ring⟩
      obtain ⟨κ, z⟩ := z (G.RR N + G.RL (N + 1)) (G.A (N + 1) f - G.A N f)
      --> κ : ℝ
      --> z : 1 / (G.RR N + G.RL (N + 1)) * (G.A (N + 1) f - G.A N f) ^ 2 = 2 * κ * (G.A (N + 1) f - G.A N f) - κ ^ 2 * (G.RR N + G.RL (N + 1))
      rw [z]; /-> ⊢ … + (2 * κ * (G.A (N + 1) f - G.A N f) - κ ^ 2 * (G.RR N + G.RL (N + 1))) + … - β ^ 2 * G.RR (N + 1) ≤ … -/ linarith [ih (by omega) κ, G.grad (α := κ) h (.inr (G.ok N (by omega)).2.2) H c β]
  unfold En; rcases h : G.n with _ | N
  --> h : G.n = 0
  --> ⊢ ∑ e ∈ range (0 - 1), 1 / (G.RR e + G.RL (e + 1)) * ((fun x => G.A x f) (e + 1) - (fun x => G.A x f) e) ^ 2 ≤ ∑ i ∈ range 0, G.M i * G.A i fun x => d x ^ 2
  · simp
  --> N : ℕ;  h : G.n = N + 1
  --> ⊢ ∑ e ∈ range (N + 1 - 1), 1 / (G.RR e + G.RL (e + 1)) * ((fun x => G.A x f) (e + 1) - (fun x => G.A x f) e) ^ 2 ≤ ∑ i ∈ range (N + 1), G.M i * G.A i fun x => d x ^ 2
  · simpa using K N (by omega) 0
lemma int (hi : i < G.n) (f) : G.M i * G.A i f = ∫ x in G.l i..G.l (i + 1), (G.u + G.v * x) * f x := by
  obtain ⟨h, w, a, b, k0, k1, E, v, u, m, -⟩ := G.par hi
  --> h w : ℝ;  a : 0 < h;  b : 0 < w;  k0 : 0 ≤ G.k i;  k1 : G.k i ≤ 1;  E : G.l (i + 1) = G.l i + h
  --> v : G.v = 2 * G.k i * w / h;  u : G.u = w * (1 - G.k i) - 2 * G.k i * w / h * G.l i
  --> m : G.M i = h * w
  have := intervalIntegral.smul_integral_comp_add_mul (a := 0) (b := 1) (fun x => (G.u + G.v * x) * f x) h (G.l i)
  --> this : h • ∫ (x : ℝ) in 0..1, (G.u + G.v * (G.l i + h * x)) * f (G.l i + h * x) = ∫ (x : ℝ) in G.l i + h * 0..G.l i + h * 1, (G.u + G.v * x) * f x
  rw [mul_zero, add_zero, mul_one, smul_eq_mul] at this
  --> this : h * … = ∫ (x : ℝ) in G.l i..G.l i + h, (G.u + G.v * x) * f x
  rw [A, Un, E, ← this, m, mul_assoc, ← intervalIntegral.integral_const_mul, u, v, add_sub_cancel_left]; congr 2; ext y; generalize f _ = z; field_simp; /-> y z : ℝ  ⊢ (1 - G.k i + G.k i * 2 * y) * z * h = z * ((1 - G.k i) * h - G.k i * 2 * G.l i + G.k i * 2 * (G.l i + y * h)) -/ ring
lemma tot (c : Continuous f) : ∑ i ∈ range G.n, G.M i * G.A i f = ∫ x in G.l 0..G.l G.n, (G.u + G.v * x) * f x :=
  (sumc fun _ h => G.int h f).trans (intervalIntegral.sum_integral_adjacent_intervals fun _ _ => Continuous.intervalIntegrable (by fun_prop) _ _)
end Gd
section
variable (G H : Gd) {i j : ℕ} {f g d e : ℝ × ℝ → ℝ}
def A2 (i j : ℕ) (f : ℝ × ℝ → ℝ) : ℝ := G.A i fun r => H.A j fun t => f (r, t)
lemma A2_add (c : Continuous f) (e : Continuous g) : A2 G H i j (fun x => f x + g x) = A2 G H i j f + A2 G H i j g := by
  unfold A2; rw [← G.add (by fun_prop) (by fun_prop)]; congr 1; ext r; /-> r : ℝ  ⊢ (H.A j fun t => (fun x => f x + g x) (r, t)) = (H.A j fun t => f (r, t)) + H.A j fun t => g (r, t) -/ exact H.add (by fun_prop) (by fun_prop)
lemma A2_mul (c : ℝ) : A2 G H i j (fun x => c * f x) = c * A2 G H i j f := by simp only [A2, Gd.mul]
lemma A2_sum {f : ℕ → ℝ × ℝ → ℝ} (c : ∀ i, Continuous (f i)) (s : Finset ℕ) : A2 G H i j (fun x => ∑ k ∈ s, f k x) = ∑ k ∈ s, A2 G H i j (f k) := by
  unfold A2; rw [← G.sum (by fun_prop)]; congr 1; ext r; /-> r : ℝ  ⊢ (H.A j fun t => (fun x => ∑ k ∈ s, f k x) (r, t)) = ∑ j_1 ∈ s, H.A j fun t => f j_1 (r, t) -/ exact H.sum (by fun_prop) _
lemma A2_mono (hi : i < G.n) (hj : j < H.n) (c : Continuous f) (e : Continuous g) (l : ∀ x, G.l i < x.1 → x.1 < G.l (i + 1) → H.l j < x.2 → x.2 < H.l (j + 1) → f x ≤ g x) : A2 G H i j f ≤ A2 G H i j g :=
  G.mono hi (by fun_prop) (by fun_prop) fun r a b => H.mono hj (by fun_prop) (by fun_prop) fun t => l (r, t) a b
lemma A2_j (hi : i < G.n) (hj : j < H.n) (c : Continuous f) : G.A i (fun r => H.A j (fun t => f (r, t)) ^ 2) ≤ A2 G H i j fun x => f x ^ 2 :=
  G.mono hi (by fun_prop) (by fun_prop) fun r _ _ => H.jen hj (by fun_prop)
lemma A2_jen (hi : i < G.n) (hj : j < H.n) (c : Continuous f) : A2 G H i j f ^ 2 ≤ A2 G H i j fun x => f x ^ 2 := (G.jen hi (by fun_prop)).trans (A2_j G H hi hj c)
lemma A2_poi (hi : i < G.n) (hj : j < H.n) (c : Continuous f) (cd : Continuous d) (ce : Continuous e) (hd : ∀ r t, HasDerivAt (fun r => f (r, t)) (d (r, t)) r) (he : ∀ r t, HasDerivAt (fun t => f (r, t)) (e (r, t)) t) :
    A2 G H i j (fun x => f x ^ 2) ≤ A2 G H i j f ^ 2 + G.P i * A2 G H i j (fun x => d x ^ 2) + H.P j * A2 G H i j fun x => e x ^ 2 := by
  have a := G.mono hi (by fun_prop) (by fun_prop) fun r _ _ => H.poi hj (he r) (by fun_prop)
  --> a : (G.A i fun r => H.A j fun x => f (r, x) ^ 2) ≤ G.A i fun r => (H.A j fun t => f (r, t)) ^ 2 + H.P j * H.A j fun x => e (r, x) ^ 2
  rw [G.add (by fun_prop) (by fun_prop), G.mul] at a
  --> a : … ≤ (G.A i fun r => (H.A j fun t => f (r, t)) ^ 2) + H.P j * G.A i fun r => H.A j fun x => e (r, x) ^ 2
  have b := G.poi hi (H.der (f := fun r t => f (r, t)) (d := fun r t => d (r, t)) c cd hd j) (by fun_prop)
  --> b : (G.A i fun x => (H.A j fun t => f (x, t)) ^ 2) ≤ (G.A i fun x => H.A j fun t => f (x, t)) ^ 2 + G.P i * G.A i fun x => (H.A j fun t => d (x, t)) ^ 2
  have := mul_le_mul_of_nonneg_left (A2_j G H hi hj cd) (G.P0 hi)
  --> this : (G.P i * G.A i fun r => (H.A j fun t => d (r, t)) ^ 2) ≤ G.P i * A2 G H i j fun x => d x ^ 2
  unfold A2 at *; /-> this : … ≤ G.P i * G.A i fun r => H.A j fun t => (fun x => d x ^ 2) (r, t)  ⊢ (G.A i fun r => H.A j fun t => (fun x => f x ^ 2) (r, t)) ≤ ((G.A i fun r => H.A j fun t => f (r, t)) ^ 2 + G.P i * G.A i fun r => H.A j fun t => (fun x => d x ^ 2) (r, t)) + H.P j * G.A i fun r => H.A j fun t => (fun x => e x ^ 2) (r, t) -/ linarith
lemma A2_chain (c : Continuous f) (cd : Continuous d) (hd : ∀ r t, HasDerivAt (fun r => f (r, t)) (d (r, t)) r) :
    ∑ j ∈ range H.n, H.M j * G.En (A2 G H · j f) ≤ ∑ j ∈ range H.n, ∑ i ∈ range G.n, G.M i * H.M j * A2 G H i j fun x => d x ^ 2 := sum_le_sum fun j hj => by
  --> ⊢ (H.M j * G.En fun x => A2 G H x j f) ≤ ∑ i ∈ range G.n, G.M i * H.M j * A2 G H i j fun x => d x ^ 2
  rw [mem_range] at hj; simp only [mul_comm _ (H.M j), mul_assoc, ← mul_sum]
  --> hj : j < H.n
  --> ⊢ (H.M j * G.En fun x => A2 G H x j f) ≤ H.M j * ∑ i ∈ range G.n, G.M i * A2 G H i j fun x => d x ^ 2
  refine mul_le_mul_of_nonneg_left ((G.chain (H.der (f := fun r t => f (r, t)) (d := fun r t => d (r, t)) c cd hd j) (by fun_prop)).trans (sum_le_sum fun i hi => ?_)) (H.M0 hj).le
  --> i : ℕ;  hi : i ∈ range G.n
  --> ⊢ (G.M i * G.A i fun x => (H.A j fun t => d (x, t)) ^ 2) ≤ G.M i * A2 G H i j fun x => d x ^ 2
  rw [mem_range] at hi; /-> hi : i < G.n -/ exact mul_le_mul_of_nonneg_left (A2_j G H hi hj cd) (G.M0 hi).le
lemma A2_chain' (c : Continuous f) (cd : Continuous d) (hd : ∀ r t, HasDerivAt (fun t => f (r, t)) (d (r, t)) t) :
    ∑ i ∈ range G.n, G.M i * H.En (A2 G H i · f) ≤ ∑ i ∈ range G.n, ∑ j ∈ range H.n, G.M i * H.M j * A2 G H i j fun x => d x ^ 2 := by
  have s {f} (c : Continuous f) (i j) : A2 G H i j f = A2 H G j i fun x => f (x.2, x.1) := G.swap H (f := fun r t => f (r, t)) c i j
  simp only [s c, s (f := fun x => d x ^ 2) (by fun_prop), mul_comm (G.M _) (H.M _)]
  --> ⊢ (∑ x ∈ range G.n, G.M x * H.En fun x_1 => A2 H G x_1 x fun x => f (x.2, x.1)) ≤ ∑ x ∈ range G.n, ∑ x_1 ∈ range H.n, H.M x_1 * G.M x * A2 H G x_1 x fun x => d (x.2, x.1) ^ 2
  exact A2_chain H G (d := fun x => d (x.2, x.1)) (by fun_prop) (by fun_prop) fun r t => hd t r
end
end
end Numerics
namespace Numerics
open MeasureTheory Finset Real
noncomputable section
def An (g : ℝ → ℝ) : ℝ := ∫ t in -π..π, g t
lemma ppi : -π < π := by linarith [pi_pos]
section
variable {f g d : ℝ → ℝ}
@[fun_prop] lemma An_cont {X : Type*} [TopologicalSpace X] {f : X → ℝ → ℝ} (h : Continuous fun p : X × ℝ => f p.1 p.2) : Continuous fun x => An (f x) := ii_cont h _ _
lemma An_add (c : Continuous f) (d : Continuous g) : An (fun x => f x + g x) = An f + An g := ii_add c d _ _
lemma An_mul (c : ℝ) : An (fun x => c * f x) = c * An f := intervalIntegral.integral_const_mul ..
lemma An_sum {f : ℕ → ℝ → ℝ} (c : ∀ i, Continuous (f i)) (s : Finset ℕ) : An (fun x => ∑ i ∈ s, f i x) = ∑ i ∈ s, An (f i) := ii_sum c ..
lemma An_cg (h : ∀ x, f x = g x) : An f = An g := congrArg _ (funext h)
lemma An_pos (f : ℝ → ℝ) : 0 ≤ An fun x => f x ^ 2 := intervalIntegral.integral_nonneg ppi.le fun _ _ => sq_nonneg _
lemma An_ibp (h : ∀ y, HasDerivAt f (d y) y) (c : Continuous d) (p : f π = f (-π)) (n : ℤ) (a : ℝ) : An (fun t => cos (n * t + a) * d t) = n * An fun t => sin (n * t + a) * f t := by
  have := dcont h
  --> this : Continuous f
  have : An (fun t => cos (n * t + a) * d t + -n * (sin (n * t + a) * f t)) = _ := intervalIntegral.integral_eq_sub_of_hasDerivAt
    (fun t _ => ((((hasDerivAt_id' t).const_mul (n : ℝ)).add_const a).cos.fun_mul (h t)).congr_deriv (by ring)) (Continuous.intervalIntegrable (by fun_prop) _ _)
  --> this : (An fun t => cos (↑n * t + a) * d t + -↑n * (sin (↑n * t + a) * f t)) = cos (↑n * π + a) * f π - cos (↑n * -π + a) * f (-π)
  rw [An_add (by fun_prop) (by fun_prop), An_mul, p, show cos (n * π + a) = cos (n * -π + a) by simp [cos_add]] at this; /-> this : ((An fun t => cos (↑n * t + a) * d t) + -↑n * An fun t => sin (↑n * t + a) * f t) = cos (↑n * -π + a) * f (-π) - cos (↑n * -π + a) * f (-π) -/ linarith
lemma An_cos (n : ℤ) (a : ℝ) : An (fun t => cos (n * t + a)) = if n = 0 then 2 * π * cos a else 0 := by
  split_ifs with h
  --> h : n = 0  ⊢ (An fun t => cos (↑n * t + a)) = 2 * π * cos a
  · simp [An, h, two_mul]
  --> h : ¬n = 0  ⊢ (An fun t => cos (↑n * t + a)) = 0
  · rw [An, intervalIntegral.integral_comp_mul_add cos (by simpa using h)]; /-> ⊢ (↑n)⁻¹ • ∫ (x : ℝ) in ↑n * -π + a..↑n * π + a, cos x = 0 -/ simp [sin_add]
lemma An_par (c : Continuous f) : HasSum (fun n : ℤ => An (fun t => cos (n * t) * f t) ^ 2 + An (fun t => sin (n * t) * f t) ^ 2) (2 * π * An fun t => f t ^ 2) := by
  have C : Continuous fun t => (f t : ℂ) := by fun_prop
  have := (hasSum_sq_fourierCoeffOn ppi ((memLp_two_iff_integrable_sq_norm C.aestronglyMeasurable).2 (Continuous.integrableOn_Ioc (by fun_prop)))).mul_left ((2 * π) ^ 2)
  --> this : HasSum (fun i => (2 * π) ^ 2 * ‖fourierCoeffOn ppi (fun t => ↑(f t)) i‖ ^ 2) ((2 * π) ^ 2 * (π - -π)⁻¹ • ∫ (x : ℝ) in -π..π, ‖↑(f x)‖ ^ 2)
  have e (n : ℤ) : fourierCoeffOn ppi (fun t => (f t : ℂ)) n = (1 / (2 * π)) • ((An (fun t => cos (n * t) * f t) : ℂ) - An (fun t => sin (n * t) * f t) * Complex.I) := by
    rw [fourierCoeffOn_eq_integral, An, An, ← intervalIntegral.integral_ofReal, ← intervalIntegral.integral_ofReal, ← intervalIntegral.integral_mul_const,
      ← intervalIntegral.integral_sub (Continuous.intervalIntegrable (by fun_prop) _ _) (Continuous.intervalIntegrable (by fun_prop) _ _)]
    --> ⊢ (1 / (π - -π)) • ∫ (x : ℝ) in -π..π, (fourier (-n)) ↑x • ↑(f x) = (1 / (2 * π)) • ∫ (x : ℝ) in -π..π, ↑(cos (↑n * x) * f x) - ↑(sin (↑n * x) * f x) * Complex.I
    congr 1; ring; congr 1; ext t
    --> t : ℝ  ⊢ (fourier (-n)) ↑t • ↑(f t) = ↑(cos (↑n * t) * f t) - ↑(sin (↑n * t) * f t) * Complex.I
    rw [fourier_coe_apply, show 2 * π * Complex.I * (-n : ℤ) * t / (π - -π : ℝ) = -(n * t) * Complex.I by rw [show π - -π = 2 * π by ring]; push_cast; field_simp, Complex.exp_mul_I]; simp; /-> ⊢ (Complex.cos (↑n * ↑t) + -(Complex.sin (↑n * ↑t) * Complex.I)) * ↑(f t) = Complex.cos (↑n * ↑t) * ↑(f t) - Complex.sin (↑n * ↑t) * ↑(f t) * Complex.I -/ ring
  have k : (2 * π) ^ 2 * ((π - -π)⁻¹ • ∫ x in -π..π, ‖(f x : ℂ)‖ ^ 2) = 2 * π * An fun t => f t ^ 2 := by rw [show π - -π = 2 * π by ring]; simp [An]; /-> ⊢ (2 * π) ^ 2 * (π⁻¹ * 2⁻¹ * ∫ (x : ℝ) in -π..π, f x ^ 2) = 2 * π * ∫ (t : ℝ) in -π..π, f t ^ 2 -/ field_simp
  rw [k] at this; refine this.congr_fun fun n => ?_
  --> this : HasSum (fun i => (2 * π) ^ 2 * ‖fourierCoeffOn ppi (fun t => ↑(f t)) i‖ ^ 2) (2 * π * An fun t => f t ^ 2)
  --> n : ℤ  ⊢ … = (2 * π) ^ 2 * ‖fourierCoeffOn ppi (fun t => ↑(f t)) n‖ ^ 2
  rw [e, norm_smul, mul_pow ‖_‖, Complex.sq_norm, norm_eq_abs, sq_abs]; simp [Complex.normSq_apply]; /-> ⊢ … = (2 * π) ^ 2 * ((π⁻¹ * 2⁻¹) ^ 2 * (((An fun t => cos (↑n * t) * f t) * An fun t => cos (↑n * t) * f t) + (An fun t => sin (↑n * t) * f t) * An fun t => sin (↑n * t) * f t)) -/ field_simp
def md (s : ℕ) : ℕ := (s + 1) / 2
def es (s : ℕ) (t : ℝ) : ℝ := (√(π * (1 + dl (md s) 0)))⁻¹ * cos (md s * t - sp s * (π / 2))
@[fun_prop] lemma es_cont (s) : Continuous (es s) := by unfold es; /-> ⊢ Continuous fun t => (√(π * (1 + dl (md s) 0)))⁻¹ * cos (↑(md s) * t - ↑(sp s) * (π / 2)) -/ fun_prop
lemma dlp (s) : 0 < π * (1 + dl s 0) := by rw [dl_eq]; /-> ⊢ 0 < π * (1 + if s = 0 then 1 else 0) -/ positivity
def fo (s : ℕ) (g : ℝ → ℝ) : ℝ := An fun t => es s t * g t
lemma es_orth (s t) : fo s (es t) = if s = t then 1 else 0 := by
  rw [fo, An_cg (g := fun x => (√(π * (1 + dl (md s) 0)) * √(π * (1 + dl (md t) 0)))⁻¹ / 2 * (cos ((md s - md t : ℤ) * x + (sp t - sp s) * (π / 2)) + cos ((md s + md t : ℤ) * x + -(sp t + sp s) * (π / 2)))),
    An_mul, An_add (by fun_prop) (by fun_prop), An_cos, An_cos]
  --> ⊢ (√(π * (1 + dl (md s) 0)) * √(π * (1 + dl (md t) 0)))⁻¹ / 2 * ((if ↑(md s) - ↑(md t) = 0 then 2 * π * cos ((↑(sp t) - ↑(sp s)) * (π / 2)) else 0) + if ↑(md s) + ↑(md t) = 0 then 2 * π * cos (-(↑(sp t) + ↑(sp s)) * (π / 2)) else 0) = if s = t then 1 else 0
  · by_cases h : s = t
    --> h : s = t
    · subst h; rw [mul_self_sqrt (dlp _).le]
      --> ⊢ (π * (1 + dl (md s) 0))⁻¹ / 2 * ((if ↑(md s) - ↑(md s) = 0 then 2 * π * cos ((↑(sp s) - ↑(sp s)) * (π / 2)) else 0) + if ↑(md s) + ↑(md s) = 0 then 2 * π * cos (-(↑(sp s) + ↑(sp s)) * (π / 2)) else 0) = if s = s then 1 else 0
      by_cases z : s = 0
      --> z : s = 0
      · simp [z, md, sp, dl_eq]; /-> ⊢ (1 + 1)⁻¹ * π⁻¹ / 2 * (2 * π + 2 * π) = 1 -/ field_simp
      --> z : ¬s = 0
      · simp [dl_eq, show md s ≠ 0 by unfold md; omega]; /-> ⊢ π⁻¹ / 2 * (2 * π) = 1 -/ field_simp
    --> h : ¬s = t
    · rw [if_neg h, if_neg (show (md s + md t : ℤ) ≠ 0 by unfold md; omega)]; split_ifs with k
      --> k : ↑(md s) - ↑(md t) = 0
      --> ⊢ (√(π * (1 + dl (md s) 0)) * √(π * (1 + dl (md t) 0)))⁻¹ / 2 * (2 * π * cos ((↑(sp t) - ↑(sp s)) * (π / 2)) + 0) = 0
      · rcases show sp s = 0 ∧ sp t = 1 ∨ sp s = 1 ∧ sp t = 0 by unfold sp md at *; omega with a | a <;> simp [a]
      --> k : ¬↑(md s) - ↑(md t) = 0
      --> ⊢ (√(π * (1 + dl (md s) 0)) * √(π * (1 + dl (md t) 0)))⁻¹ / 2 * (0 + 0) = 0
      · simp
  --> ⊢ ∀ (x : ℝ), es s x * es t x = (√(π * (1 + dl (md s) 0)) * √(π * (1 + dl (md t) 0)))⁻¹ / 2 * (cos (↑(↑(md s) - ↑(md t)) * x + (↑(sp t) - ↑(sp s)) * (π / 2)) + cos (↑(↑(md s) + ↑(md t)) * x + -(↑(sp t) + ↑(sp s)) * (π / 2)))
  · intro x
    --> x : ℝ
    rw [show (md s - md t : ℤ) * x + (sp t - sp s) * (π / 2) = (md s * x - sp s * (π / 2)) - (md t * x - sp t * (π / 2)) by push_cast; /-> ⊢ (↑(md s) - ↑(md t)) * x + (↑(sp t) - ↑(sp s)) * (π / 2) = … -/ ring,
      show (md s + md t : ℤ) * x + -(sp t + sp s) * (π / 2) = (md s * x - sp s * (π / 2)) + (md t * x - sp t * (π / 2)) by push_cast; ring, ← two_mul_cos_mul_cos, es, es]; /-> ⊢ (√(π * (1 + dl (md s) 0)))⁻¹ * cos (↑(md s) * x - ↑(sp s) * (π / 2)) * ((√(π * (1 + dl (md t) 0)))⁻¹ * cos (↑(md t) * x - ↑(sp t) * (π / 2))) = … * (2 * cos (↑(md s) * x - ↑(sp s) * (π / 2)) * cos (↑(md t) * x - ↑(sp t) * (π / 2))) -/ ring
def rm (g : ℝ → ℝ) : ℝ := An (fun t => g t ^ 2) - ∑ s ∈ range 13, fo s g ^ 2
lemma An_sh (c : Continuous f) (d : Continuous g) (a : ℕ → ℝ) : An (fun t => f t * (g t + ∑ s ∈ range 13, a s * es s t)) = An (fun t => f t * g t) + ∑ s ∈ range 13, a s * fo s f := by
  simp only [mul_add, mul_sum, fo, ← An_mul]; rw [An_add (by fun_prop) (by fun_prop), An_sum (by fun_prop)]; /-> ⊢ ((An fun t => f t * g t) + ∑ i ∈ range 13, An fun t => f t * (a i * es i t)) = (An fun t => f t * g t) + ∑ s ∈ range 13, An fun x => a s * (es s x * f x) -/ exact congrArg _ (sumc fun _ _ => An_cg fun _ => by ring)
lemma fo_sh (c : Continuous g) (a : ℕ → ℝ) {s} (h : s < 13) : fo s (fun t => g t + ∑ s ∈ range 13, a s * es s t) = fo s g + a s := by
  rw [fo, An_sh (es_cont s) c, ← fo]; /-> ⊢ fo s g + ∑ s_1 ∈ range 13, a s_1 * fo s_1 (es s) = fo s g + a s -/ simp [es_orth, h]
lemma rm_sh (c : Continuous g) (a : ℕ → ℝ) : rm (fun t => g t + ∑ s ∈ range 13, a s * es s t) = rm g := by
  simp only [rm, sq]; rw [An_sh (by fun_prop) c, An_cg fun _ => mul_comm _ _, An_sh c c, sub_eq_sub_iff_add_eq_add]
  --> ⊢ ((An fun t => g t * g t) + ∑ s ∈ range 13, a s * fo s g + ∑ s ∈ range 13, a s * fo s …) + ∑ x ∈ range 13, fo x g * fo x g = (An fun t => g t * g t) + ∑ x ∈ range 13, (fo x fun t => g t + ∑ s ∈ range 13, a s * es s t) * fo x fun t => g t + ∑ s ∈ range 13, a s * es s t
  simp only [add_assoc, ← sum_add_distrib]; /-> ⊢ (An fun t => g t * g t) + ∑ x ∈ range 13, (a x * fo x g + ((a x * …) + fo x g * fo x g)) = (An fun t => g t * g t) + ∑ x ∈ range 13, (fo x fun t => g t + ∑ s ∈ range 13, a s * es s t) * fo x fun t => g t + ∑ s ∈ range 13, a s * es s t -/ exact congrArg _ (sumc fun s h => by rw [fo_sh c a h]; /-> s : ℕ;  h : s < 13  ⊢ a s * fo s g + (a s * (fo s g + a s) + fo s g * fo s g) = (fo s g + a s) * (fo s g + a s) -/ ring)
lemma rm_pos (c : Continuous g) : 0 ≤ rm g := by
  rw [← rm_sh c fun s => -fo s g, rm, sum_eq_zero (f := fun s => fo s _ ^ 2) fun s h => by rw [fo_sh c _ (mem_range.1 h)]; simp, sub_zero]; /-> ⊢ 0 ≤ An fun t => (g t + ∑ s ∈ range 13, -fo s g * es s t) ^ 2 -/ exact An_pos _
lemma wirt (h : ∀ y, HasDerivAt f (d y) y) (c : Continuous d) (p : f π = f (-π)) : 49 * rm f + ∑ s ∈ range 13, (md s * fo s f) ^ 2 ≤ An fun t => d t ^ 2 := by
  have a (n) := An_ibp h c p n 0; have b (n) := An_ibp h c p n (-(π / 2))
  --> a : ∀ (n : ℤ), (An fun t => cos (↑n * t + 0) * d t) = ↑n * An fun t => sin (↑n * t + 0) * f t
  --> b : ∀ (n : ℤ), (An fun t => cos (↑n * t + -(π / 2)) * d t) = ↑n * An fun t => sin (↑n * t + -(π / 2)) * f t
  simp only [add_zero, ← sub_eq_add_neg, cos_sub_pi_div_two, sin_sub_pi_div_two, ← neg_one_mul (cos _), mul_assoc, An_mul] at a b
  --> a : ∀ (n : ℤ), (An fun t => cos (↑n * t) * d t) = ↑n * An fun t => sin (↑n * t) * f t
  --> b : ∀ (n : ℤ), (An fun t => sin (↑n * t) * d t) = ↑n * (-1 * An fun x => cos (↑n * x) * f x)
  have H := ((An_par c).sub ((An_par (dcont h)).mul_left 49)).congr_fun (g := fun n : ℤ => ((n : ℝ) ^ 2 - 49) * (An (fun t => cos (n * t) * f t) ^ 2 + An (fun t => sin (n * t) * f t) ^ 2)) fun n => by rw [a, b]; /-> n : ℤ  ⊢ (↑n ^ 2 - 49) * ((An fun t => cos (↑n * t) * f t) ^ 2 + (An fun t => sin (↑n * t) * f t) ^ 2) = (↑n * An fun t => sin (↑n * t) * f t) ^ 2 + (↑n * (-1 * An fun x => cos (↑n * x) * f x)) ^ 2 - 49 * ((An fun t => cos (↑n * t) * f t) ^ 2 + (An fun t => sin (↑n * t) * f t) ^ 2) -/ ring
  --> H : HasSum (fun n => (↑n ^ 2 - 49) * ((An fun t => cos (↑n * t) * f t) ^ 2 + (An fun t => sin (↑n * t) * f t) ^ 2)) ((2 * π * An fun t => d t ^ 2) - 49 * (2 * π * An fun t => f t ^ 2))
  have K := sum_le_hasSum (range 7) (fun n hn => by
    --> n : ℕ;  hn : n ∉ range 7
    --> ⊢ 0 ≤ (↑↑n ^ 2 - 49) * ((An fun t => cos (↑↑n * t) * f t) ^ 2 + (An fun t => sin (↑↑n * t) * f t) ^ 2) + (↑(-↑n) ^ 2 - 49) * ((An fun t => cos (↑(-↑n) * t) * f t) ^ 2 + (An fun t => sin (↑(-↑n) * t) * f t) ^ 2)
    have : (7 : ℝ) ≤ n := by simpa using hn
    have : 0 ≤ (n : ℝ) ^ 2 - 49 := by nlinarith
    push_cast; rw [neg_sq]; positivity) H.nat_add_neg
  --> K : ∑ i ∈ range 7, ((↑↑i ^ 2 - 49) * ((An fun t => cos (↑↑i * t) * f t) ^ 2 + (An fun t => sin (↑↑i * t) * f t) ^ 2) + (↑(-↑i) ^ 2 - 49) * ((An fun t => cos (↑(-↑i) * t) * f t) ^ 2 + (An fun t => sin (↑(-↑i) * t) * f t) ^ 2)) ≤ (2 * π * An fun t => d t ^ 2) - 49 * (2 * π * An fun t => f t ^ 2) + (↑0 ^ 2 - 49) * ((An fun t => cos (↑0 * t) * f t) ^ 2 + (An fun t => sin (↑0 * t) * f t) ^ 2)
  have n (g : ℝ → ℝ) : An (fun t => -g t) = -An g := intervalIntegral.integral_neg
  have z : An (fun _ => 0) = 0 := by simp [An]
  --> z : (An fun x => 0) = 0
  have e (s) : fo s f ^ 2 = π⁻¹ * (An (fun t => cos (md s * t - sp s * (π / 2)) * f t) ^ 2 / (1 + dl (md s) 0)) := by
    simp only [fo, es, mul_assoc, An_mul]; rw [mul_pow, inv_pow, sq_sqrt (dlp _).le, mul_inv]; /-> ⊢ π⁻¹ * (1 + dl (md s) 0)⁻¹ * (An fun x => cos (↑(md s) * x - ↑(sp s) * (π / 2)) * f x) ^ 2 = … -/ ring
  rw [show ∀ x y : ℝ, 2 * π * x - 49 * (2 * π * y) = π * (2 * x - 98 * y) from fun _ _ => by ring, ← sub_le_iff_le_add, ← inv_mul_le_iff₀ pi_pos] at K
  --> K : π⁻¹ * (… - …) ≤ (2 * An fun t => d t ^ 2) - 98 * An fun t => f t ^ 2
  simp only [rm, mul_pow, e]; clear H a b e
  --> ⊢ 49 * ((An fun t => f t ^ 2) - ∑ x ∈ range 13, π⁻¹ * ((An fun t => cos (↑(md x) * t - ↑(sp x) * (π / 2)) * f t) ^ 2 / (1 + dl (md x) 0))) + ∑ x ∈ range 13, ↑(md x) ^ 2 * (π⁻¹ * ((An fun t => cos (↑(md x) * t - ↑(sp x) * (π / 2)) * f t) ^ 2 / (1 + dl (md x) 0))) ≤ An fun t => d t ^ 2
  norm_num [sum_range_succ, md, sp, dl_eq, n, z, cos_sub_pi_div_two] at K ⊢; linarith
end
def cv3 (o : Space) (a b c : ℝ) : Space := o + (a • EuclideanSpace.single 0 1 + b • EuclideanSpace.single 1 1 + c • EuclideanSpace.single 2 1)
@[fun_prop] lemma cv3_cont {X : Type*} [TopologicalSpace X] {a b c : X → ℝ} (o) (ha : Continuous a) (hb : Continuous b) (hc : Continuous c) : Continuous fun x => cv3 o (a x) (b x) (c x) := by unfold cv3; /-> ⊢ Continuous fun x => o + (a x • EuclideanSpace.single 0 1 + b x • EuclideanSpace.single 1 1 + c x • EuclideanSpace.single 2 1) -/ fun_prop
lemma cv3_d (f : S) (o) {a b c : ℝ → ℝ} {a' b' c' y} (ha : HasDerivAt a a' y) (hb : HasDerivAt b b' y) (hc : HasDerivAt c c' y) :
    HasDerivAt (fun y => f (cv3 o (a y) (b y) (c y))) (a' * D 0 f (cv3 o (a y) (b y) (c y)) + b' * D 1 f (cv3 o (a y) (b y) (c y)) + c' * D 2 f (cv3 o (a y) (b y) (c y))) y := by
  have : HasDerivAt (fun y => cv3 o (a y) (b y) (c y)) _ y := (((ha.smul_const (EuclideanSpace.single 0 1 : Space)).fun_add (hb.smul_const _)).fun_add (hc.smul_const _)).const_add o
  --> this : HasDerivAt (fun y => cv3 o (a y) (b y) (c y)) (a' • EuclideanSpace.single 0 1 + b' • EuclideanSpace.single 1 1 + c' • EuclideanSpace.single 2 1) y
  exact ((f.sm.df _).hasFDerivAt.comp_hasDerivAt y this).congr_deriv (by simp [D_v, pd])
def cy (o : Space) (p : ℝ × ℝ) (t : ℝ) : Space := cv3 o (p.1 * cos t) (p.1 * sin t) p.2
@[fun_prop] lemma cy_cont {X : Type*} [TopologicalSpace X] {a : X → ℝ × ℝ} {b : X → ℝ} (o) (ha : Continuous a) (hb : Continuous b) : Continuous fun x => cy o (a x) (b x) := by unfold cy; /-> ⊢ Continuous fun x => cv3 o ((a x).1 * cos (b x)) ((a x).1 * sin (b x)) (a x).2 -/ fun_prop
def Cyl (o : Space) (F : Space → ℝ) (p : ℝ × ℝ) : ℝ := An fun t => F (cy o p t)
lemma Cyl_cont (o) {F} (c : Continuous F) : Continuous (Cyl o F) := by unfold Cyl; /-> ⊢ Continuous fun p => An fun t => F (cy o p t) -/ fun_prop
lemma cv3_mp (o) : MeasurePreserving fun p : (ℝ × ℝ) × ℝ => cv3 o p.1.1 p.1.2 p.2 := by
  have := (measurePreserving_add_left volume o).comp <| (PiLp.volume_preserving_toLp (Fin 3)).comp <| (volume_preserving_piFinSuccAbove (fun _ : Fin 3 => ℝ) 2).symm.comp <|
    ((MeasurePreserving.id (volume : Measure ℝ)).prod (volume_preserving_finTwoArrow ℝ).symm).comp Measure.measurePreserving_swap
  --> this : MeasurePreserving ((fun x => o + x) ∘ WithLp.toLp 2 ∘ ⇑(MeasurableEquiv.piFinSuccAbove (fun x => ℝ) 2).symm ∘ Prod.map id ⇑MeasurableEquiv.finTwoArrow.symm ∘ Prod.swap) (volume.prod volume) volume
  refine this.congr (by apply Continuous.measurable; fun_prop) (.of_forall fun p => congrArg (o + ·) ?_)
  --> p : (ℝ × ℝ) × ℝ
  --> ⊢ (WithLp.toLp 2 ∘ ⇑(MeasurableEquiv.piFinSuccAbove (fun x => ℝ) 2).symm ∘ Prod.map id ⇑MeasurableEquiv.finTwoArrow.symm ∘ Prod.swap) p = p.1.1 • EuclideanSpace.single 0 1 + p.1.2 • EuclideanSpace.single 1 1 + p.2 • EuclideanSpace.single 2 1
  ext i; /-> i : Fin 3  ⊢ (… p).ofLp i = (… + p.2 • EuclideanSpace.single 2 1).ofLp i -/ fin_cases i <;> simp <;> rfl
lemma cyl_le (o) {F : Space → ℝ} {I R a b : ℝ} (c : Continuous F) (h : HI F I) (R0 : 0 ≤ R) (ab : a ≤ b) (p : ∀ x y z, ¬(x ^ 2 + y ^ 2 ≤ R ^ 2 ∧ a < z ∧ z ≤ b) → 0 ≤ F (cv3 o x y z)) :
    ∫ r in 0..R, r * ∫ z in a..b, Cyl o F (r, z) ≤ I := by
  have m := cv3_mp o; have i := m.integrable_comp_of_integrable h.1
  --> m : MeasurePreserving (fun p => cv3 o p.1.1 p.1.2 p.2) volume volume
  --> i : Integrable (F ∘ fun p => cv3 o p.1.1 p.1.2 p.2) volume
  have md : MeasurableSet {p : ℝ × ℝ | p.1 ^ 2 + p.2 ^ 2 ≤ R ^ 2} := measurableSet_le (by fun_prop) (by fun_prop)
  have ms := md.prod (measurableSet_Ioc (a := a) (b := b))
  --> ms : MeasurableSet ({p | p.1 ^ 2 + p.2 ^ 2 ≤ R ^ 2} ×ˢ Set.Ioc a b)
  rw [← h.2, ← m.map_eq, integral_map m.aemeasurable c.aestronglyMeasurable]
  --> ⊢ … ≤ ∫ (x : (ℝ × ℝ) × ℝ), F (cv3 o x.1.1 x.1.2 x.2) ∂volume
  refine le_trans (le_add_of_le_of_nonneg (le_of_eq ?_) (setIntegral_nonneg ms.compl fun x k => p _ _ _ k)) (integral_add_compl ms i).le
  --> ⊢ … = ∫ (x : (ℝ × ℝ) × ℝ) in {p | p.1 ^ 2 + p.2 ^ 2 ≤ R ^ 2} ×ˢ Set.Ioc a b, (F ∘ fun p => cv3 o p.1.1 p.1.2 p.2) x ∂volume
  rw [Measure.volume_eq_prod, setIntegral_prod _ i.integrableOn, ← integral_indicator md, ← integral_comp_polarCoord_symm]
  --> ⊢ … = ∫ (p : ℝ × ℝ) in polarCoord.target, p.1 • {p | p.1 ^ 2 + p.2 ^ 2 ≤ R ^ 2}.indicator (fun x => ∫ (y : ℝ) in Set.Ioc a b, … (x, y)) (↑polarCoord.symm p)
  simp only [← intervalIntegral.integral_of_le ab]
  --> ⊢ … = ∫ (p : ℝ × ℝ) in polarCoord.target, p.1 • … (fun x => ∫ (y : ℝ) in a..b, …) (↑polarCoord.symm p)
  rw [setIntegral_eq_of_subset_of_forall_diff_eq_zero (s := Set.Ioc 0 R ×ˢ Set.Ioo (-π) π) polarCoord.open_target.measurableSet (fun x k => ⟨k.1.1, k.2⟩),
    setIntegral_congr_fun (g := fun p : ℝ × ℝ => p.1 * ∫ z in a..b, F (cy o (p.1, z) p.2)) (measurableSet_Ioc.prod measurableSet_Ioo), Measure.volume_eq_prod,
    setIntegral_prod _ ((box_int (by fun_prop) 0 R (-π) π).mono_set (Set.prod_mono le_rfl Set.Ioo_subset_Ioc_self)), intervalIntegral.integral_of_le R0]
  --> ⊢ ∫ (x : ℝ) in Set.Ioc 0 R, x * ∫ (z : ℝ) in a..b, Cyl o F (x, z) ∂volume = ∫ (x : ℝ) in Set.Ioc 0 R, ∫ (y : ℝ) in Set.Ioo (-π) π, (x, y).1 * ∫ (z : ℝ) in a..b, F (cy o ((x, y).1, z) (x, y).2)
  · congr 1; ext r; dsimp only; rw [integral_const_mul, ← integral_Ioc_eq_integral_Ioo, ← intervalIntegral.integral_of_le ppi.le]; /-> r : ℝ  ⊢ r * ∫ (z : ℝ) in a..b, Cyl o F (r, z) = r * ∫ (x : ℝ) in -π..π, ∫ (z : ℝ) in a..b, F (cy o (r, z) x) -/ exact congrArg _ (ii_swap (by fun_prop) ab ppi.le)
  --> ⊢ Set.EqOn (fun x => x.1 • … … (↑polarCoord.symm x)) (fun p => p.1 * ∫ (z : ℝ) in a..b, F (cy o (p.1, z) p.2)) (Set.Ioc 0 R ×ˢ Set.Ioo (-π) π)
  · intro x k; dsimp only; rw [Set.indicator_of_mem]; /-> x : ℝ × ℝ;  k : x ∈ Set.Ioc 0 R ×ˢ Set.Ioo (-π) π  ⊢ x.1 • ∫ (y : ℝ) in a..b, … (↑polarCoord.symm x, y) = x.1 * ∫ (z : ℝ) in a..b, F (cy o (x.1, z) x.2) -/ rfl
    --> x : ℝ × ℝ;  k : x ∈ Set.Ioc 0 R ×ˢ Set.Ioo (-π) π
    --> ⊢ ↑polarCoord.symm x ∈ {p | p.1 ^ 2 + p.2 ^ 2 ≤ R ^ 2}
    simp [mul_pow, ← mul_add]; /-> ⊢ x.1 ^ 2 ≤ R ^ 2 -/ exact pow_le_pow_left₀ k.1.1.le k.1.2 2
  --> ⊢ ∀ x ∈ polarCoord.target \ Set.Ioc 0 R ×ˢ Set.Ioo (-π) π, x.1 • … … (↑polarCoord.symm x) = 0
  · intro x k; rw [Set.indicator_of_notMem, smul_zero]
    --> x : ℝ × ℝ;  k : x ∈ polarCoord.target \ Set.Ioc 0 R ×ˢ Set.Ioo (-π) π
    --> ⊢ ↑polarCoord.symm x ∉ {p | p.1 ^ 2 + p.2 ^ 2 ≤ R ^ 2}
    simp [mul_pow, ← mul_add]; /-> ⊢ R ^ 2 < x.1 ^ 2 -/ exact pow_lt_pow_left₀ (not_le.1 fun l => k.2 ⟨⟨k.1.1, l⟩, k.1.2⟩) R0 two_ne_zero
section
variable (o : Space) (f : S)
def dR (p : ℝ × ℝ) (t : ℝ) : ℝ := cos t * D 0 f (cy o p t) + sin t * D 1 f (cy o p t)
def Fs (s : ℕ) (p : ℝ × ℝ) : ℝ := fo s fun t => f (cy o p t)
def Fr (s : ℕ) (p : ℝ × ℝ) : ℝ := fo s (dR o f p)
def Rm (p : ℝ × ℝ) : ℝ := rm fun t => f (cy o p t)
@[fun_prop] lemma Fs_cont (s) : Continuous (Fs o f s) := by unfold Fs fo; /-> ⊢ Continuous fun p => An fun t => es s t * (fun t => ↑f (cy o p t)) t -/ fun_prop
@[fun_prop] lemma Fr_cont (s) : Continuous (Fr o f s) := by unfold Fr fo dR; /-> ⊢ Continuous fun p => An fun t => es s t * (cos t * ↑((D 0) f) (cy o p t) + sin t * ↑((D 1) f) (cy o p t)) -/ fun_prop
@[fun_prop] lemma Rm_cont : Continuous (Rm o f) := by unfold Rm rm fo; /-> ⊢ Continuous fun p => (An fun t => (fun t => ↑f (cy o p t)) t ^ 2) - ∑ s ∈ range 13, (An fun t => es s t * (fun t => ↑f (cy o p t)) t) ^ 2 -/ fun_prop
@[fun_prop] lemma gr_cont : Continuous (gr f) := by unfold gr; /-> ⊢ Continuous fun x => (∑ k, ↑((D k) f) x ^ 2) / 2 -/ fun_prop
lemma Fs_r (s r z) : HasDerivAt (fun r => Fs o f s (r, z)) (Fr o f s (r, z)) r :=
  ii_d (f := fun r t => es s t * f (cy o (r, z) t)) (d := fun r t => es s t * dR o f (r, z) t) (by fun_prop) (by unfold dR; fun_prop) (fun r t =>
    ((cv3_d f o ((hasDerivAt_id' r).mul_const (cos t)) ((hasDerivAt_id' r).mul_const (sin t)) (hasDerivAt_const r z)).const_mul _).congr_deriv (by simp [dR, cy])) _ _ _
lemma Fs_z (s r z) : HasDerivAt (fun z => Fs o f s (r, z)) (Fs o (D 2 f) s (r, z)) z :=
  ii_d (f := fun z t => es s t * f (cy o (r, z) t)) (d := fun z t => es s t * D 2 f (cy o (r, z) t)) (by fun_prop) (by fun_prop) (fun z t =>
    ((cv3_d f o (hasDerivAt_const z (r * cos t)) (hasDerivAt_const z (r * sin t)) (hasDerivAt_id' z)).const_mul _).congr_deriv (by simp [cy])) _ _ _
lemma ang_low {p : ℝ × ℝ} {b} (h : 0 < p.1) (k : p.1 < b) (α : ℕ → ℝ) :
    ∑ s ∈ range 13, (Fr o f s p ^ 2 + Fs o (D 2 f) s p ^ 2 + (2 * α s * md s * Fs o f s p + -α s ^ 2 * p.1 ^ 2)) + 49 / b ^ 2 * Rm o f p ≤ 2 * Cyl o (gr f) p := by
  let τ t := cos t * D 1 f (cy o p t) - sin t * D 0 f (cy o p t)
  have ct : Continuous τ := by fun_prop
  have cr : Continuous (dR o f p) := by unfold dR; /-> ⊢ Continuous fun t => cos t * ↑((D 0) f) (cy o p t) + sin t * ↑((D 1) f) (cy o p t) -/ fun_prop
  have w : 49 * Rm o f p + ∑ s ∈ range 13, (md s * Fs o f s p) ^ 2 ≤ An fun t => (p.1 * τ t) ^ 2 := wirt (f := fun t => f (cy o p t)) (fun t =>
    (cv3_d f o ((hasDerivAt_cos t).const_mul p.1) ((hasDerivAt_sin t).const_mul p.1) (hasDerivAt_const t p.2)).congr_deriv (by simp only [τ, cy]; ring)) (by fun_prop) (by simp [cy])
  simp only [mul_pow p.1, An_mul] at w
  --> w : 49 * Rm o f p + ∑ s ∈ range 13, (↑(md s) * Fs o f s p) ^ 2 ≤ p.1 ^ 2 * An fun x => τ x ^ 2
  have e : 2 * Cyl o (gr f) p = An (fun t => dR o f p t ^ 2 + D 2 f (cy o p t) ^ 2 + τ t ^ 2) := by
    rw [Cyl, ← An_mul]; refine An_cg fun t => ?_; simp only [gr, dR, τ, Fin.sum_univ_three]; /-> t : ℝ  ⊢ 2 * ((↑((D 0) f) (cy o p t) ^ 2 + ↑((D 1) f) (cy o p t) ^ 2 + ↑((D 2) f) (cy o p t) ^ 2) / 2) = (cos t * ↑((D 0) f) (cy o p t) + sin t * ↑((D 1) f) (cy o p t)) ^ 2 + ↑((D 2) f) (cy o p t) ^ 2 + (cos t * ↑((D 1) f) (cy o p t) - sin t * ↑((D 0) f) (cy o p t)) ^ 2 -/ linear_combination -(D 0 f (cy o p t) ^ 2 + D 1 f (cy o p t) ^ 2) * sin_sq_add_cos_sq t
  rw [An_add (by fun_prop) (by fun_prop), An_add (by fun_prop) (by fun_prop)] at e
  --> e : 2 * Cyl o (gr f) p = ((An fun t => dR o f p t ^ 2) + An fun t => ↑((D 2) f) (cy o p t) ^ 2) + An fun t => τ t ^ 2
  have r1 : 0 ≤ _ - ∑ s ∈ range 13, Fr o f s p ^ 2 := rm_pos cr
  --> r1 : 0 ≤ (An fun t => dR o f p t ^ 2) - ∑ s ∈ range 13, Fr o f s p ^ 2
  have r2 : 0 ≤ An (fun t => D 2 f (cy o p t) ^ 2) - ∑ s ∈ range 13, Fs o (D 2 f) s p ^ 2 := rm_pos (by fun_prop)
  have r0 : 0 ≤ Rm o f p := rm_pos (by fun_prop)
  have : ∑ s ∈ range 13, (2 * α s * md s * Fs o f s p + -α s ^ 2 * p.1 ^ 2) + 49 / b ^ 2 * Rm o f p ≤ An fun t => τ t ^ 2 := by
    refine le_of_mul_le_mul_left (le_trans ?_ w) (by positivity)
    --> ⊢ p.1 ^ 2 * (… + 49 / b ^ 2 * Rm o f p) ≤ 49 * Rm o f p + ∑ s ∈ range 13, (↑(md s) * Fs o f s p) ^ 2
    rw [mul_add, add_comm, mul_sum]; refine add_le_add ?_ (sum_le_sum fun s _ => by linarith [sq_nonneg (md s * Fs o f s p - α s * p.1 ^ 2)])
    --> ⊢ p.1 ^ 2 * (49 / b ^ 2 * Rm o f p) ≤ 49 * Rm o f p
    have := mul_le_mul_of_nonneg_right (div_le_one_of_le₀ (pow_le_pow_left₀ h.le k.le 2) (sq_nonneg b)) r0; /-> this : p.1 ^ 2 / b ^ 2 * Rm o f p ≤ 1 * Rm o f p -/ linear_combination 49 * this
  rw [sum_add_distrib, sum_add_distrib]; /-> ⊢ ∑ x ∈ range 13, Fr o f x p ^ 2 + ∑ x ∈ range 13, Fs o ((D 2) f) x p ^ 2 + ∑ x ∈ range 13, (2 * α x * ↑(md x) * Fs o f x p + -α x ^ 2 * p.1 ^ 2) + 49 / b ^ 2 * Rm o f p ≤ 2 * Cyl o (gr f) p -/ linarith
variable (G H : Gd)
def Bx (x : ℕ → ℕ → ℝ) : ℝ := ∑ i ∈ range G.n, ∑ j ∈ range H.n, G.M i * H.M j * x i j
lemma BS_add (x y : ℕ → ℕ → ℝ) : Bx G H (fun i j => x i j + y i j) = Bx G H x + Bx G H y := by simp only [Bx, mul_add, sum_add_distrib]
lemma BS_mul (c) (x : ℕ → ℕ → ℝ) : Bx G H (fun i j => c * x i j) = c * Bx G H x := by simp only [Bx, mul_sum, mul_left_comm c]
lemma BS_sum (x : ℕ → ℕ → ℕ → ℝ) (t : Finset ℕ) : Bx G H (fun i j => ∑ s ∈ t, x s i j) = ∑ s ∈ t, Bx G H (x s) := by simp only [Bx, mul_sum, sum_comm (t := t)]
lemma BS_mono {x y : ℕ → ℕ → ℝ} (h : ∀ i < G.n, ∀ j < H.n, x i j ≤ y i j) : Bx G H x ≤ Bx G H y := sum_le_sum fun i a => sum_le_sum fun j b => by
  --> ⊢ G.M i * H.M j * x i j ≤ G.M i * H.M j * y i j
  rw [mem_range] at a b; /-> a : i < G.n;  b : j < H.n -/ exact mul_le_mul_of_nonneg_left (h i a j b) (mul_pos (G.M0 a) (H.M0 b)).le
lemma Gd.le : G.l 0 ≤ G.l G.n := by rw [← sub_nonneg, ← sum_range_sub]; /-> ⊢ 0 ≤ ∑ i ∈ range G.n, (G.l (i + 1) - G.l i) -/ exact sum_nonneg fun i h => sub_nonneg.2 (G.ok i (mem_range.1 h)).1.le
def Cy : Prop := G.u = 0 ∧ G.v = 1 ∧ H.u = 1 ∧ H.v = 0 ∧ G.l 0 = 0
def ag (s i j : ℕ) : ℝ := A2 G H i j (Fs o f s)
def Hd (m : ℕ) (a : ℕ → ℕ → ℝ) : ℝ := Bx G H (fun i j => (cc + m ^ 2 / 2 / G.A i (· ^ 2)) * a i j ^ 2) + (∑ j ∈ range H.n, H.M j * G.En (a · j) + ∑ i ∈ range G.n, G.M i * H.En (a i)) / 2
variable {G H}
lemma box_le (C : Cy G H) {F I} (h : HI F I) (c : Continuous F) (p : ∀ x y z, ¬(x ^ 2 + y ^ 2 ≤ G.l G.n ^ 2 ∧ H.l 0 < z ∧ z ≤ H.l H.n) → 0 ≤ F (cv3 o x y z)) : Bx G H (fun i j => A2 G H i j (Cyl o F)) ≤ I := by
  obtain ⟨a, b, d, e, z⟩ := C; have k := Cyl_cont o c
  --> a : G.u = 0;  b : G.v = 1;  d : H.u = 1;  e : H.v = 0;  z : G.l 0 = 0;  k : Continuous (Cyl o F)
  refine le_trans (le_of_eq ?_) (cyl_le o c h (z ▸ G.le) H.le p)
  --> ⊢ … = ∫ (r : ℝ) in 0..G.l G.n, r * ∫ (z : ℝ) in H.l 0..H.l H.n, Cyl o F (r, z)
  have u (r) := H.tot (f := fun z => Cyl o F (r, z)) (by fun_prop)
  --> u : ∀ (r : ℝ), (∑ i ∈ range H.n, H.M i * H.A i fun z => Cyl o F (r, z)) = ∫ (x : ℝ) in H.l 0..H.l H.n, (H.u + H.v * x) * Cyl o F (r, x)
  have v := G.tot (f := fun r => ∫ z in H.l 0..H.l H.n, Cyl o F (r, z)) (by fun_prop)
  --> v : (∑ i ∈ range G.n, G.M i * G.A i fun r => ∫ (z : ℝ) in H.l 0..H.l H.n, Cyl o F (r, z)) = ∫ (x : ℝ) in G.l 0..G.l G.n, (G.u + G.v * x) * ∫ (z : ℝ) in H.l 0..H.l H.n, Cyl o F (x, z)
  simp only [a, b, d, e, z, zero_mul, one_mul, zero_add, add_zero] at u v
  --> u : ∀ (r : ℝ), … = ∫ (z : ℝ) in H.l 0..H.l H.n, Cyl o F (r, z)
  --> v : … = ∫ (x : ℝ) in 0..G.l G.n, x * …
  rw [← v]; refine sumc fun i _ => ?_; simp only [← u]; rw [G.sum (by fun_prop)]; /-> i : ℕ;  x✝ : i < G.n  ⊢ ∑ x ∈ range H.n, G.M i * H.M x * A2 G H i x (Cyl o F) = G.M i * ∑ j ∈ range H.n, G.A i fun r => H.M j * H.A j fun z => Cyl o F (r, z) -/ simp only [mul_sum, G.mul, A2, mul_assoc]
lemma A2_pos {i j} (hi : i < G.n) (hj : j < H.n) {g} (c : Continuous g) (p : ∀ x, 0 ≤ g x) : 0 ≤ A2 G H i j g := by
  simpa only [A2, Gd.const] using A2_mono G H hi hj continuous_const c fun x _ _ _ _ => p x
lemma Rm_pos {i j} (hi : i < G.n) (hj : j < H.n) : 0 ≤ A2 G H i j (Rm o f) := A2_pos hi hj (by fun_prop) fun _ => rm_pos (by fun_prop)
lemma cell_S (i j) : A2 G H i j (Cyl o fun x => f x ^ 2) = ∑ s ∈ range 13, A2 G H i j (Fs o f s · ^ 2) + A2 G H i j (Rm o f) := by
  rw [← A2_sum _ _ (by fun_prop), ← A2_add _ _ (by fun_prop) (by fun_prop)]; congr 1; ext p; /-> p : ℝ × ℝ  ⊢ Cyl o (fun x => ↑f x ^ 2) p = ∑ k ∈ range 13, Fs o f k p ^ 2 + Rm o f p -/ simp [Cyl, Rm, rm, Fs]
lemma cell_T (C : Cy G H) {i j} (hi : i < G.n) (hj : j < H.n) (α : ℕ → ℝ) : ∑ s ∈ range 13, (A2 G H i j (Fr o f s · ^ 2) + A2 G H i j (Fs o (D 2 f) s · ^ 2) + (2 * α s * md s * ag o f G H s i j + -α s ^ 2 * G.A i (· ^ 2))) + 49 / G.l (i + 1) ^ 2 * A2 G H i j (Rm o f) ≤ 2 * A2 G H i j (Cyl o (gr f)) := by
  have k := Cyl_cont o (gr_cont f); have z := (G.ok i hi).2.1; rw [C.1, C.2.1] at z
  --> k : Continuous (Cyl o (gr f));  z : 0 ≤ 0 + 1 * G.l i
  have := A2_mono G H hi hj (by fun_prop) (by fun_prop) fun p a b _ _ => ang_low o f (p := p) (by linarith) b α
  --> this : (A2 G H i j fun p => ∑ s ∈ range 13, (Fr o f s p ^ 2 + Fs o ((D 2) f) s p ^ 2 + (2 * α s * ↑(md s) * Fs o f s p + -α s ^ 2 * p.1 ^ 2)) + 49 / G.l (i + 1) ^ 2 * Rm o f p) ≤ A2 G H i j fun p => 2 * Cyl o (gr f) p
  rw [A2_add _ _ (by fun_prop) (by fun_prop), A2_sum _ _ (by fun_prop), A2_mul, A2_mul] at this
  --> this : (∑ k ∈ range 13, A2 G H i j fun p => Fr o f k p ^ 2 + Fs o ((D 2) f) k p ^ 2 + (2 * α k * ↑(md k) * Fs o f k p + -α k ^ 2 * p.1 ^ 2)) + 49 / G.l (i + 1) ^ 2 * A2 G H i j (Rm o f) ≤ 2 * A2 G H i j (Cyl o (gr f))
  refine le_trans (le_of_eq (congrArg (· + _) (sumc fun s _ => ?_))) this
  --> s : ℕ;  x✝ : s < 13
  --> ⊢ … + … = A2 G H i j fun p => Fr o f s p ^ 2 + Fs o ((D 2) f) s p ^ 2 + (2 * α s * ↑(md s) * Fs o f s p + -α s ^ 2 * p.1 ^ 2)
  rw [A2_add _ _ (by fun_prop) (by fun_prop), A2_add _ _ (by fun_prop) (by fun_prop), A2_add _ _ (by fun_prop) (by fun_prop), A2_mul, A2_mul]; /-> ⊢ … = ((A2 G H i j fun p => Fr o f s p ^ 2) + A2 G H i j fun p => Fs o ((D 2) f) s p ^ 2) + (2 * α s * ↑(md s) * A2 G H i j (Fs o f s) + -α s ^ 2 * A2 G H i j fun p => p.1 ^ 2) -/ simp only [ag, A2, H.const]
lemma Cyl_lin {F K : Space → ℝ} (c : Continuous F) (d : Continuous K) (a : ℝ) (i j) : A2 G H i j (Cyl o fun x => F x + a * K x) = A2 G H i j (Cyl o F) + a * A2 G H i j (Cyl o K) := by
  have := Cyl_cont o d
  --> this : Continuous (Cyl o K)
  rw [← A2_mul, ← A2_add _ _ (Cyl_cont o c) (by fun_prop)]; congr 1; ext p; unfold Cyl; /-> p : ℝ × ℝ  ⊢ (An fun t => (fun x => F x + a * K x) (cy o p t)) = (An fun t => F (cy o p t)) + a * An fun t => K (cy o p t) -/ rw [An_add (by fun_prop) (by fun_prop), An_mul]
lemma lat_low (C : Cy G H) (c0 : 0 ≤ cc) : ∑ s ∈ range 13, Hd G H (md s) (ag o f G H s) + Bx G H (fun i j => (cc + 49 / G.l (i + 1) ^ 2 / 2) * A2 G H i j (Rm o f)) ≤ Hx f f := by
  refine le_trans ?_ (box_le o C (((Tx_hi f).add ((Sx_hi f f).mul cc)).cg (g := fun x => gr f x + cc * f x ^ 2) (fun _ => by ring) (Hx_eq ..).symm) (by fun_prop) fun _ _ _ _ => add_nonneg (gr_pos ..) (by positivity))
  --> ⊢ … ≤ Bx G H fun i j => A2 G H i j (Cyl o fun x => gr f x + cc * ↑f x ^ 2)
  refine le_trans ?_ (BS_mono G H (x := fun i j => ∑ s ∈ range 13, ((cc + md s ^ 2 / 2 / G.A i (· ^ 2)) * ag o f G H s i j ^ 2 + 1 / 2 * (A2 G H i j (Fr o f s · ^ 2) + A2 G H i j (Fs o (D 2 f) s · ^ 2))) + (cc + 49 / G.l (i + 1) ^ 2 / 2) * A2 G H i j (Rm o f)) fun i hi j hj => ?_)
  --> ⊢ … ≤ Bx G H fun i j => ∑ s ∈ range 13, ((cc + ↑(md s) ^ 2 / 2 / G.A i fun x => x ^ 2) * ag o f G H s i j ^ 2 + 1 / 2 * ((A2 G H i j fun x => Fr o f s x ^ 2) + A2 G H i j fun x => Fs o ((D 2) f) s x ^ 2)) + (cc + 49 / G.l (i + 1) ^ 2 / 2) * A2 G H i j (Rm o f)
  · rw [BS_add, BS_sum]; refine add_le_add (sum_le_sum fun s _ => ?_) le_rfl
    --> s : ℕ;  x✝ : s ∈ range 13  ⊢ Hd G H (md s) (ag o f G H s) ≤ Bx G H fun i j => … + …
    have a := A2_chain G H (Fs_cont o f s) (Fr_cont o f s) (Fs_r o f s); rw [sum_comm] at a
    --> a : (∑ j ∈ range H.n, H.M j * G.En fun x => A2 G H x j (Fs o f s)) ≤ ∑ y ∈ range G.n, ∑ x ∈ range H.n, G.M y * H.M x * A2 G H y x fun x => Fr o f s x ^ 2
    have b := A2_chain' G H (Fs_cont o f s) (Fs_cont o _ s) (Fs_z o f s)
    --> b : (∑ i ∈ range G.n, G.M i * H.En fun x => A2 G H i x (Fs o f s)) ≤ ∑ i ∈ range G.n, ∑ j ∈ range H.n, G.M i * H.M j * A2 G H i j fun x => Fs o ((D 2) f) s x ^ 2
    rw [BS_add, BS_mul, BS_add]; unfold Hd Bx ag; linarith
  --> i : ℕ;  hi : i < G.n;  j : ℕ;  hj : j < H.n
  --> ⊢ ∑ s ∈ range 13, ((cc + ↑(md s) ^ 2 / 2 / G.A i fun x => x ^ 2) * ag o f G H s i j ^ 2 + 1 / 2 * ((A2 G H i j fun x => Fr o f s x ^ 2) + A2 G H i j fun x => Fs o ((D 2) f) s x ^ 2)) + … ≤ …
  have t := cell_T o f C hi hj fun s => md s * ag o f G H s i j / G.A i (· ^ 2)
  --> t : ∑ s ∈ range 13, (((A2 G H i j fun x => Fr o f s x ^ 2) + A2 G H i j fun x => Fs o ((D 2) f) s x ^ 2) + (2 * (↑(md s) * ag o f G H s i j / G.A i fun x => x ^ 2) * ↑(md s) * ag o f G H s i j + -(↑(md s) * ag o f G H s i j / G.A i fun x => x ^ 2) ^ 2 * G.A i fun x => x ^ 2)) + 49 / G.l (i + 1) ^ 2 * A2 G H i j (Rm o f) ≤ 2 * A2 G H i j (Cyl o (gr f))
  rw [Cyl_lin o (by fun_prop) (by fun_prop), cell_S]
  --> ⊢ … ≤ A2 G H i j (Cyl o (gr f)) + cc * ((∑ s ∈ range 13, A2 G H i j fun x => Fs o f s x ^ 2) + A2 G H i j (Rm o f))
  suffices ∀ x y z u v w : ℝ, y + v * u ≤ 2 * w → x ≤ 1 / 2 * y + cc * z → x + (cc + v / 2) * u ≤ w + cc * (z + u) by
    --> this : ∀ (x y z u v w : ℝ), y + v * u ≤ 2 * w → x ≤ 1 / 2 * y + cc * z → x + (cc + v / 2) * u ≤ w + cc * (z + u)
    refine this _ _ _ _ _ _ t ?_
    --> ⊢ … ≤ 1 / 2 * ∑ s ∈ range 13, (((A2 G H i j fun x => Fr o f s x ^ 2) + A2 G H i j fun x => Fs o ((D 2) f) s x ^ 2) + (2 * (↑(md s) * ag o f G H s i j / G.A i fun x => x ^ 2) * ↑(md s) * ag o f G H s i j + -(↑(md s) * ag o f G H s i j / G.A i fun x => x ^ 2) ^ 2 * G.A i fun x => x ^ 2)) + cc * ∑ s ∈ range 13, A2 G H i j fun x => Fs o f s x ^ 2
    rw [mul_sum, mul_sum, ← sum_add_distrib]; refine sum_le_sum fun s _ => ?_
    --> s : ℕ;  x✝ : s ∈ range 13  ⊢ … + … ≤ 1 / 2 * … + cc * A2 G H i j fun x => Fs o f s x ^ 2
    have := mul_le_mul_of_nonneg_left (A2_jen G H hi hj (Fs_cont o f s)) c0
    --> this : cc * A2 G H i j (Fs o f s) ^ 2 ≤ cc * A2 G H i j fun x => Fs o f s x ^ 2
    generalize G.A i (· ^ 2) = R
    --> R : ℝ
    --> ⊢ (cc + ↑(md s) ^ 2 / 2 / R) * ag o f G H s i j ^ 2 + … ≤ 1 / 2 * (… + (2 * (↑(md s) * ag o f G H s i j / R) * ↑(md s) * ag o f G H s i j + -(↑(md s) * ag o f G H s i j / R) ^ 2 * R)) + …
    have r : R⁻¹ ^ 2 * R = R⁻¹ := by rcases eq_or_ne R 0 with rfl | n; simp; /-> n : R ≠ 0 -/ field_simp
    unfold ag; /-> ⊢ (cc + ↑(md s) ^ 2 / 2 / R) * A2 G H i j (Fs o f s) ^ 2 + … ≤ 1 / 2 * (… + (2 * (↑(md s) * A2 G H i j (Fs o f s) / R) * ↑(md s) * A2 G H i j (Fs o f s) + -(↑(md s) * A2 G H i j (Fs o f s) / R) ^ 2 * R)) + … -/ linear_combination this + (md s * A2 G H i j (Fs o f s)) ^ 2 / 2 * r
  intros; /-> x✝ y✝ z✝ u✝ v✝ w✝ : ℝ;  a✝¹ : y✝ + v✝ * u✝ ≤ 2 * w✝;  a✝ : x✝ ≤ 1 / 2 * y✝ + cc * z✝  ⊢ x✝ + (cc + v✝ / 2) * u✝ ≤ w✝ + cc * (z✝ + u✝) -/ linarith
lemma lat_up (C : Cy G H) {U : Space → ℝ} {I c t : ℝ} {L : ℕ → ℕ → ℝ} (h : HI (fun x => U x * f x ^ 2) I) (cu : Continuous U) (t0 : 0 ≤ t)
    (p : ∀ x y z, ¬(x ^ 2 + y ^ 2 ≤ G.l G.n ^ 2 ∧ H.l 0 < z ∧ z ≤ H.l H.n) → U (cv3 o x y z) ≤ c)
    (k : ∀ i < G.n, ∀ j < H.n, 0 ≤ L i j ∧ L i j * G.P i ≤ t / 2 ∧ L i j * H.P j ≤ t / 2 ∧ ∀ x t, G.l i < x.1 → H.l j < x.2 → x.2 < H.l (j + 1) → U (cy o x t) - c ≤ L i j) :
    I ≤ c * Sx f f + t * Tx f f + ∑ s ∈ range 13, Bx G H (fun i j => L i j * ag o f G H s i j ^ 2) + Bx G H fun i j => L i j * A2 G H i j (Rm o f) := by
  have b := box_le o C (((((Sx_hi f f).mul c).sub h).add ((Tx_hi f).mul t)).cg (g := fun x => (c - U x) * f x ^ 2 + t * gr f x) (fun _ => by ring) rfl) (by fun_prop)
    fun _ _ _ n => add_nonneg (mul_nonneg (sub_nonneg.2 (p _ _ _ n)) (sq_nonneg _)) (mul_nonneg t0 (gr_pos ..))
  --> b : (Bx G H fun i j => A2 G H i j (Cyl o fun x => (c - U x) * ↑f x ^ 2 + t * gr f x)) ≤ c * (Sx f) f - I + t * (Tx f) f
  suffices Bx G H (fun _ _ => 0 * 0) ≤ Bx G H fun i j => A2 G H i j (Cyl o fun x => (c - U x) * f x ^ 2 + t * gr f x) + ∑ s ∈ range 13, L i j * ag o f G H s i j ^ 2 + L i j * A2 G H i j (Rm o f) by
    --> this : (Bx G H fun x x_1 => 0 * 0) ≤ Bx G H fun i j => A2 G H i j (Cyl o fun x => (c - U x) * ↑f x ^ 2 + t * gr f x) + ∑ s ∈ range 13, L i j * ag o f G H s i j ^ 2 + L i j * A2 G H i j (Rm o f)
    rw [BS_mul, BS_add, BS_add, BS_sum] at this; /-> this : (0 * Bx G H fun x x_1 => 0) ≤ ((Bx G H fun i j => …) + ∑ s ∈ range 13, Bx G H fun i j => L i j * ag o f G H s i j ^ 2) + Bx G H fun i j => L i j * A2 G H i j (Rm o f) -/ linarith
  --> ⊢ (Bx G H fun x x_1 => 0 * 0) ≤ Bx G H fun i j => A2 G H i j (Cyl o fun x => (c - U x) * ↑f x ^ 2 + t * gr f x) + ∑ s ∈ range 13, L i j * ag o f G H s i j ^ 2 + L i j * A2 G H i j (Rm o f)
  refine BS_mono G H fun i hi j hj => ?_
  --> i : ℕ;  hi : i < G.n;  j : ℕ;  hj : j < H.n
  --> ⊢ 0 * 0 ≤ A2 G H i j (Cyl o fun x => (c - U x) * ↑f x ^ 2 + t * gr f x) + ∑ s ∈ range 13, L i j * ag o f G H s i j ^ 2 + L i j * A2 G H i j (Rm o f)
  obtain ⟨l0, l1, l2, l3⟩ := k i hi j hj
  --> l0 : 0 ≤ L i j;  l1 : L i j * G.P i ≤ t / 2;  l2 : L i j * H.P j ≤ t / 2
  --> l3 : ∀ (x : ℝ × ℝ) (t : ℝ), G.l i < x.1 → H.l j < x.2 → x.2 < H.l (j + 1) → U (cy o x t) - c ≤ L i j
  have m := A2_mono G H hi hj (continuous_const (y := 0)) (Cyl_cont o (F := fun x => (c - U x) * f x ^ 2 + L i j * f x ^ 2) (by fun_prop)) fun x a _ b d =>
    intervalIntegral.integral_nonneg ppi.le fun t _ => by linarith [mul_le_mul_of_nonneg_right (l3 x t a b d) (sq_nonneg (f (cy o x t)))]
  --> m : (A2 G H i j fun x => 0) ≤ A2 G H i j (Cyl o fun x => (c - U x) * ↑f x ^ 2 + L i j * ↑f x ^ 2)
  rw [Cyl_lin o (by fun_prop) (by fun_prop)] at m ⊢
  --> m : (A2 G H i j fun x => 0) ≤ A2 G H i j (Cyl o fun x => (c - U x) * ↑f x ^ 2) + L i j * A2 G H i j (Cyl o fun x => ↑f x ^ 2)
  --> ⊢ 0 * 0 ≤ A2 G H i j (Cyl o fun x => (c - U x) * ↑f x ^ 2) + t * A2 G H i j (Cyl o (gr f)) + … + L i j * A2 G H i j (Rm o f)
  rw [cell_S, show A2 G H i j (fun _ => 0) = 0 by simp only [A2, Gd.const]] at m
  --> m : 0 ≤ … + L i j * ((∑ s ∈ range 13, A2 G H i j fun x => Fs o f s x ^ 2) + A2 G H i j (Rm o f))
  have T := le_trans (le_add_of_nonneg_right (mul_nonneg (by positivity) (Rm_pos o f hi hj))) (cell_T o f C hi hj fun _ => 0)
  --> T : ∑ s ∈ range 13, (((A2 G H i j fun x => Fr o f s x ^ 2) + A2 G H i j fun x => Fs o ((D 2) f) s x ^ 2) + (2 * 0 * ↑(md s) * ag o f G H s i j + -0 ^ 2 * G.A i fun x => x ^ 2)) ≤ 2 * A2 G H i j (Cyl o (gr f))
  simp only [mul_zero, zero_mul, zero_pow two_ne_zero, neg_zero, add_zero] at T
  --> T : ∑ x ∈ range 13, ((A2 G H i j fun x_1 => Fr o f x x_1 ^ 2) + A2 G H i j fun x_1 => Fs o ((D 2) f) x x_1 ^ 2) ≤ 2 * A2 G H i j (Cyl o (gr f))
  have : L i j * ∑ s ∈ range 13, A2 G H i j (Fs o f s · ^ 2) ≤ ∑ s ∈ range 13, L i j * ag o f G H s i j ^ 2 + t / 2 * ∑ s ∈ range 13, (A2 G H i j (Fr o f s · ^ 2) + A2 G H i j (Fs o (D 2 f) s · ^ 2)) := by
    rw [mul_sum, mul_sum, ← sum_add_distrib]; refine sum_le_sum fun s _ => ?_; unfold ag
    --> s : ℕ;  x✝ : s ∈ range 13
    --> ⊢ (L i j * A2 G H i j fun x => Fs o f s x ^ 2) ≤ L i j * A2 G H i j (Fs o f s) ^ 2 + t / 2 * …
    linarith [mul_le_mul_of_nonneg_left (A2_poi G H hi hj (Fs_cont o f s) (Fr_cont o f s) (Fs_cont o _ s) (Fs_r o f s) (Fs_z o f s)) l0,
      mul_le_mul_of_nonneg_right l1 (A2_pos hi hj (g := (Fr o f s · ^ 2)) (by fun_prop) fun _ => sq_nonneg _), mul_le_mul_of_nonneg_right l2 (A2_pos hi hj (g := (Fs o (D 2 f) s · ^ 2)) (by fun_prop) fun _ => sq_nonneg _)]
  linarith [mul_le_mul_of_nonneg_left T t0]
end
end
end Numerics
namespace Numerics
open MeasureTheory Finset Real
noncomputable section
lemma anti_d {a} (h : 0 < a) (n x) : HasDerivAt (fun x => anti a x n) (x ^ n * exp (-a * x ^ 2)) x := by
  have e := ((hasDerivAt_pow 2 x).const_mul (-a)).exp
  --> e : HasDerivAt (fun x => rexp (-a * x ^ 2)) (rexp (-a * x ^ 2) * (-a * (↑2 * x ^ (2 - 1)))) x
  induction n using Nat.twoStepInduction with
  | zero =>
    --> ⊢ HasDerivAt (fun x => anti a x 0) (x ^ 0 * rexp (-a * x ^ 2)) x
    unfold anti; simp only [if_true, erf]
    have := (((show Continuous fun t : ℝ => exp (-t ^ 2) by fun_prop).integral_hasStrictDerivAt 0 _).hasDerivAt.comp x ((hasDerivAt_id' x).const_mul √a))
    --> this : HasDerivAt ((fun u => ∫ (x : ℝ) in 0..u, rexp (-x ^ 2)) ∘ fun y => √a * y) (rexp (-(√a * x) ^ 2) * (√a * 1)) x
    refine ((this.const_mul _).const_mul _).congr_deriv ?_
    --> ⊢ √π / (2 * √a) * (2 / √π * (rexp (-(√a * x) ^ 2) * (√a * 1))) = x ^ 0 * rexp (-a * x ^ 2)
    rw [mul_pow, sq_sqrt h.le, neg_mul]; /-> ⊢ √π / (2 * √a) * (2 / √π * (rexp (-(a * x ^ 2)) * (√a * 1))) = x ^ 0 * rexp (-(a * x ^ 2)) -/ field_simp
  | one =>
    --> ⊢ HasDerivAt (fun x => anti a x 1) (x ^ 1 * rexp (-a * x ^ 2)) x
    unfold anti; simp only [one_ne_zero, if_true, if_false, Nat.sub_self, pow_zero, one_mul]
    --> ⊢ HasDerivAt (fun x => (0 - rexp (-a * x ^ 2)) / (2 * a)) (x ^ 1 * rexp (-a * x ^ 2)) x
    exact ((e.const_sub 0).div_const _).congr_deriv (by simp; /-> ⊢ rexp (-(a * x ^ 2)) * (a * (2 * x)) / (2 * a) = x * rexp (-(a * x ^ 2)) -/ field_simp)
  | more n ih _ =>
    --> ih : HasDerivAt (fun x => anti a x n) (x ^ n * rexp (-a * x ^ 2)) x
    --> a✝ : HasDerivAt (fun x => anti a x (n + 1)) (x ^ (n + 1) * rexp (-a * x ^ 2)) x
    --> ⊢ HasDerivAt (fun x => anti a x (n + 2)) (x ^ (n + 2) * rexp (-a * x ^ 2)) x
    have k (x) : anti a x (n + 2) = ((n + 1) * anti a x n - x ^ (n + 1) * exp (-a * x ^ 2)) / (2 * a) := by rw [anti]; /-> ⊢ (if n + 2 = 0 then √π / (2 * √a) * erf (√a * x) else ((if n + 2 = 1 then 0 else ↑(n + 2 - 1) * anti a x (n + 2 - 2)) - x ^ (n + 2 - 1) * rexp (-a * x ^ 2)) / (2 * a)) = … -/ simp
    simp only [k]; /-> ⊢ HasDerivAt (fun x => ((↑n + 1) * anti a x n - x ^ (n + 1) * rexp (-a * x ^ 2)) / (2 * a)) (x ^ (n + 2) * rexp (-a * x ^ 2)) x -/ exact (((ih.const_mul _).fun_sub ((hasDerivAt_pow _ x).fun_mul e)).div_const _).congr_deriv (by simp; field_simp; /-> ⊢ (↑n + 1) * x ^ n - ((↑n + 1) * x ^ n + -(a * x * x ^ (n + 1) * 2)) = a * 2 * x ^ (n + 2) -/ ring)
lemma hp_cy {s} (h : s < 13) (a X r t : ℝ) : ∑ k ∈ range (nt s), cf s k * hp a X (ox s k) (X + r * cos t) * hp a 0 (oy s k) (r * sin t) = (-2 * a) ^ md s * r ^ md s * cos (md s * t - sp s * (π / 2)) := by
  have e : 2 * t = t + t ∧ 3 * t = t + t + t ∧ 4 * t = t + t + t + t ∧ 5 * t = t + t + t + t + t ∧ 6 * t = t + t + t + t + t + t := by refine ⟨?_, ?_, ?_, ?_, ?_⟩ <;> ring
  interval_cases s <;> simp [nt, sp, md, cf, ox, oy, sum_range_succ, hp, Nat.choose, cos_sub_pi_div_two, e, cos_add, sin_add, -mul_eq_mul_left_iff, -mul_eq_mul_right_iff] <;> ring
lemma cv3_v (o a b c) : cv3 o a b c 0 = o 0 + a ∧ cv3 o a b c 1 = o 1 + b ∧ cv3 o a b c 2 = o 2 + c := by simp [cv3]
lemma qf_ed (n) (R c d : ℕ → ℝ) : qf n (fun i j => (∑ e ∈ range (n - 1), R e * (dl (e + 1) i - dl e i) * (dl (e + 1) j - dl e j)) / 2) c d = (∑ e ∈ range (n - 1), R e * ((c (e + 1) - c e) * (d (e + 1) - d e))) / 2 := by
  simp only [div_eq_inv_mul, mul_assoc]; rw [qf_mul, qf_sum]; refine congrArg _ (sumc fun e h => ?_)
  --> e : ℕ;  h : e < n - 1
  --> ⊢ qf n (fun i j => R e * ((dl (e + 1) i - dl e i) * (dl (e + 1) j - dl e j))) c d = …
  rw [qf_mul, qf_one]; /-> ⊢ R e * ((∑ i ∈ range n, (dl (e + 1) i - dl e i) * c i) * ∑ i ∈ range n, (dl (e + 1) i - dl e i) * d i) = … -/ simp [sub_mul, dl_eq, show e + 1 < n by omega, show e < n by omega]
lemma qf_Kr (q m c d) : qf (nr q) (Kr q m) c d = ∑ i ∈ range (nr q), (cc * mu q i + m ^ 2 / 2 * (mu q i ^ 2 / ((lr q (i + 1) ^ 4 - lr q i ^ 4) / 4))) * (c i * d i) +
    (∑ e ∈ range (nr q - 1), 1 / (resR 0 1 (lr q e) (lr q (e + 1)) + resL 0 1 (lr q (e + 1)) (lr q (e + 2))) * ((c (e + 1) - c e) * (d (e + 1) - d e))) / 2 := by
  unfold Kr; rw [qf_add, qf_ed]; congr 1; /-> ⊢ qf (nr q) (fun i j => dl i j * …) c d = ∑ i ∈ range (nr q), (cc * mu q i + ↑m ^ 2 / 2 * (mu q i ^ 2 / ((lr q (i + 1) ^ 4 - lr q i ^ 4) / 4))) * (c i * d i) -/ exact sumc fun i h => by simp [dl_eq, h]; /-> i : ℕ;  h : i < nr q  ⊢ c i * … * d i = … -/ ring
def Hb (q m : ℕ) : (ℕ → ℕ → ℝ) →ₗ[ℝ] (ℕ → ℕ → ℝ) →ₗ[ℝ] ℝ := by
  refine LinearMap.mk₂ ℝ (fun a b => ∑ i ∈ range (nr q), ∑ j ∈ range (nz q), ∑ k ∈ range (nr q), ∑ l ∈ range (nz q), a i j * ((if j = l then nu q j * Kr q m i k else 0) + if i = k then mu q i * Kz q j l else 0) * b k l) ?_ ?_ ?_ ?_ <;>
    intros <;> simp only [Pi.add_apply, Pi.smul_apply, smul_eq_mul, mul_sum, ← sum_add_distrib] <;> exact sumc fun _ _ => sumc fun _ _ => sumc fun _ _ => sumc fun _ _ => by ring
lemma Hb_op (q m a b) : Hb q m a b = ∑ i ∈ range (nr q), ∑ j ∈ range (nz q), (nu q j * (a i j * ∑ k ∈ range (nr q), Kr q m i k * b k j) + mu q i * (a i j * ∑ l ∈ range (nz q), Kz q j l * b i l)) :=
  sumc fun i hi => sumc fun j hj => by
    --> ⊢ ∑ k ∈ range (nr q), ∑ l ∈ range (nz q), a i j * ((if j = l then nu q j * Kr q m i k else 0) + if i = k then mu q i * Kz q j l else 0) * b k l = nu q j * (a i j * ∑ k ∈ range (nr q), Kr q m i k * b k j) + mu q i * (a i j * ∑ l ∈ range (nz q), Kz q j l * b i l)
    simp [mul_add, add_mul, sum_add_distrib, hi, hj, mul_sum]; /-> ⊢ ∑ x ∈ range (nr q), a i j * (nu q j * Kr q m i x) * b x j + ∑ x ∈ range (nz q), a i j * (mu q i * Kz q j x) * b i x = ∑ i_1 ∈ range (nr q), nu q j * (a i j * (Kr q m i i_1 * b i_1 j)) + ∑ i_1 ∈ range (nz q), mu q i * (a i j * (Kz q j i_1 * b i i_1)) -/ congr 1 <;> exact sumc fun _ _ => by ring
lemma Hb_qf (q m a b) : Hb q m a b = ∑ j ∈ range (nz q), nu q j * qf (nr q) (Kr q m) (a · j) (b · j) + ∑ i ∈ range (nr q), mu q i * qf (nz q) (Kz q) (a i) (b i) := by
  simp only [Hb_op, sum_add_distrib]; rw [sum_comm]; /-> ⊢ ∑ y ∈ range (nz q), ∑ x ∈ range (nr q), nu q y * (a x y * ∑ k ∈ range (nr q), Kr q m x k * b k y) + ∑ x ∈ range (nr q), ∑ x_1 ∈ range (nz q), mu q x * (a x x_1 * ∑ l ∈ range (nz q), Kz q x_1 l * b x l) = … -/ simp only [qf_in, ← mul_sum]
lemma Hb_symm (q m a b) : Hb q m a b = Hb q m b a := by
  simp only [Hb_qf]; unfold Kz; simp only [qf_Kr, qf_ed, mul_comm (a _ _), mul_comm (a _ _ - _)]
def bB (q m b i j : ℕ) : ℝ := Br q m b i * Bz q m b j
lemma Hb_B (q m a b) : Hb q m a (bB q m b) = ∑ i ∈ range (nr q), ∑ j ∈ range (nz q), HB q m b i j * a i j := by
  rw [Hb_op]; refine sumc fun i _ => sumc fun j _ => ?_
  --> i : ℕ;  x✝¹ : i < nr q;  j : ℕ;  x✝ : j < nz q
  --> ⊢ nu q j * (a i j * ∑ k ∈ range (nr q), Kr q m i k * bB q m b k j) + mu q i * (a i j * ∑ l ∈ range (nz q), Kz q j l * bB q m b i l) = HB q m b i j * a i j
  simp only [HB, KBr, KBz, bB, ← mul_assoc (Kr _ _ _ _), mul_left_comm (Kz _ _ _), ← sum_mul, ← mul_sum]; /-> ⊢ nu q j * (a i j * ((∑ i_1 ∈ range (nr q), Kr q m i i_1 * Br q m b i_1) * Bz q m b j)) + mu q i * (a i j * (Br q m b i * ∑ i ∈ range (nz q), Kz q j i * Bz q m b i)) = ((∑ k ∈ range (nr q), Kr q m i k * Br q m b k) * nu q j * Bz q m b j + mu q i * Br q m b i * ∑ k ∈ range (nz q), Kz q j k * Bz q m b k) * a i j -/ ring
lemma sum_dm (n m) (f : ℕ → ℕ → ℝ) : ∑ a ∈ range (n * m), f (a / m) (a % m) = ∑ i ∈ range n, ∑ j ∈ range m, f i j := by
  induction n with
  | zero => simp
  | succ n ih =>
    rw [Nat.succ_mul, sum_range_add, ih, sum_range_succ]; refine congrArg _ (sumc fun j h => ?_)
    rw [Nat.mul_add_mod_self_right, Nat.mod_eq_of_lt h, mul_comm, Nat.mul_add_div (by omega), Nat.div_eq_of_lt h, add_zero]
lemma qf_dm (n m) (M : ℕ → ℕ → ℕ → ℕ → ℝ) (c d : ℕ → ℕ → ℝ) : qf (n * m) (fun a b => M (a / m) (a % m) (b / m) (b % m)) (fun a => c (a / m) (a % m)) (fun a => d (a / m) (a % m)) = ∑ i ∈ range n, ∑ j ∈ range m, ∑ k ∈ range n, ∑ l ∈ range m, c i j * M i j k l * d k l := by
  rw [← sum_dm]; /-> ⊢ … = ∑ a ∈ range (n * m), ∑ k ∈ range n, ∑ l ∈ range m, c (a / m) (a % m) * M (a / m) (a % m) k l * d k l -/ exact sumc fun a _ => by rw [← sum_dm]
lemma qf_bil {V : Type*} [AddCommGroup V] [Module ℝ V] (B : V →ₗ[ℝ] V →ₗ[ℝ] ℝ) (n) (c d : ℕ → ℝ) (g : ℕ → V) : B (∑ i ∈ range n, c i • g i) (∑ i ∈ range n, d i • g i) = qf n (fun i j => B (g i) (g j)) c d := by
  rw [map_sum B, LinearMap.sum_apply]; /-> ⊢ ∑ d_1 ∈ range n, (B (c d_1 • g d_1)) (∑ i ∈ range n, d i • g i) = qf n (fun i j => (B (g i)) (g j)) c d -/ exact sumc fun _ _ => by rw [map_sum]; /-> x✝ : x✝¹ < n  ⊢ ∑ x ∈ range n, (B (c x✝¹ • g x✝¹)) (d x • g x) = ∑ j ∈ range n, c x✝¹ * (fun i j => (B (g i)) (g j)) x✝¹ j * d j -/ exact sumc fun _ _ => by simp; /-> x✝² : x✝³ < n  ⊢ d x✝¹ * (c x✝³ * (B (g x✝³)) (g x✝¹)) = c x✝³ * (B (g x✝³)) (g x✝¹) * d x✝¹ -/ ring
def qL (n : ℕ) (M : ℕ → ℕ → ℝ) : (ℕ → ℝ) →ₗ[ℝ] (ℕ → ℝ) →ₗ[ℝ] ℝ := by
  refine LinearMap.mk₂ ℝ (qf n M) ?_ ?_ ?_ ?_ <;> intros <;> simp only [qf, Pi.add_apply, Pi.smul_apply, smul_eq_mul, mul_sum, ← sum_add_distrib] <;> exact sumc fun _ _ => sumc fun _ _ => by ring
lemma qf_tr (n m M) (C : ℕ → ℕ → ℝ) (c) : qf m (fun k l => qf n M (C k) (C l)) c c = qf n M (fun a => ∑ k ∈ range m, c k * C k a) fun a => ∑ k ∈ range m, c k * C k a := by
  refine (qf_bil (qL n M) m c c C).symm.trans ?_; show qf n M _ _ = _; /-> ⊢ qf n M (∑ i ∈ range m, c i • C i) (∑ i ∈ range m, c i • C i) = … -/ congr 1 <;> ext <;> simp
variable [Fact Facts] {q : ℕ} (hq : q < 2)
include hq
lemma lr_pos {i} (h : i ≤ nr q) : 0 ≤ lr q i := by
  obtain ⟨-, -, z, l, -⟩ := F17 q hq
  --> z : lr q 0 = 0;  l : ∀ i < nr q, lr q i < lr q (i + 1)
  induction i with
  --> h : 0 ≤ nr q  ⊢ 0 ≤ lr q 0
  | zero => exact z.ge
  --> ih : i ≤ nr q → 0 ≤ lr q i;  h : i + 1 ≤ nr q  ⊢ 0 ≤ lr q (i + 1)
  | succ i ih => exact (ih (by omega)).trans (l i h).le
def gR : Gd := ⟨0, 1, lr q, nr q, zero_le_one, fun i h => by have a := (F17 q hq).2.2.2.1 i h; have := lr_pos hq h.le; /-> a : lr q i < lr q (i + 1);  this : 0 ≤ lr q i  ⊢ lr q i < lr q (i + 1) ∧ 0 ≤ 0 + 1 * lr q i ∧ 0 < 0 + 1 * lr q (i + 1) -/ exact ⟨a, by linarith, by linarith⟩⟩
def gZ : Gd := ⟨1, 0, lz q, nz q, le_rfl, fun i h => ⟨(F17 q hq).2.2.2.2.1 i h, by simp⟩⟩
lemma Hb_d (m a) : Hd (gR hq) (gZ hq) m a = Hb q m a a := by
  rw [Hb_qf, Hd, add_div, ← add_assoc]; congr 1
  --> ⊢ (Bx (gR hq) (gZ hq) fun i j => (cc + ↑m ^ 2 / 2 / (gR hq).A i fun x => x ^ 2) * a i j ^ 2) + (∑ j ∈ range (gZ hq).n, (gZ hq).M j * (gR hq).En fun x => a x j) / 2 = ∑ j ∈ range (nz q), nu q j * qf (nr q) (Kr q m) (fun x => a x j) fun x => a x j
  · rw [Bx, sum_comm, sum_div, ← sum_add_distrib]; refine sumc fun j _ => ?_
    --> j : ℕ;  x✝ : j < (gZ hq).n
    --> ⊢ ∑ x ∈ range (gR hq).n, (gR hq).M x * (gZ hq).M j * ((cc + ↑m ^ 2 / 2 / (gR hq).A x fun x => x ^ 2) * a x j ^ 2) + ((gZ hq).M j * (gR hq).En fun x => a x j) / 2 = …
    rw [qf_Kr, mul_add, mul_sum]; congr 1
    --> ⊢ … = ∑ i ∈ range (nr q), nu q j * ((cc * mu q i + ↑m ^ 2 / 2 * (mu q i ^ 2 / ((lr q (i + 1) ^ 4 - lr q i ^ 4) / 4))) * (a i j * a i j))
    · refine sumc fun i h => ?_
      --> i : ℕ;  h : i < (gR hq).n
      --> ⊢ (gR hq).M i * (gZ hq).M j * ((cc + ↑m ^ 2 / 2 / (gR hq).A i fun x => x ^ 2) * a i j ^ 2) = …
      have e : mu q i * (gR hq).A i (· ^ 2) = (lr q (i + 1) ^ 4 - lr q i ^ 4) / 4 := ((gR hq).int h _).trans (by norm_num [gR, ← pow_succ'])
      rw [← e, sq (mu q i), mul_div_mul_left _ _ (show mu q i ≠ 0 from ((gR hq).M0 h).ne')]; change mu q i * nu q j * _ = _; /-> ⊢ mu q i * nu q j * … = nu q j * ((cc * mu q i + ↑m ^ 2 / 2 * (mu q i / (gR hq).A i fun x => x ^ 2)) * (a i j * a i j)) -/ ring
    --> ⊢ … = nu q j * ((∑ e ∈ range (nr q - 1), 1 / (resR 0 1 (lr q e) (lr q (e + 1)) + resL 0 1 (lr q (e + 1)) (lr q (e + 2))) * ((a (e + 1) j - a e j) * (a (e + 1) j - a e j))) / 2)
    · simp only [← sq, mul_div_assoc]; /-> ⊢ (gZ hq).M j * (((gR hq).En fun x => a x j) / 2) = nu q j * ((∑ x ∈ range (nr q - 1), 1 / (resR 0 1 (lr q x) (lr q (x + 1)) + resL 0 1 (lr q (x + 1)) (lr q (x + 2))) * (a (x + 1) j - a x j) ^ 2) / 2) -/ rfl
  --> ⊢ (∑ i ∈ range (gR hq).n, (gR hq).M i * (gZ hq).En (a i)) / 2 = ∑ i ∈ range (nr q), mu q i * qf (nz q) (Kz q) (a i) (a i)
  · rw [sum_div]; refine sumc fun i _ => ?_; unfold Kz; rw [qf_ed]; simp only [← sq, mul_div_assoc]; /-> i : ℕ;  x✝ : i < (gR hq).n  ⊢ (gR hq).M i * ((gZ hq).En (a i) / 2) = mu q i * ((∑ x ∈ range (nz q - 1), 1 / (resR 1 0 (lz q x) (lz q (x + 1)) + resL 1 0 (lz q (x + 1)) (lz q (x + 2))) * (a i (x + 1) - a i x) ^ 2) / 2) -/ rfl
lemma lat_fin {m} (h : m < 7) (a : ℕ → ℕ → ℝ) : ∃ c : ℕ → ℝ, Bx (gR hq) (gZ hq) (fun i j => LU q i j * a i j ^ 2) ≤ lam q * (Hd (gR hq) (gZ hq) m (a - ∑ b ∈ range (ln q m), c b • bB q m b) -
    (qf (ln q m) (fun a b => H0 (lf q (2 * m) a) (lf q (2 * m) b)) c c + 10000 * tiny * ∑ b ∈ range (ln q m), c b ^ 2)) := by
  obtain ⟨p1, p2⟩ := F19 q hq m h
  --> p1 : psd (lk q m) fun k l => dl k l - ∑ a ∈ range (ln q m), LC q m k a * ∑ b ∈ range (ln q m), LD q m a b * LC q m l b
  --> p2 : psd (nr q * nz q) fun a b => LM q m (a / nz q) (a % nz q) (b / nz q) (b % nz q)
  obtain ⟨l, hl⟩ : ∃ l : ℕ → ℝ, ∀ k, l k = ∑ b ∈ range (ln q m), LC q m k b * Hb q m a (bB q m b) := ⟨_, fun _ => rfl⟩
  have p1 := p1.le l; simp only [← qf_in] at p1; rw [qf_tr] at p1
  --> p1 : (qf (ln q m) (LD q m) (fun a => ∑ k ∈ range (lk q m), l k * LC q m k a) fun a => ∑ k ∈ range (lk q m), l k * LC q m k a) ≤ ∑ i ∈ range (lk q m), l i ^ 2
  set c := fun b => ∑ k ∈ range (lk q m), l k * LC q m k b
  rw [qf_cg (N := fun a b => H0 (lf q (2 * m) a) (lf q (2 * m) b) + 10000 * tiny * dl a b - Hb q m (bB q m a) (bB q m b)) fun a ha b hb => by rw [LD, if_pos ⟨ha, hb⟩, Hb_B]; rfl, qf_sub, qf_add, qf_mul, qf_dl] at p1
  --> p1 : qf (ln q m) (fun a b => H0 (lf q (2 * m) a) (lf q (2 * m) b)) c c + 10000 * tiny * ∑ i ∈ range (ln q m), c i ^ 2 - qf (ln q m) (fun a b => ((Hb q m) (bB q m a)) (bB q m b)) c c ≤ ∑ i ∈ range (lk q m), l i ^ 2
  have g : Hb q m a (∑ b ∈ range (ln q m), c b • bB q m b) = ∑ k ∈ range (lk q m), l k ^ 2 := by
    simp only [map_sum, map_smul, smul_eq_mul, c, sum_mul]; rw [sum_comm]; /-> ⊢ ∑ y ∈ range (lk q m), ∑ x ∈ range (ln q m), l y * LC q m y x * ((Hb q m) a) (bB q m x) = ∑ k ∈ range (lk q m), l k ^ 2 -/ simp only [mul_assoc, ← mul_sum, ← hl, sq]
  have y (k) : ∑ x ∈ range (nr q * nz q), LY q m (x / nz q) (x % nz q) k * a (x / nz q) (x % nz q) = l k := by
    simp only [hl, Hb_B, ← sum_dm]; simp only [LY, sum_mul, mul_sum, mul_assoc]; /-> ⊢ ∑ x ∈ range (nr q * nz q), ∑ x_1 ∈ range (ln q m), LC q m k x_1 * (HB q m x_1 (x / nz q) (x % nz q) * a (x / nz q) (x % nz q)) = ∑ x ∈ range (ln q m), ∑ i ∈ range (nr q * nz q), LC q m k x * (HB q m x (i / nz q) (i % nz q) * a (i / nz q) (i % nz q)) -/ exact sum_comm
  have p2 := p2.q fun x => a (x / nz q) (x % nz q)
  --> p2 : 0 ≤ qf (nr q * nz q) (fun a b => …) (fun x => a (x / nz q) (x % nz q)) fun x => a (x / nz q) (x % nz q)
  simp only [LM] at p2; rw [qf_sub, qf_mul, qf_add, qf_sum] at p2; simp only [qf_one, y, ← sq] at p2
  rw [qf_dm _ _ (fun i j k l => (if j = l then nu q j * Kr q m i k else 0) + if i = k then mu q i * Kz q j l else 0), qf_dm _ _ (fun i j k l => if i = k then dl j l * (LU q i j * mu q i * nu q j) else 0), sub_nonneg] at p2
  --> p2 : ∑ i ∈ range (nr q), ∑ j ∈ range (nz q), ∑ k ∈ range (nr q), ∑ l ∈ range (nz q), (a i j * if i = k then dl j l * (LU q i j * mu q i * nu q j) else 0) * a k l ≤ lam q * (∑ i ∈ range (nr q), ∑ j ∈ range (nz q), ∑ k ∈ range (nr q), ∑ l ∈ range (nz q), a i j * ((if j = l then nu q j * Kr q m i k else 0) + if i = k then mu q i * Kz q j l else 0) * a k l + ∑ x ∈ range (lk q m), l x ^ 2)
  refine ⟨fun b => -c b, le_trans (le_of_eq (sumc fun i (hi : i < nr q) => sumc fun j (hj : j < nz q) => ?_)) (p2.trans (mul_le_mul_of_nonneg_left ?_ (F17 q hq).2.2.2.2.2.1))⟩
  --> i : ℕ;  hi : i < nr q;  j : ℕ;  hj : j < nz q
  --> ⊢ (gR hq).M i * (gZ hq).M j * (fun i j => LU q i j * a i j ^ 2) i j = ∑ k ∈ range (nr q), ∑ l ∈ range (nz q), (a i j * if i = k then dl j l * (LU q i j * mu q i * nu q j) else 0) * a k l
  · change mu q i * nu q j * _ = _; simp [dl_eq, hi, hj]; /-> ⊢ mu q i * nu q j * (LU q i j * a i j ^ 2) = a i j * (LU q i j * mu q i * nu q j) * a i j -/ ring
  --> ⊢ ∑ i ∈ range (nr q), ∑ j ∈ range (nz q), ∑ k ∈ range (nr q), ∑ l ∈ range (nz q), a i j * ((if j = l then nu q j * Kr q m i k else 0) + if i = k then mu q i * Kz q j l else 0) * a k l + ∑ x ∈ range (lk q m), l x ^ 2 ≤ Hd (gR hq) (gZ hq) m (a - ∑ b ∈ range (ln q m), (fun b => -c b) b • bB q m b) - ((qf (ln q m) … (fun b => -c b) fun b => -c b) + 10000 * tiny * ∑ b ∈ range (ln q m), (fun b => -c b) b ^ 2)
  change Hb q m a a + _ ≤ _
  --> ⊢ ((Hb q m) a) a + ∑ x ∈ range (lk q m), l x ^ 2 ≤ …
  have ng (n M) : qf n M (fun b => -c b) (fun b => -c b) = qf n M c c := by simp [qf]
  rw [Hb_d]; simp only [neg_smul, sum_neg_distrib, sub_neg_eq_add, ng, neg_sq, map_add, LinearMap.add_apply]; rw [qf_bil, Hb_symm q m (Finset.sum _ _) a, g]; /-> ⊢ … ≤ ((Hb q m) a) a + ∑ k ∈ range (lk q m), l k ^ 2 + (∑ k ∈ range (lk q m), l k ^ 2 + qf (ln q m) (fun i j => ((Hb q m) (bB q m i)) (bB q m j)) c c) - (qf (ln q m) … c c + 10000 * tiny * ∑ x ∈ range (ln q m), c x ^ 2) -/ linarith
lemma Hx_tr {i j x z} (hi : i < nX) (hj : j < nX) (h : (if i < nB then 0 else 1 : ℕ) = if j < nB then 0 else 1) : Hx (bf x z i) (bf x z j) = H0 i j := by
  have t (a A i b B j t) : I1 a (A + t) i b (B + t) j 0 0 = I1 a A i b B j 0 0 := by simp only [I1_eq, I1o, add_sub_add_right_eq_sub, zero_mul]
  have t0 (a i b j s) : I1 a s i b s j 0 0 = I1 a 0 i b 0 j 0 0 := by simpa using t a 0 i b 0 j s
  rw [Hx_eq, Tx_bf (XE hi) (XE hj), Sx_bf (XE hi) (XE hj)]
  --> ⊢ Tg x z 0 0 0 i j + cc * Sg x z 0 0 0 i j = H0 i j
  simp only [H0, S0, Tg, Sg, PT, PS, P2, Z1, (F10 i hi).1, (F10 i hi).2, (F10 j hj).1, (F10 j hj).2, h, t, t0 _ _ _ _ (_ * _)]
lemma bf_cy {s b} (hs : s < 13) (hb : b < ln q (md s)) (x z : ℝ) : ∃ g : ℝ × ℝ → ℝ, Continuous g ∧ (∀ p t, bf x z (lf q s b) (cy (pt (q * x) (q * z)) p t) = g p * es s t) ∧ ∀ i < nr q, ∀ j < nz q, A2 (gR hq) (gZ hq) i j g = bB q (md s) b i j := by
  obtain ⟨X, e1, e2, e3, e4, e5, -⟩ := (F18 q hq s hs).2 b hb
  --> X : lf q s b < nX;  e1 : (if lf q s b < nB then 0 else 1) = q;  e2 : ts (ty (lf q s b)) = s
  --> e3 : zt (lf q s b) = zt (lf q (2 * ((s + 1) / 2)) b)
  --> e4 : ta (ty (lf q s b)) = ta (ty (lf q (2 * ((s + 1) / 2)) b))
  --> e5 : tn (ty (lf q s b)) = tn (ty (lf q (2 * ((s + 1) / 2)) b))
  have m2 : (2 * ((s + 1) / 2) + 1) / 2 = (s + 1) / 2 := by omega
  have e6 := ((F18 q hq (2 * ((s + 1) / 2)) (by omega)).2 b (by rwa [m2])).2.2.1
  --> e6 : ts (ty (lf q (2 * ((s + 1) / 2)) b)) = 2 * ((s + 1) / 2)
  obtain ⟨v1, v2⟩ := F10 _ X; rw [e1] at v1 v2; obtain ⟨a0, b0, -⟩ := F9.2 _ (XE X)
  --> v1 : tv (ty (lf q s b)) = q;  v2 : zv (zt (lf q s b)) = q;  a0 : 0 < ta (ty (lf q s b))
  --> b0 : 0 < za (zt (lf q s b))
  generalize lf q s b = n at *
  --> n : ℕ;  X : n < nX;  e1 : (if n < nB then 0 else 1) = q;  e2 : ts (ty n) = s
  --> e3 : zt n = zt (lf q (2 * ((s + 1) / 2)) b);  e4 : ta (ty n) = ta (ty (lf q (2 * ((s + 1) / 2)) b))
  --> e5 : tn (ty n) = tn (ty (lf q (2 * ((s + 1) / 2)) b));  v1 : tv (ty n) = q;  v2 : zv (zt n) = q
  --> a0 : 0 < ta (ty n);  b0 : 0 < za (zt n)
  --> ⊢ ∃ g, Continuous g ∧ (∀ (p : ℝ × ℝ) (t : ℝ), ↑(bf x z n) (cy (pt (↑q * x) (↑q * z)) p t) = g p * es s t) ∧ …
  refine ⟨fun p => √(π * (1 + dl (md s) 0)) * mc (ty n) * (p.1 ^ md s * exp (-ta (ty n) * p.1 ^ 2)) * exp (-za (zt n) * (p.2 - z0 (zt n)) ^ 2), by fun_prop, fun p t => ?_, fun i hi j hj => ?_⟩
  --> p : ℝ × ℝ;  t : ℝ
  --> ⊢ … = (fun p => √(π * (1 + dl (md s) 0)) * mc (ty n) * (p.1 ^ md s * rexp (-ta (ty n) * p.1 ^ 2)) * rexp (-za (zt n) * (p.2 - z0 (zt n)) ^ 2)) p * es s t
  · trans tn (ty n) * (exp (-ta (ty n) * (p.1 * cos t) ^ 2) * exp (-ta (ty n) * (p.1 * sin t) ^ 2)) * exp (-za (zt n) * (p.2 - z0 (zt n)) ^ 2) * ((-2 * ta (ty n)) ^ md s * p.1 ^ md s * cos (md s * t - sp s * (π / 2)))
    --> ⊢ … = tn (ty n) * (rexp (-ta (ty n) * (p.1 * cos t) ^ 2) * rexp (-ta (ty n) * (p.1 * sin t) ^ 2)) * … * ((-2 * ta (ty n)) ^ md s * p.1 ^ md s * cos (↑(md s) * t - ↑(sp s) * (π / 2)))
    · rw [← hp_cy hs _ (q * x), bf, bd_v (XE X), e2, v1, v2, mul_sum]; refine sumc fun k _ => ?_
      --> k : ℕ;  x✝ : k < nt s
      --> ⊢ tn (ty n) * cf s k * h3 (ta (ty n)) (za (zt n)) (↑q * x) (z0 (zt n) + ↑q * z) (ox s k + 0) (oy s k + 0) 0 (cy (pt (↑q * x) (↑q * z)) p t) = … * (cf s k * hp (ta (ty n)) (↑q * x) (ox s k) (↑q * x + p.1 * cos t) * hp (ta (ty n)) 0 (oy s k) (p.1 * sin t))
      simp only [h3, he, show ∀ a A t, hp a A 0 t = 1 from fun _ _ _ => by simp [hp], cy, cv3_v, pt0, pt1, pt2, add_zero, zero_add, sub_zero, add_sub_cancel_left, show q * z + p.2 - (z0 (zt n) + q * z) = p.2 - z0 (zt n) by ring]; /-> ⊢ tn (ty n) * cf s k * (… * rexp (-ta (ty n) * (p.1 * cos t) ^ 2) * (… * rexp (-ta (ty n) * (p.1 * sin t) ^ 2)) * (1 * rexp (-za (zt n) * (p.2 - z0 (zt n)) ^ 2))) = tn (ty n) * (rexp (-ta (ty n) * (p.1 * cos t) ^ 2) * rexp (-ta (ty n) * (p.1 * sin t) ^ 2)) * rexp (-za (zt n) * (p.2 - z0 (zt n)) ^ 2) * (cf s k * hp (ta (ty n)) (↑q * x) (ox s k) (↑q * x + p.1 * cos t) * hp (ta (ty n)) 0 (oy s k) (p.1 * sin t)) -/ ring
    --> ⊢ tn (ty n) * (rexp (-ta (ty n) * (p.1 * cos t) ^ 2) * rexp (-ta (ty n) * (p.1 * sin t) ^ 2)) * … * ((-2 * ta (ty n)) ^ md s * p.1 ^ md s * cos (↑(md s) * t - ↑(sp s) * (π / 2))) = (fun p => √(π * (1 + dl (md s) 0)) * mc (ty n) * (p.1 ^ md s * rexp (-ta (ty n) * p.1 ^ 2)) * rexp (-za (zt n) * (p.2 - z0 (zt n)) ^ 2)) p * es s t
    · rw [← exp_add, ← mul_add, mul_pow, mul_pow, ← mul_add, cos_sq_add_sin_sq, mul_one, es, mc, e2, ← md]
      --> ⊢ tn (ty n) * rexp (-ta (ty n) * p.1 ^ 2) * … * … = (fun p => √(π * (1 + dl (md s) 0)) * (tn (ty n) * (-2 * ta (ty n)) ^ md s) * … * …) p * ((√(π * (1 + dl (md s) 0)))⁻¹ * cos (↑(md s) * t - ↑(sp s) * (π / 2)))
      have := (sqrt_pos.2 (dlp (md s))).ne'; /-> this : √(π * (1 + dl (md s) 0)) ≠ 0 -/ linear_combination -(tn (ty n) * exp (-ta (ty n) * p.1 ^ 2) * exp (-za (zt n) * (p.2 - z0 (zt n)) ^ 2) * (-2 * ta (ty n)) ^ md s * p.1 ^ md s * cos (md s * t - sp s * (π / 2))) * mul_inv_cancel₀ this
  --> i : ℕ;  hi : i < nr q;  j : ℕ;  hj : j < nz q
  --> ⊢ (A2 (gR hq) (gZ hq) i j fun p => √(π * (1 + dl (md s) 0)) * mc (ty n) * (p.1 ^ md s * rexp (-ta (ty n) * p.1 ^ 2)) * rexp (-za (zt n) * (p.2 - z0 (zt n)) ^ 2)) = bB q (md s) b i j
  have u := ((gR hq).int hi fun r => r ^ md s * exp (-ta (ty n) * r ^ 2)).trans (intervalIntegral.integral_eq_sub_of_hasDerivAt (fun r _ => (anti_d a0 (md s + 1) r).congr_deriv (by simp only [gR]; ring)) (Continuous.intervalIntegrable (by fun_prop) _ _))
  --> u : ((gR hq).M i * (gR hq).A i fun r => r ^ md s * rexp (-ta (ty n) * r ^ 2)) = anti (ta (ty n)) ((gR hq).l (i + 1)) (md s + 1) - anti (ta (ty n)) ((gR hq).l i) (md s + 1)
  have v := ((gZ hq).int hj fun r => exp (-za (zt n) * (r - z0 (zt n)) ^ 2)).trans (intervalIntegral.integral_eq_sub_of_hasDerivAt (fun r _ => (HasDerivAt.comp_sub_const r (z0 (zt n)) (anti_d b0 0 _)).congr_deriv (by simp only [gZ]; ring)) (Continuous.intervalIntegrable (by fun_prop) _ _))
  --> v : ((gZ hq).M j * (gZ hq).A j fun r => rexp (-za (zt n) * (r - z0 (zt n)) ^ 2)) = anti (za (zt n)) ((gZ hq).l (j + 1) - z0 (zt n)) 0 - anti (za (zt n)) ((gZ hq).l j - z0 (zt n)) 0
  rw [mul_comm, ← eq_div_iff (Gd.M0 _ ‹_›).ne'] at u v
  --> u : ((gR hq).A i …) = (… - …) / (gR hq).M i;  v : ((gZ hq).A j …) = (… - …) / (gZ hq).M j
  simp only [A2, (gZ hq).mul, mul_comm _ ((gZ hq).A _ _)]; rw [Gd.mul, Gd.mul, u, v]
  --> ⊢ (anti (za (zt n)) ((gZ hq).l (j + 1) - z0 (zt n)) 0 - anti (za (zt n)) ((gZ hq).l j - z0 (zt n)) 0) / (gZ hq).M j * (… * ((anti (ta (ty n)) ((gR hq).l (i + 1)) (md s + 1) - anti (ta (ty n)) ((gR hq).l i) (md s + 1)) / (gR hq).M i)) = bB q (md s) b i j
  simp only [bB, Br, Bz, mc, md, e6, m2, e2, ← e3, ← e4, ← e5, gR, gZ, Gd.M, mu, nu]; ring
lemma Hd_cg (m) {a b : ℕ → ℕ → ℝ} (h : ∀ i < nr q, ∀ j < nz q, a i j = b i j) : Hd (gR hq) (gZ hq) m a = Hd (gR hq) (gZ hq) m b := by
  rw [Hb_d, Hb_d]; /-> ⊢ ((Hb q m) a) a = ((Hb q m) b) b -/ exact sumc fun i hi => sumc fun j hj => sumc fun k hk => sumc fun l hl => by rw [h i hi j hj, h k hk l hl]
omit hq
lemma lat : Lat := by
  intro q hq x z f orth
  --> q : ℕ;  hq : q < 2;  x z : ℝ;  f : S
  --> orth : ∀ i < nX, (if i < nB then 0 else 1) = q → (Hx (bf x z i)) f = 0
  --> ⊢ ∑ A ∈ range (ncen q), ((W (ru (29 + 3 * q + A) (pt (↑q * x) (cen q A + ↑q * z)))) f) f ≤ lam q * (Hx f) f + thf q * (Tx f) f + thc q * (Sx f) f
  obtain ⟨-, -, r0, -, -, l0, t0, o0, o1, o2, ce, ck⟩ := F17 q hq
  --> r0 : lr q 0 = 0;  l0 : 0 ≤ lam q;  t0 : 0 ≤ thf q;  o0 : 0 ≤ lout q;  o1 : lout q ≤ lr q (nr q)
  --> o2 : ∑ A ∈ range (ncen q), gs (29 + 3 * q + A) (lout q ^ 2) ≤ thc q
  --> ce : ∀ A < ncen q, lz q 0 + lout q ≤ cen q A ∧ cen q A + lout q ≤ lz q (nz q) ∧ ∀ k < fn (29 + 3 * q + A), 0 ≤ fc (29 + 3 * q + A) k
  --> ck : ∀ i < nr q, ∀ j < nz q, LU q i j * poin 0 1 (lr q i) (lr q (i + 1)) ≤ thf q / 2 ∧ LU q i j * poin 1 0 (lz q j) (lz q (j + 1)) ≤ thf q / 2 ∧ (LU q i j - lam q * cc) * lr q (i + 1) ^ 2 ≤ lam q * 49 / 2
  have C : Cy (gR hq) (gZ hq) := ⟨rfl, rfl, rfl, rfl, r0⟩
  set o := pt (q * x) (q * z) with ho
  have mo {A} (h : A < ncen q) {s a b c} (k : s ≤ a ^ 2 + b ^ 2 + (c - cen q A) ^ 2) : ru (29 + 3 * q + A) (pt (q * x) (cen q A + q * z)) (cv3 o a b c) ≤ gs (29 + 3 * q + A) s := by
    refine sum_le_sum fun i hi => mul_le_mul_of_nonneg_left (exp_le_exp.2 (mul_le_mul_of_nonpos_left ?_ (neg_nonpos.2 (F1 _ ?_ i (mem_range.1 hi))))) ((ce A h).2.2 i (mem_range.1 hi))
    --> i : ℕ;  hi : i ∈ range (fn (29 + 3 * q + A))
    --> ⊢ s ≤ ‖cv3 o a b c - pt (↑q * x) (cen q A + ↑q * z)‖ ^ 2
    · simp only [nsq, cv3_v, ho, pt0, pt1, pt2]; /-> ⊢ s ≤ (↑q * x + a - ↑q * x) ^ 2 + (0 + b - 0) ^ 2 + (↑q * z + c - (cen q A + ↑q * z)) ^ 2 -/ linarith
    --> i : ℕ;  hi : i ∈ range (fn (29 + 3 * q + A))  ⊢ 29 + 3 * q + A < 38
    · unfold ncen at h; /-> h : A < if q = 0 then 3 else 1 -/ split_ifs at h <;> omega
  have up := lat_up o f C (U := fun y => ∑ A ∈ range (ncen q), ru (29 + 3 * q + A) (pt (q * x) (cen q A + q * z)) y) (c := thc q) (L := LU q)
    ((HI.sum (range (ncen q)) fun A h => (ru_bd (f := 29 + 3 * q + A) (by rw [mem_range, ncen] at h; split_ifs at h <;> omega) (pt (q * x) (cen q A + q * z))).W f f).cg (fun _ => by rw [sum_mul, sq]) rfl) (by unfold ru gs; fun_prop) t0
    (fun a b c n => le_trans (sum_le_sum fun A h => mo (mem_range.1 h) (by
      --> a b c : ℝ;  n : ¬(a ^ 2 + b ^ 2 ≤ (gR hq).l (gR hq).n ^ 2 ∧ (gZ hq).l 0 < c ∧ c ≤ (gZ hq).l (gZ hq).n)
      --> A : ℕ;  h : A ∈ range (ncen q)  ⊢ lout q ^ 2 ≤ a ^ 2 + b ^ 2 + (c - cen q A) ^ 2
      obtain ⟨c1, c2, -⟩ := ce A (mem_range.1 h); contrapose! n
      --> c1 : lz q 0 + lout q ≤ cen q A;  c2 : cen q A + lout q ≤ lz q (nz q)
      --> n : a ^ 2 + b ^ 2 + (c - cen q A) ^ 2 < lout q ^ 2
      --> ⊢ a ^ 2 + b ^ 2 ≤ (gR hq).l (gR hq).n ^ 2 ∧ (gZ hq).l 0 < c ∧ c ≤ (gZ hq).l (gZ hq).n
      have := abs_lt_of_sq_lt_sq' (a := c - cen q A) (by linarith [sq_nonneg a, sq_nonneg b]) o0
      --> this : -lout q < c - cen q A ∧ c - cen q A < lout q
      simp only [gR, gZ]; exact ⟨by linarith [pow_le_pow_left₀ o0 o1 2, sq_nonneg (c - cen q A)], by linarith, by linarith⟩)) o2)
    fun i hi j hj => ⟨le_max_left .., (ck i hi j hj).1, (ck i hi j hj).2.1, fun p t (a : lr q i < _) (b : lz q j < _) (c : _ < lz q (j + 1)) => le_max_of_le_right (sub_le_sub_right (sum_le_sum fun A h => mo (mem_range.1 h) (by
      --> i : ℕ;  hi : i < (gR hq).n;  j : ℕ;  hj : j < (gZ hq).n;  p : ℝ × ℝ;  t : ℝ;  a : lr q i < p.1
      --> b : lz q j < p.2;  c : p.2 < lz q (j + 1);  A : ℕ;  h : A ∈ range (ncen q)
      --> ⊢ lr q i ^ 2 + max 0 (max (lz q j - cen q A) (cen q A - lz q (j + 1))) ^ 2 ≤ (p.1 * cos t) ^ 2 + (p.1 * sin t) ^ 2 + (p.2 - cen q A) ^ 2
      rw [mul_pow, mul_pow, ← mul_add, cos_sq_add_sin_sq, mul_one, ← sq_abs (p.2 - _)]
      --> ⊢ lr q i ^ 2 + max 0 (max (lz q j - cen q A) (cen q A - lz q (j + 1))) ^ 2 ≤ p.1 ^ 2 + |p.2 - cen q A| ^ 2
      exact add_le_add (pow_le_pow_left₀ (lr_pos hq hi.le) a.le 2) (pow_le_pow_left₀ (le_max_left ..) (max_le (abs_nonneg _) (max_le (by linarith [le_abs_self (p.2 - cen q A)]) (by linarith [neg_le_abs (p.2 - cen q A)]))) 2))) _)⟩
  --> up : ∑ i ∈ range (ncen q), ((W (ru (29 + 3 * q + i) (pt (↑q * x) (cen q i + ↑q * z)))) f) f ≤ (thc q * (Sx f) f + thf q * (Tx f) f + ∑ s ∈ range 13, Bx (gR hq) (gZ hq) fun i j => LU q i j * ag o f (gR hq) (gZ hq) s i j ^ 2) + Bx (gR hq) (gZ hq) fun i j => LU q i j * A2 (gR hq) (gZ hq) i j (Rm o f)
  choose! c hc using fun s (h : s < 13) => lat_fin hq (m := md s) (by unfold md; omega) (ag o f (gR hq) (gZ hq) s)
  --> c : ℕ → ℕ → ℝ
  --> hc : ∀ s < 13, (Bx (gR hq) (gZ hq) fun i j => LU q i j * ag o f (gR hq) (gZ hq) s i j ^ 2) ≤ lam q * (Hd (gR hq) (gZ hq) (md s) (ag o f (gR hq) (gZ hq) s - ∑ b ∈ range (ln q (md s)), c s b • bB q (md s) b) - (qf (ln q (md s)) (fun a b => H0 (lf q (2 * md s) a) (lf q (2 * md s) b)) (c s) (c s) + 10000 * tiny * ∑ b ∈ range (ln q (md s)), c s b ^ 2))
  have this (s b : ℕ) : ∃ g : ℝ × ℝ → ℝ, Continuous g ∧ (s < 13 → b < ln q (md s) → (∀ p t, bf x z (lf q s b) (cy o p t) = g p * es s t) ∧ ∀ i < nr q, ∀ j < nz q, A2 (gR hq) (gZ hq) i j g = bB q (md s) b i j) := by
    by_cases h : s < 13 ∧ b < ln q (md s)
    --> h : s < 13 ∧ b < ln q (md s)
    · obtain ⟨g, a, b⟩ := bf_cy hq h.1 h.2 x z; exact ⟨g, a, fun _ _ => b⟩
    --> h : ¬(s < 13 ∧ b < ln q (md s))
    · exact ⟨0, continuous_const, fun a b => (h ⟨a, b⟩).elim⟩
  choose g gc hg using this
  --> g : ℕ → ℕ → ℝ × ℝ → ℝ;  gc : ∀ (s b : ℕ), Continuous (g s b)
  --> hg : ∀ (s b : ℕ), s < 13 → b < ln q (md s) → (∀ (p : ℝ × ℝ) (t : ℝ), ↑(bf x z (lf q s b)) (cy o p t) = g s b p * es s t) ∧ ∀ i < nr q, ∀ j < nz q, A2 (gR hq) (gZ hq) i j (g s b) = bB q (md s) b i j
  obtain ⟨u, hu⟩ : ∃ u, u = ∑ s ∈ range 13, ∑ b ∈ range (ln q (md s)), c s b • bf x z (lf q s b) := ⟨_, rfl⟩
  have v (p t) : (f - u) (cy o p t) = f (cy o p t) + ∑ s ∈ range 13, (∑ b ∈ range (ln q (md s)), -c s b * g s b p) * es s t := by
    rw [S.sub_v, sub_eq_add_neg, hu]; simp only [S.sum_v, ← sum_neg_distrib, sum_mul]; /-> ⊢ ↑f (cy o p t) + ∑ x_1 ∈ range 13, ∑ x_2 ∈ range (ln q (md x_1)), -↑(c x_1 x_2 • bf x z (lf q x_1 x_2)) (cy o p t) = ↑f (cy o p t) + ∑ x ∈ range 13, ∑ i ∈ range (ln q (md x)), -c x i * g x i p * es x t -/ exact congrArg _ (sumc fun s hs => sumc fun b hb => by rw [S.smul_v, (hg s b hs hb).1]; /-> s : ℕ;  hs : s < 13;  b : ℕ;  hb : b < ln q (md s)  ⊢ -(c s b * (g s b p * es s t)) = -c s b * g s b p * es s t -/ ring)
  have lo := lat_low o (f - u) C F0.2.1.le
  --> lo : (∑ s ∈ range 13, Hd (gR hq) (gZ hq) (md s) (ag o (f - u) (gR hq) (gZ hq) s) + Bx (gR hq) (gZ hq) fun i j => (cc + 49 / (gR hq).l (i + 1) ^ 2 / 2) * A2 (gR hq) (gZ hq) i j (Rm o (f - u))) ≤ (Hx (f - u)) (f - u)
  rw [show Rm o (f - u) = Rm o f by ext p; simp only [Rm, v]; /-> p : ℝ × ℝ  ⊢ (rm fun t => ↑f (cy o p t) + ∑ s ∈ range 13, (∑ b ∈ range (ln q (md s)), -c s b * g s b p) * es s t) = rm fun t => ↑f (cy o p t) -/ exact rm_sh (by fun_prop) _,
    sumc fun s hs => Hd_cg hq (md s) (a := ag o (f - u) (gR hq) (gZ hq) s) (b := ag o f (gR hq) (gZ hq) s - ∑ b ∈ range (ln q (md s)), c s b • bB q (md s) b) fun i hi j hj => by
      --> lo : (… + Bx (gR hq) (gZ hq) fun i j => … * A2 (gR hq) (gZ hq) i j (Rm o f)) ≤ (Hx (f - u)) (f - u)
      --> s : ℕ;  hs : s < 13;  i : ℕ;  hi : i < nr q;  j : ℕ;  hj : j < nz q
      --> ⊢ ag o (f - u) (gR hq) (gZ hq) s i j = (ag o f (gR hq) (gZ hq) s - ∑ b ∈ range (ln q (md s)), c s b • bB q (md s) b) i j
      rw [ag, show Fs o (f - u) s = fun p => Fs o f s p + ∑ b ∈ range (ln q (md s)), -c s b * g s b p by ext p; simp only [Fs, v]; exact fo_sh (by fun_prop) _ hs, A2_add _ _ (by fun_prop) (by fun_prop), A2_sum _ _ (by fun_prop)]
      --> ⊢ (A2 (gR hq) (gZ hq) i j (Fs o f s) + ∑ k ∈ range (ln q (md s)), A2 (gR hq) (gZ hq) i j fun p => -c s k * g s k p) = …
      simp only [Pi.sub_apply, Finset.sum_apply]; rw [sub_eq_add_neg, ← sum_neg_distrib]; exact congrArg _ (sumc fun b hb => by rw [A2_mul, (hg s b hs hb).2 i hi j hj]; simp)] at lo
  --> lo : (∑ i ∈ range 13, Hd (gR hq) (gZ hq) (md i) (ag o f (gR hq) (gZ hq) i - ∑ b ∈ range (ln q (md i)), c i b • bB q (md i) b) + Bx (gR hq) (gZ hq) fun i j => … * A2 (gR hq) (gZ hq) i j (Rm o f)) ≤ (Hx (f - u)) (f - u)
  have K {s b} (hs : s ∈ range 13) (hb : b ∈ range (ln q (md s))) := (F18 q hq s (mem_range.1 hs)).2 b (mem_range.1 hb)
  have uf : Hx u f = 0 := by
    simp only [hu, map_sum, LinearMap.sum_apply]; /-> ⊢ ∑ x_1 ∈ range 13, ∑ d ∈ range (ln q (md x_1)), (Hx (c x_1 d • bf x z (lf q x_1 d))) f = 0 -/ exact sum_eq_zero fun s hs => sum_eq_zero fun b hb => by simp [orth _ (K hs hb).1 (K hs hb).2.1]
  have uu : Hx u u ≤ ∑ s ∈ range 13, (qf (ln q (md s)) (fun a b => H0 (lf q (2 * md s) a) (lf q (2 * md s) b)) (c s) (c s) + 10000 * tiny * ∑ b ∈ range (ln q (md s)), c s b ^ 2) := by
    have := small_q ((range 13).sigma fun s => range (ln q (md s))) (fun a b => H0 (lf q a.1 a.2) (lf q b.1 b.2)) (fun a b => if a.1 = b.1 then H0 (lf q (2 * md a.1) a.2) (lf q (2 * md a.1) b.2) else 0) (fun a => c a.1 a.2)
      (by rw [card_sigma]; /-> ⊢ ∑ a ∈ range 13, #(range (ln q (md a))) ≤ 10000 -/ exact (sum_le_sum (g := fun _ => 500) fun s h => by rw [card_range]; exact (F18 q hq s (mem_range.1 h)).1).trans (by simp))
      fun a ha b hb => by rw [mem_sigma] at ha hb; /-> a : (_ : ℕ) × ℕ;  ha : a.fst ∈ range 13 ∧ a.snd ∈ range (ln q (md a.fst));  b : (_ : ℕ) × ℕ;  hb : b.fst ∈ range 13 ∧ b.snd ∈ range (ln q (md b.fst))  ⊢ |H0 (lf q a.fst a.snd) (lf q b.fst b.snd) - if a.fst = b.fst then H0 (lf q (2 * md a.fst) a.snd) (lf q (2 * md a.fst) b.snd) else 0| ≤ tiny -/ exact (K ha.1 ha.2).2.2.2.2.2.2 _ (mem_range.1 hb.1) _ (mem_range.1 hb.2)
    simp only [sum_sigma] at this
    --> this : ∑ x ∈ range 13, ∑ x_1 ∈ range (ln q (md x)), ∑ x_2 ∈ range 13, ∑ x_3 ∈ range (ln q (md x_2)), c x x_1 * H0 (lf q x x_1) (lf q x_2 x_3) * c x_2 x_3 ≤ ∑ x ∈ range 13, ∑ x_1 ∈ range (ln q (md x)), ∑ x_2 ∈ range 13, ∑ x_3 ∈ range (ln q (md x_2)), (c x x_1 * if x = x_2 then H0 (lf q (2 * md x) x_1) (lf q (2 * md x) x_3) else 0) * c x_2 x_3 + 10000 * tiny * ∑ x ∈ range 13, ∑ x_1 ∈ range (ln q (md x)), c x x_1 ^ 2
    refine le_trans (le_of_eq ?_) (this.trans_eq ?_)
    --> ⊢ (Hx u) u = ∑ x ∈ range 13, ∑ x_1 ∈ range (ln q (md x)), ∑ x_2 ∈ range 13, ∑ x_3 ∈ range (ln q (md x_2)), c x x_1 * H0 (lf q x x_1) (lf q x_2 x_3) * c x_2 x_3
    · nth_rw 1 [hu]; simp only [map_sum, LinearMap.sum_apply]; refine sum_congr rfl fun s hs => sum_congr rfl fun a ha => ?_
      --> s : ℕ;  hs : s ∈ range 13;  a : ℕ;  ha : a ∈ range (ln q (md s))
      --> ⊢ (Hx (c s a • bf x z (lf q s a))) u = ∑ x ∈ range 13, ∑ x_1 ∈ range (ln q (md x)), c s a * H0 (lf q s a) (lf q x x_1) * c x x_1
      simp only [hu, map_sum]; refine sum_congr rfl fun t ht => sum_congr rfl fun b hb => ?_
      --> t : ℕ;  ht : t ∈ range 13;  b : ℕ;  hb : b ∈ range (ln q (md t))
      --> ⊢ (Hx (c s a • bf x z (lf q s a))) (c t b • bf x z (lf q t b)) = c s a * H0 (lf q s a) (lf q t b) * c t b
      simp only [map_smul, LinearMap.smul_apply, smul_eq_mul, Hx_tr hq (K hs ha).1 (K ht hb).1 ((K hs ha).2.1.trans (K ht hb).2.1.symm)]; /-> ⊢ c t b * (c s a * H0 (lf q s a) (lf q t b)) = c s a * H0 (lf q s a) (lf q t b) * c t b -/ ring
    --> ⊢ ∑ x ∈ range 13, ∑ x_1 ∈ range (ln q (md x)), ∑ x_2 ∈ range 13, ∑ x_3 ∈ range (ln q (md x_2)), (c x x_1 * if x = x_2 then H0 (lf q (2 * md x) x_1) (lf q (2 * md x) x_3) else 0) * c x_2 x_3 + 10000 * tiny * ∑ x ∈ range 13, ∑ x_1 ∈ range (ln q (md x)), c x x_1 ^ 2 = …
    · rw [sum_add_distrib, mul_sum]; congr 1; /-> ⊢ … = ∑ x ∈ range 13, qf (ln q (md x)) (fun a b => H0 (lf q (2 * md x) a) (lf q (2 * md x) b)) (c x) (c x) -/ exact sumc fun s h => by simp [qf, h]
  have fi := sum_le_sum fun s h => hc s (mem_range.1 h)
  --> fi : (∑ i ∈ range 13, Bx (gR hq) (gZ hq) fun i_1 j => LU q i_1 j * ag o f (gR hq) (gZ hq) i i_1 j ^ 2) ≤ ∑ i ∈ range 13, lam q * (Hd (gR hq) (gZ hq) (md i) (ag o f (gR hq) (gZ hq) i - ∑ b ∈ range (ln q (md i)), c i b • bB q (md i) b) - (qf (ln q (md i)) (fun a b => H0 (lf q (2 * md i) a) (lf q (2 * md i) b)) (c i) (c i) + 10000 * tiny * ∑ b ∈ range (ln q (md i)), c i b ^ 2))
  rw [← mul_sum, sum_sub_distrib] at fi
  --> fi : … ≤ lam q * (∑ x ∈ range 13, Hd (gR hq) (gZ hq) (md x) (ag o f (gR hq) (gZ hq) x - ∑ b ∈ range (ln q (md x)), c x b • bB q (md x) b) - ∑ x ∈ range 13, (qf (ln q (md x)) (fun a b => H0 (lf q (2 * md x) a) (lf q (2 * md x) b)) (c x) (c x) + 10000 * tiny * ∑ b ∈ range (ln q (md x)), c x b ^ 2))
  have re := BS_mono (gR hq) (gZ hq) (x := fun i j => LU q i j * A2 (gR hq) (gZ hq) i j (Rm o f)) (y := fun i j => lam q * ((cc + 49 / (gR hq).l (i + 1) ^ 2 / 2) * A2 (gR hq) (gZ hq) i j (Rm o f))) fun i hi j hj => by
    --> i : ℕ;  hi : i < (gR hq).n;  j : ℕ;  hj : j < (gZ hq).n
    --> ⊢ LU q i j * A2 (gR hq) (gZ hq) i j (Rm o f) ≤ lam q * ((cc + 49 / (gR hq).l (i + 1) ^ 2 / 2) * A2 (gR hq) (gZ hq) i j (Rm o f))
    rw [← mul_assoc]; refine mul_le_mul_of_nonneg_right ?_ (Rm_pos o f hi hj)
    --> ⊢ LU q i j ≤ lam q * (cc + 49 / (gR hq).l (i + 1) ^ 2 / 2)
    have p : 0 < lr q (i + 1) := (lr_pos hq hi.le).trans_lt ((gR hq).ok i hi).1
    have := (le_div_iff₀ (by positivity)).2 (ck i hi j hj).2.2; simp only [gR]; /-> this : LU q i j - lam q * cc ≤ lam q * 49 / 2 / lr q (i + 1) ^ 2  ⊢ LU q i j ≤ lam q * (cc + 49 / lr q (i + 1) ^ 2 / 2) -/ linear_combination this
  --> re : (Bx (gR hq) (gZ hq) fun i j => LU q i j * A2 (gR hq) (gZ hq) i j (Rm o f)) ≤ Bx (gR hq) (gZ hq) fun i j => lam q * ((cc + 49 / (gR hq).l (i + 1) ^ 2 / 2) * A2 (gR hq) (gZ hq) i j (Rm o f))
  simp only [map_sub, LinearMap.sub_apply, Hx_symm f u, uf] at lo
  --> lo : … ≤ (Hx f) f - 0 - (0 - (Hx u) u)
  rw [BS_mul] at re
  --> re : … ≤ lam q * Bx (gR hq) (gZ hq) fun i j => … * A2 (gR hq) (gZ hq) i j (Rm o f)
  linarith [mul_le_mul_of_nonneg_left lo l0, mul_le_mul_of_nonneg_left uu l0]
end
end Numerics
namespace Numerics
open MeasureTheory Finset Real
noncomputable section
section
variable {α : Type*} [MeasureSpace α] {F G : α → α → ℝ} {a b : ℝ}
def H2 (F : α → α → ℝ) (v : ℝ) : Prop := ∃ K : α → ℝ, (∀ x, HI (F x) (K x)) ∧ HI K v
lemma H2.add : H2 F a → H2 G b → H2 (fun x y => F x y + G x y) (a + b) := fun ⟨_, h, k⟩ ⟨_, l, m⟩ => ⟨_, fun x => (h x).add (l x), k.add m⟩
lemma H2.mul (h : H2 F a) (c : ℝ) : H2 (fun x y => c * F x y) (c * a) := let ⟨_, h, k⟩ := h; ⟨_, fun x => (h x).mul c, k.mul c⟩
lemma H2.sum {ι : Type*} (s : Finset ι) {F : ι → α → α → ℝ} {a : ι → ℝ} (h : ∀ i ∈ s, H2 (F i) (a i)) : H2 (fun x y => ∑ i ∈ s, F i x y) (∑ i ∈ s, a i) := by
  choose! K h k using h; /-> K : ι → α → ℝ;  h : ∀ i ∈ s, ∀ (x : α), HI (F i x) (K i x);  k : ∀ i ∈ s, HI (K i) (a i) -/ exact ⟨_, fun x => .sum s fun i hi => h i hi x, .sum s k⟩
lemma H2.cg (h : H2 F a) (e : ∀ x y, F x y = G x y) (k : a = b) : H2 G b := by rwa [← funext₂ e, ← k]
lemma H2.le : H2 F a → H2 G b → (∀ x y, F x y ≤ G x y) → a ≤ b := fun ⟨_, h, k⟩ ⟨_, l, m⟩ e => k.le m fun x => (h x).le (l x) (e x)
lemma H2.eq (h : H2 F a) (e : ∀ x y, F x y = G x y) : ∫ x, ∫ y, G x y = a := let ⟨_, h, k⟩ := h; k.eq fun x => ((h x).eq (e x)).symm
end
lemma H2.p3 {f g h : ℝ → ℝ → ℝ} {a b c} : H2 f a → H2 g b → H2 h c → H2 (fun x y : Space => f (x 0) (y 0) * g (x 1) (y 1) * h (x 2) (y 2)) (a * b * c) :=
  fun ⟨_, a, b⟩ ⟨_, c, d⟩ ⟨_, e, f⟩ => ⟨_, fun x => (a (x 0)).p3 (c (x 1)) (e (x 2)), b.p3 d f⟩
lemma gmom {a : ℝ} (ha : 0 < a) (A : ℝ) (j : ℕ) : HI (fun t => t ^ j * exp (-a * (t - A) ^ 2)) (√(π / a) * mom1 A (1 / (2 * a)) j) := by
  have P (n : ℕ) : Ex1 fun t => t ^ n := by
    induction n with | zero => simpa using Ex1.c 1 | succ n h => exact h.mul .id
  induction j using Nat.strong_induction_on with | _ j ih =>
  --> ih : ∀ m < j, HI (fun t => t ^ m * rexp (-a * (t - A) ^ 2)) (√(π / a) * mom1 A (1 / (2 * a)) m)
  rcases j with _ | j
  --> ih : ∀ m < 0, HI (fun t => t ^ m * rexp (-a * (t - A) ^ 2)) (√(π / a) * mom1 A (1 / (2 * a)) m)
  --> ⊢ HI (fun t => t ^ 0 * rexp (-a * (t - A) ^ 2)) (√(π / a) * mom1 A (1 / (2 * a)) 0)
  · simpa [mom10] using gauss0 ha A
  --> ih : ∀ m < j + 1, HI (fun t => t ^ m * rexp (-a * (t - A) ^ 2)) (√(π / a) * mom1 A (1 / (2 * a)) m)
  --> ⊢ HI (fun t => t ^ (j + 1) * rexp (-a * (t - A) ^ 2)) (√(π / a) * mom1 A (1 / (2 * a)) (j + 1))
  have X := HI.of ((P (j + 1)).int ha A)
  --> X : HI (fun t => t ^ (j + 1) * rexp (-a * (t - A) ^ 2)) (∫ (x : ℝ), x ^ (j + 1) * rexp (-a * (x - A) ^ 2))
  have Y := ((ih (j - 1) (by omega)).mul j).sub ((X.sub ((ih j (by omega)).mul A)).mul (2 * a))
  --> Y : HI (fun x => ↑j * (x ^ (j - 1) * rexp (-a * (x - A) ^ 2)) - 2 * a * (x ^ (j + 1) * rexp (-a * (x - A) ^ 2) - A * (x ^ j * rexp (-a * (x - A) ^ 2)))) (↑j * (√(π / a) * mom1 A (1 / (2 * a)) (j - 1)) - 2 * a * ((∫ (x : ℝ), x ^ (j + 1) * rexp (-a * (x - A) ^ 2)) - A * (√(π / a) * mom1 A (1 / (2 * a)) j)))
  have Z := Y.2.symm.trans (integral_eq_zero_of_hasDerivAt_of_integrable (f := fun t => t ^ j * he a A 0 t) (fun t => ((hasDerivAt_pow j t).fun_mul (he_d a A 0 t)).congr_deriv (by rw [heS]; simp [he0]; ring)) Y.1 (by simp only [he0]; /-> ⊢ Integrable (fun t => t ^ j * rexp (-a * (t - A) ^ 2)) volume -/ exact (P j).int ha A))
  --> Z : ↑j * (√(π / a) * mom1 A (1 / (2 * a)) (j - 1)) - 2 * a * ((∫ (x : ℝ), x ^ (j + 1) * rexp (-a * (x - A) ^ 2)) - A * (√(π / a) * mom1 A (1 / (2 * a)) j)) = 0
  refine X.cg (fun _ => rfl) (mul_left_cancel₀ (show 2 * a ≠ 0 by positivity) ?_)
  --> ⊢ 2 * a * ∫ (x : ℝ), x ^ (j + 1) * rexp (-a * (x - A) ^ 2) = 2 * a * (√(π / a) * mom1 A (1 / (2 * a)) (j + 1))
  have : 2 * a * (1 / (2 * a)) = 1 := by field_simp
  rw [mom1S]; /-> ⊢ … = 2 * a * (√(π / a) * (A * mom1 A (1 / (2 * a)) j + ↑j * (1 / (2 * a)) * mom1 A (1 / (2 * a)) (j - 1))) -/ linear_combination -Z - √(π / a) * j * mom1 A (1 / (2 * a)) (j - 1) * this
lemma mo2S (s p q i j) : mo2 s p q i (j + 1) = p * mo2 s p q (i + 1) j + j * q * mo2 s p q i (j - 1) := by
  rw [mo2]; /-> ⊢ (if j + 1 = 0 then mom1 0 s i else p * mo2 s p q (i + 1) (j + 1 - 1) + if j + 1 = 1 then 0 else ↑(j + 1 - 1) * q * mo2 s p q i (j + 1 - 2)) = … -/ by_cases k : j = 0 <;> simp [k]
lemma mo20 (s p q i) : mo2 s p q i 0 = mom1 0 s i := by rw [mo2]; /-> ⊢ (if 0 = 0 then mom1 0 s i else p * mo2 s p q (i + 1) (0 - 1) + if 0 = 1 then 0 else ↑(0 - 1) * q * mo2 s p q i (0 - 2)) = mom1 0 s i -/ simp
lemma mo2_odd (s p q) {i j} (h : (i + j) % 2 = 1) : mo2 s p q i j = 0 := by
  induction j using Nat.strong_induction_on generalizing i with | _ j ih =>
  --> ih : ∀ m < j, ∀ {i : ℕ}, (i + m) % 2 = 1 → mo2 s p q i m = 0
  rcases j with _ | j
  --> ih : ∀ m < 0, ∀ {i : ℕ}, (i + m) % 2 = 1 → mo2 s p q i m = 0;  h : (i + 0) % 2 = 1
  --> ⊢ mo2 s p q i 0 = 0
  · rw [mo20]; clear ih
    --> ⊢ mom1 0 s i = 0
    induction i using Nat.strong_induction_on with | _ i ih =>
    --> ih : ∀ m < i, (m + 0) % 2 = 1 → mom1 0 s m = 0
    rcases i with _ | _ | i
    --> ih : ∀ m < 0, (m + 0) % 2 = 1 → mom1 0 s m = 0;  h : (0 + 0) % 2 = 1  ⊢ mom1 0 s 0 = 0
    · simp at h
    --> ih : ∀ m < 0 + 1, (m + 0) % 2 = 1 → mom1 0 s m = 0;  h : (0 + 1 + 0) % 2 = 1  ⊢ mom1 0 s (0 + 1) = 0
    · simp [mom1S]
    --> ih : ∀ m < i + 1 + 1, (m + 0) % 2 = 1 → mom1 0 s m = 0;  h : (i + 1 + 1 + 0) % 2 = 1
    --> ⊢ mom1 0 s (i + 1 + 1) = 0
    · rw [mom1S]; /-> ⊢ 0 * mom1 0 s (i + 1) + ↑(i + 1) * s * mom1 0 s (i + 1 - 1) = 0 -/ simp [ih i (by omega) (by omega)]
  --> ih : ∀ m < j + 1, ∀ {i : ℕ}, (i + m) % 2 = 1 → mo2 s p q i m = 0;  h : (i + (j + 1)) % 2 = 1
  --> ⊢ mo2 s p q i (j + 1) = 0
  rw [mo2S, ih j (by omega) (by omega)]
  --> ⊢ p * 0 + ↑j * q * mo2 s p q i (j - 1) = 0
  rcases j with _ | j
  --> ih : ∀ m < 0 + 1, ∀ {i : ℕ}, (i + m) % 2 = 1 → mo2 s p q i m = 0;  h : (i + (0 + 1)) % 2 = 1
  --> ⊢ p * 0 + ↑0 * q * mo2 s p q i (0 - 1) = 0
  · simp
  --> ih : ∀ m < j + 1 + 1, ∀ {i : ℕ}, (i + m) % 2 = 1 → mo2 s p q i m = 0;  h : (i + (j + 1 + 1)) % 2 = 1
  --> ⊢ p * 0 + ↑(j + 1) * q * mo2 s p q i (j + 1 - 1) = 0
  · simp [ih j (by omega) (i := i) (by omega)]
lemma two0 {g h c D : ℝ} (hg : 0 < g) (hh : 0 < h) (hc : 0 ≤ c) (hD : D = g * (h + c) + c * h) (P Q : ℝ) (i j : ℕ) {v}
    (H : HI (fun x => x ^ i * mom1 ((c * x + h * Q) / (h + c)) (1 / (2 * (h + c))) j * exp (-(D / (h + c)) * (x - (g * (h + c) * P + c * h * Q) / D) ^ 2)) (√(π / (D / (h + c))) * v)) :
    H2 (fun x y => x ^ i * exp (-g * (x - P) ^ 2) * (y ^ j * exp (-h * (y - Q) ^ 2)) * exp (-c * (x - y) ^ 2)) (π / √D * exp (-(g * h * (P - Q) ^ 2) * c / D) * v) := by
  have B : 0 < h + c := by positivity
  have d : 0 < D := by rw [hD]; /-> ⊢ 0 < g * (h + c) + c * h -/ positivity
  refine ⟨_, fun x => ?_, (H.mul (√(π / (h + c)) * exp (-(g * h * (P - Q) ^ 2) * c / D))).cg (fun _ => rfl) ?_⟩
  --> x : ℝ
  --> ⊢ HI (… x) (√(π / (h + c)) * … * (x ^ i * mom1 ((c * x + h * Q) / (h + c)) (1 / (2 * (h + c))) j * rexp (-(D / (h + c)) * (x - (g * (h + c) * P + c * h * Q) / D) ^ 2)))
  · refine ((gmom B ((c * x + h * Q) / (h + c)) j).mul (x ^ i * exp (-(g * h * (P - Q) ^ 2) * c / D) * exp (-(D / (h + c)) * (x - (g * (h + c) * P + c * h * Q) / D) ^ 2))).cg (fun y => ?_) (by ring)
    --> y : ℝ
    --> ⊢ x ^ i * … * … * (y ^ j * rexp (-(h + c) * (y - (c * x + h * Q) / (h + c)) ^ 2)) = (fun x y => x ^ i * rexp (-g * (x - P) ^ 2) * (y ^ j * rexp (-h * (y - Q) ^ 2)) * rexp (-c * (x - y) ^ 2)) x y
    have : exp (-(g * h * (P - Q) ^ 2) * c / D) * exp (-(D / (h + c)) * (x - (g * (h + c) * P + c * h * Q) / D) ^ 2) * exp (-(h + c) * (y - (c * x + h * Q) / (h + c)) ^ 2) = exp (-g * (x - P) ^ 2) * exp (-h * (y - Q) ^ 2) * exp (-c * (x - y) ^ 2) := by
      simp only [← exp_add]; congr 1; field_simp; subst hD; ring
    linear_combination x ^ i * y ^ j * this
  --> ⊢ √(π / (h + c)) * … * (√(π / (D / (h + c))) * v) = π / √D * rexp (-(g * h * (P - Q) ^ 2) * c / D) * v
  · have : √(π / (h + c)) * √(π / (D / (h + c))) = π / √D := by
      rw [← sqrt_mul (by positivity), show π / (h + c) * (π / (D / (h + c))) = π ^ 2 / D by field_simp, sqrt_div (sq_nonneg _), sqrt_sq pi_pos.le]
    rw [← this]; /-> ⊢ … = √(π / (h + c)) * √(π / (D / (h + c))) * … * v -/ ring
def mgs (g P : ℝ) (i k : ℕ) (x : Space) : ℝ := x 0 ^ i * exp (-g * x 0 ^ 2) * (x 1 ^ k * exp (-g * x 1 ^ 2)) * exp (-g * (x 2 - P) ^ 2)
lemma E3_hi {g h c : ℝ} (hg : 0 < g) (hh : 0 < h) (hc : 0 ≤ c) (P Q i j k l) : H2 (fun x y => gw c y x * (mgs g P i k x * mgs h Q j l y)) (π ^ 3 * E3 g h (g * h * (P - Q) ^ 2) c i j k l) := by
  obtain ⟨D, hD⟩ : ∃ D, D = g * (h + c) + c * h := ⟨_, rfl⟩
  have d : 0 < D := by rw [hD]; positivity
  have G : 0 < D / (h + c) := by positivity
  have T (i j) := two0 hg hh hc hD 0 0 i j (v := mo2 ((h + c) / (2 * D)) (c / (h + c)) (1 / (2 * (h + c))) i j) (by
    --> ⊢ HI (fun x => x ^ i * mom1 ((c * x + h * 0) / (h + c)) (1 / (2 * (h + c))) j * rexp (-(D / (h + c)) * (x - (g * (h + c) * 0 + c * h * 0) / D) ^ 2)) (√(π / (D / (h + c))) * mo2 ((h + c) / (2 * D)) (c / (h + c)) (1 / (2 * (h + c))) i j)
    induction j using Nat.strong_induction_on generalizing i with | _ j ih =>
    --> ih : ∀ m < j, ∀ (i : ℕ), HI (fun x => x ^ i * mom1 ((c * x + h * 0) / (h + c)) (1 / (2 * (h + c))) m * rexp (-(D / (h + c)) * (x - (g * (h + c) * 0 + c * h * 0) / D) ^ 2)) (√(π / (D / (h + c))) * mo2 ((h + c) / (2 * D)) (c / (h + c)) (1 / (2 * (h + c))) i m)
    rcases j with _ | j
    --> ih : ∀ m < 0, ∀ (i : ℕ), HI (fun x => x ^ i * mom1 ((c * x + h * 0) / (h + c)) (1 / (2 * (h + c))) m * rexp (-(D / (h + c)) * (x - (g * (h + c) * 0 + c * h * 0) / D) ^ 2)) (√(π / (D / (h + c))) * mo2 ((h + c) / (2 * D)) (c / (h + c)) (1 / (2 * (h + c))) i m)
    --> ⊢ HI (fun x => x ^ i * mom1 ((c * x + h * 0) / (h + c)) (1 / (2 * (h + c))) 0 * …) (√(π / (D / (h + c))) * mo2 ((h + c) / (2 * D)) (c / (h + c)) (1 / (2 * (h + c))) i 0)
    · exact (gmom G 0 i).cg (by simp [mom10]) (by rw [mo20]; congr 2; /-> ⊢ 1 / (2 * (D / (h + c))) = (h + c) / (2 * D) -/ field_simp)
    --> ih : ∀ m < j + 1, …
    --> ⊢ HI (fun x => x ^ i * mom1 ((c * x + h * 0) / (h + c)) (1 / (2 * (h + c))) (j + 1) * …) (√(π / (D / (h + c))) * mo2 ((h + c) / (2 * D)) (c / (h + c)) (1 / (2 * (h + c))) i (j + 1))
    · exact (((ih j (by omega) (i + 1)).mul (c / (h + c))).add ((ih (j - 1) (by omega) i).mul (j * (1 / (2 * (h + c)))))).cg (fun x => by rw [mom1S]; ring) (by rw [mo2S]; ring))
  --> T : ∀ (i j : ℕ), H2 (fun x y => x ^ i * rexp (-g * (x - 0) ^ 2) * (y ^ j * rexp (-h * (y - 0) ^ 2)) * rexp (-c * (x - y) ^ 2)) (π / √D * rexp (-(g * h * (0 - 0) ^ 2) * c / D) * mo2 ((h + c) / (2 * D)) (c / (h + c)) (1 / (2 * (h + c))) i j)
  refine ((T i j).p3 (T k l) (two0 hg hh hc hD P Q 0 0 (v := 1) (by simpa only [mom10, pow_zero, one_mul, mul_one] using gauss0 G _))).cg (fun x y => ?_) ?_
  --> x y : Space
  --> ⊢ x.ofLp 0 ^ i * rexp (-g * (x.ofLp 0 - 0) ^ 2) * (y.ofLp 0 ^ j * rexp (-h * (y.ofLp 0 - 0) ^ 2)) * rexp (-c * (x.ofLp 0 - y.ofLp 0) ^ 2) * (x.ofLp 1 ^ k * rexp (-g * (x.ofLp 1 - 0) ^ 2) * (y.ofLp 1 ^ l * rexp (-h * (y.ofLp 1 - 0) ^ 2)) * rexp (-c * (x.ofLp 1 - y.ofLp 1) ^ 2)) * (x.ofLp 2 ^ 0 * rexp (-g * (x.ofLp 2 - P) ^ 2) * (y.ofLp 2 ^ 0 * rexp (-h * (y.ofLp 2 - Q) ^ 2)) * rexp (-c * (x.ofLp 2 - y.ofLp 2) ^ 2)) = …
  · simp only [gw, nsq, mul_add, exp_add, mgs, sub_zero]; ring
  --> ⊢ π / √D * rexp (-(g * h * (0 - 0) ^ 2) * c / D) * mo2 ((h + c) / (2 * D)) (c / (h + c)) (1 / (2 * (h + c))) i j * (π / √D * rexp (-(g * h * (0 - 0) ^ 2) * c / D) * mo2 ((h + c) / (2 * D)) (c / (h + c)) (1 / (2 * (h + c))) k l) * (π / √D * rexp (-(g * h * (P - Q) ^ 2) * c / D) * 1) = π ^ 3 * …
  · simp only [E3, ← hD]; rw [show D * √D = √D ^ 3 by rw [pow_succ, sq_sqrt d.le]]; simp; /-> ⊢ π / √D * mo2 ((h + c) / (2 * D)) (c / (h + c)) ((h + c)⁻¹ * 2⁻¹) i j * (π / √D * mo2 ((h + c) / (2 * D)) (c / (h + c)) ((h + c)⁻¹ * 2⁻¹) k l) * (π / √D * rexp (-(g * h * (P - Q) ^ 2 * c) / D)) = π ^ 3 * (rexp (-(g * h * (P - Q) ^ 2 * c) / D) / √D ^ 3 * mo2 ((h + c) / (2 * D)) (c / (h + c)) ((h + c)⁻¹ * 2⁻¹) i j * mo2 ((h + c) / (2 * D)) (c / (h + c)) ((h + c)⁻¹ * 2⁻¹) k l) -/ ring
lemma qf_cv {n M} {c d : ℕ → ℝ} (h : ∀ i < n, c i = d i) : qf n M c c = qf n M d d := sumc fun i hi => sumc fun j hj => by rw [h i hi, h j hj]
lemma pd_solve {n} {R : ℕ → ℕ → ℝ} (h : psd n fun i j => R i j - tiny * dl i j) (a : ℕ → ℝ) : ∃ g : ℕ → ℝ, ∀ t < n, ∑ k ∈ range n, g k * R k t = a t := by
  let M : Matrix (Fin n) (Fin n) ℝ := .of fun i j => R i j
  let X (v : Fin n → ℝ) (k : ℕ) := if h : k < n then v ⟨k, h⟩ else 0
  have e (v) (t : Fin n) : ∑ k ∈ range n, X v k * R k t = M.vecMulLinear v t := by simp [sum_range, X, M, Matrix.vecMul, dotProduct]
  obtain ⟨v, hv⟩ := LinearMap.surjective_of_injective (f := M.vecMulLinear) ((injective_iff_map_eq_zero _).2 fun v hv => by
    --> v : Fin n → ℝ;  hv : M.vecMulLinear v = 0  ⊢ v = 0
    have q := h.q (X v)
    --> q : 0 ≤ qf n (fun i j => R i j - tiny * dl i j) (X v) (X v)
    rw [qf_sub, qf_mul, qf_dl, qf, sum_comm, sum_range] at q; simp only [← sum_mul, e, hv] at q
    --> q : 0 ≤ ∑ x, 0 x * X v ↑x - tiny * ∑ i ∈ range n, X v i ^ 2
    have : ∑ i ∈ range n, X v i ^ 2 ≤ 0 := nonpos_of_mul_nonpos_right (a := tiny) (by simpa using q) (by unfold tiny; /-> ⊢ 0 < 1 / 10 ^ 20 -/ positivity)
    ext i; simpa [X] using (single_le_sum (fun i _ => sq_nonneg (X v i)) (mem_range.2 i.2)).trans this) fun t => a t
  --> v : Fin n → ℝ;  hv : M.vecMulLinear v = fun t => a ↑t
  exact ⟨X v, fun t ht => (e v ⟨t, ht⟩).trans (congrFun hv _)⟩
def b0 (i : ℕ) : S := bf 0 0 i
variable [Fact Facts]
lemma b0_pr {p r} (hp : p < nB) (hr : r < nB) (x) : b0 p x * b0 r x = ∑ a ∈ range (nt (ts (ty p))), ∑ b ∈ range (nt (ts (ty r))),
    pk p r * cf (ts (ty p)) a * cf (ts (ty r)) b * mgs (pg p r) (pc p r) (ox (ts (ty p)) a + ox (ts (ty r)) b) (oy (ts (ty p)) a + oy (ts (ty r)) b) x := by
  have A := (F9.2 p (XE (BX hp))).1; have B := (F9.2 r (XE (BX hr))).1
  --> A : 0 < ta (ty p);  B : 0 < ta (ty r)
  have v {p} (h : p < nB) : b0 p x = ∑ a ∈ range (nt (ts (ty p))), mc (ty p) * cf (ts (ty p)) a * mgs (ta (ty p)) (z0 (zt p)) (ox (ts (ty p)) a) (oy (ts (ty p)) a) x := by
    simp only [b0, bf_v (BX h), F10 p (BX h), F11 p (BX h), if_pos h, har, mul_sum, sum_mul, mgs, Nat.cast_zero, mul_zero, sub_zero, add_zero]; exact sumc fun _ _ => by ring
  rw [v hp, v hr, sum_mul_sum]; refine sumc fun a _ => sumc fun b _ => ?_
  --> a : ℕ;  x✝¹ : a < nt (ts (ty p));  b : ℕ;  x✝ : b < nt (ts (ty r))
  --> ⊢ mc (ty p) * cf (ts (ty p)) a * mgs (ta (ty p)) (z0 (zt p)) (ox (ts (ty p)) a) (oy (ts (ty p)) a) x * (mc (ty r) * cf (ts (ty r)) b * mgs (ta (ty r)) (z0 (zt r)) (ox (ts (ty r)) b) (oy (ts (ty r)) b) x) = …
  have m (i j k l) : mgs (ta (ty p)) (z0 (zt p)) i k x * mgs (ta (ty r)) (z0 (zt r)) j l x = exp (-ta (ty p) * ta (ty r) * (z0 (zt p) - z0 (zt r)) ^ 2 / pg p r) * mgs (pg p r) (pc p r) (i + j) (k + l) x := by
    have w (g P i k) : mgs g P i k x = x 0 ^ i * x 1 ^ k * exp (-g * x 0 ^ 2 + -g * x 1 ^ 2 + -g * (x 2 - P) ^ 2) := by simp only [mgs, exp_add]; /-> ⊢ x.ofLp 0 ^ i * rexp (-g * x.ofLp 0 ^ 2) * (x.ofLp 1 ^ k * rexp (-g * x.ofLp 1 ^ 2)) * rexp (-g * (x.ofLp 2 - P) ^ 2) = x.ofLp 0 ^ i * x.ofLp 1 ^ k * (rexp (-g * x.ofLp 0 ^ 2) * rexp (-g * x.ofLp 1 ^ 2) * rexp (-g * (x.ofLp 2 - P) ^ 2)) -/ ring
    rw [w, w, w, mul_mul_mul_comm, mul_left_comm (exp _), ← exp_add, ← exp_add]; congr 1; /-> ⊢ x.ofLp 0 ^ i * x.ofLp 1 ^ k * (x.ofLp 0 ^ j * x.ofLp 1 ^ l) = x.ofLp 0 ^ (i + j) * x.ofLp 1 ^ (k + l) -/ ring
    --> ⊢ rexp (-ta (ty p) * x.ofLp 0 ^ 2 + -ta (ty p) * x.ofLp 1 ^ 2 + -ta (ty p) * (x.ofLp 2 - z0 (zt p)) ^ 2 + (-ta (ty r) * x.ofLp 0 ^ 2 + -ta (ty r) * x.ofLp 1 ^ 2 + -ta (ty r) * (x.ofLp 2 - z0 (zt r)) ^ 2)) = rexp (… / pg p r + (-pg p r * x.ofLp 0 ^ 2 + -pg p r * x.ofLp 1 ^ 2 + -pg p r * (x.ofLp 2 - pc p r) ^ 2))
    congr 1; simp only [pc, pg]; field_simp; /-> ⊢ (ta (ty p) * (-x.ofLp 0 ^ 2 + -x.ofLp 1 ^ 2 + -(x.ofLp 2 - z0 (zt p)) ^ 2) + ta (ty r) * (-x.ofLp 0 ^ 2 + -x.ofLp 1 ^ 2 + -(x.ofLp 2 - z0 (zt r)) ^ 2)) * (ta (ty p) + ta (ty r)) = -(ta (ty p) * ta (ty r) * (z0 (zt p) - z0 (zt r)) ^ 2) + ((-x.ofLp 0 ^ 2 + -x.ofLp 1 ^ 2) * (ta (ty p) + ta (ty r)) ^ 2 + -(x.ofLp 2 * (ta (ty p) + ta (ty r)) - (ta (ty p) * z0 (zt p) + ta (ty r) * z0 (zt r))) ^ 2) -/ ring
  rw [mul_mul_mul_comm, m, pk]; /-> ⊢ mc (ty p) * cf (ts (ty p)) a * (mc (ty r) * cf (ts (ty r)) b) * (rexp (-ta (ty p) * ta (ty r) * (z0 (zt p) - z0 (zt r)) ^ 2 / pg p r) * …) = mc (ty p) * mc (ty r) * rexp (-ta (ty p) * ta (ty r) * (z0 (zt p) - z0 (zt r)) ^ 2 / pg p r) * cf (ts (ty p)) a * cf (ts (ty r)) b * mgs (pg p r) (pc p r) (ox (ts (ty p)) a + ox (ts (ty r)) b) (oy (ts (ty p)) a + oy (ts (ty r)) b) x -/ ring
lemma ERI_hi {f p r q s} (hf : f < 38) (hp : p < nB) (hr : r < nB) (hq : q < nB) (hs : s < nB) : H2 (fun x y => ru f y x * (b0 p x * b0 r x * (b0 q y * b0 s y))) (ERI f p r q s) := by
  have P {p r} (hp : p < nB) (hr : r < nB) : 0 < pg p r := add_pos (F9.2 p (XE (BX hp))).1 (F9.2 r (XE (BX hr))).1
  simp only [b0_pr hp hr, sum_mul, mul_sum]; refine .sum _ fun a _ => .sum _ fun b _ => ?_
  --> a : ℕ;  x✝¹ : a ∈ range (nt (ts (ty p)));  b : ℕ;  x✝ : b ∈ range (nt (ts (ty r)))
  --> ⊢ H2 (fun x y => ru f y x * (pk p r * cf (ts (ty p)) a * cf (ts (ty r)) b * mgs (pg p r) (pc p r) (ox (ts (ty p)) a + ox (ts (ty r)) b) (oy (ts (ty p)) a + oy (ts (ty r)) b) x * (↑(b0 q) y * ↑(b0 s) y))) (∑ c ∈ range (nt (ts (ty q))), ∑ d ∈ range (nt (ts (ty s))), E4 f p r q s a b c d)
  simp only [b0_pr hq hs, mul_sum]; refine .sum _ fun c _ => .sum _ fun d _ => ?_
  --> c : ℕ;  x✝¹ : c ∈ range (nt (ts (ty q)));  d : ℕ;  x✝ : d ∈ range (nt (ts (ty s)))
  --> ⊢ H2 (fun x y => ru f y x * (… * (pk q s * cf (ts (ty q)) c * cf (ts (ty s)) d * mgs (pg q s) (pc q s) (ox (ts (ty q)) c + ox (ts (ty s)) d) (oy (ts (ty q)) c + oy (ts (ty s)) d) y))) (E4 f p r q s a b c d)
  simp only [E4]
  generalize ox (ts (ty p)) a + ox (ts (ty r)) b = i, ox (ts (ty q)) c + ox (ts (ty s)) d = j, oy (ts (ty p)) a + oy (ts (ty r)) b = k, oy (ts (ty q)) c + oy (ts (ty s)) d = l
  --> i j k l : ℕ
  --> ⊢ H2 (fun x y => ru f y x * (… * mgs (pg p r) (pc p r) i k x * (… * mgs (pg q s) (pc q s) j l y))) (if (i + j) % 2 = 1 ∨ (k + l) % 2 = 1 then 0 else π ^ 3 * pk p r * pk q s * cf (ts (ty p)) a * cf (ts (ty r)) b * cf (ts (ty q)) c * cf (ts (ty s)) d * ∑ t ∈ range (fn f), fc f t * E3 (pg p r) (pg q s) (pg p r * pg q s * (pc p r - pc q s) ^ 2) (fe f t) i j k l)
  refine ((H2.sum (range (fn f)) fun t ht => (E3_hi (P hp hr) (P hq hs) (F1 f hf t (mem_range.1 ht)) (pc p r) (pc q s) i j k l).mul (fc f t)).mul
    (pk p r * pk q s * cf (ts (ty p)) a * cf (ts (ty r)) b * cf (ts (ty q)) c * cf (ts (ty s)) d)).cg (fun x y => ?_) ?_
  --> x y : Space
  --> ⊢ pk p r * pk q s * cf (ts (ty p)) a * cf (ts (ty r)) b * cf (ts (ty q)) c * cf (ts (ty s)) d * ∑ i_1 ∈ range (fn f), fc f i_1 * (gw (fe f i_1) y x * (mgs (pg p r) (pc p r) i k x * mgs (pg q s) (pc q s) j l y)) = …
  · rw [ru_eq, mul_sum, sum_mul]; /-> ⊢ ∑ i_1 ∈ range (fn f), … * (fc f i_1 * …) = ∑ i_1 ∈ range (fn f), fc f i_1 * gw (fe f i_1) y x * … -/ exact sumc fun _ _ => by ring
  split_ifs with h
  --> h : (i + j) % 2 = 1 ∨ (k + l) % 2 = 1
  --> ⊢ pk p r * pk q s * cf (ts (ty p)) a * cf (ts (ty r)) b * cf (ts (ty q)) c * cf (ts (ty s)) d * ∑ i_1 ∈ range (fn f), fc f i_1 * (π ^ 3 * E3 (pg p r) (pg q s) … (fe f i_1) i j k l) = 0
  · rcases h with h | h <;> simp [E3, mo2_odd _ _ _ h]
  --> h : ¬((i + j) % 2 = 1 ∨ (k + l) % 2 = 1)
  --> ⊢ pk p r * pk q s * cf (ts (ty p)) a * cf (ts (ty r)) b * cf (ts (ty q)) c * cf (ts (ty s)) d * ∑ i_1 ∈ range (fn f), fc f i_1 * (π ^ 3 * E3 (pg p r) (pg q s) … (fe f i_1) i j k l) = π ^ 3 * pk p r * pk q s * cf (ts (ty p)) a * cf (ts (ty r)) b * cf (ts (ty q)) c * cf (ts (ty s)) d * ∑ t ∈ range (fn f), fc f t * E3 (pg p r) (pg q s) (pg p r * pg q s * (pc p r - pc q s) ^ 2) (fe f t) i j k l
  · rw [mul_sum, mul_sum]; /-> ⊢ ∑ i_1 ∈ range (fn f), … * (fc f i_1 * …) = ∑ i_1 ∈ range (fn f), … * (fc f i_1 * E3 (pg p r) (pg q s) … (fe f i_1) i j k l) -/ exact sumc fun _ _ => by ring
lemma blk_sum {b} (hb : b < nat 10) (f : ℕ → ℝ) : ∑ k ∈ range nP with ab k = b, f k = ∑ i ∈ range (az b), f (ao b + i) := by
  rw [← Nat.add_sub_cancel_left (n := ao b) (m := az b), ← sum_Ico_eq_sum_range]; congr 1; ext k; simp only [mem_filter, mem_range, mem_Ico]
  --> k : ℕ  ⊢ k < nP ∧ ab k = b ↔ ao b ≤ k ∧ k < ao b + az b
  refine ⟨fun ⟨h, e⟩ => e ▸ (F14.2.2.1 k h).2, fun h => ?_⟩
  --> h : ao b ≤ k ∧ k < ao b + az b  ⊢ k < nP ∧ ab k = b
  simpa only [Nat.add_sub_cancel' h.1] using F14.2.2.2 b hb (k - ao b) (by omega)
lemma blk_le {M N : ℕ → ℕ → ℝ} (h : ∀ k < nP, ∀ l < nP, ab k = ab l ∨ |M k l| ≤ tiny) (e : ∀ k j, N k j = if j < az (ab k) then M k (ao (ab k) + j) + 10000 * tiny * dl k (ao (ab k) + j) else 0) (c) :
    qf nP M c c ≤ ∑ b ∈ range (nat 10), qf (az b) (fun i j => N (ao b + i) j) (fun i => c (ao b + i)) fun i => c (ao b + i) := by
  refine (small_q (range nP) M (fun k l => if ab l = ab k then M k l else 0) c (by rw [card_range]; exact Nat.mul_le_mul F0.2.2 F0.2.2) fun k hk l hl => ?_).trans (le_of_eq ?_)
  --> k : ℕ;  hk : k ∈ range nP;  l : ℕ;  hl : l ∈ range nP
  --> ⊢ |M k l - if ab l = ab k then M k l else 0| ≤ tiny
  · split_ifs with u
    --> u : ab l = ab k  ⊢ |M k l - M k l| ≤ tiny
    · simp [tiny]
    --> u : ¬ab l = ab k  ⊢ |M k l - 0| ≤ tiny
    · simpa using (h k (mem_range.1 hk) l (mem_range.1 hl)).resolve_left (Ne.symm u)
  --> ⊢ ∑ i ∈ range nP, ∑ j ∈ range nP, (c i * if ab j = ab i then M i j else 0) * c j + 10000 * tiny * ∑ i ∈ range nP, c i ^ 2 = …
  rw [mul_sum, ← sum_add_distrib, ← sum_fiberwise_of_maps_to (g := ab) (t := range (nat 10)) fun k h => mem_range.2 (F14.2.2.1 k (mem_range.1 h)).1]
  --> ⊢ ∑ j ∈ range (nat 10), ∑ i ∈ range nP with ab i = j, (… + 10000 * tiny * c i ^ 2) = …
  refine sumc fun b hb => ?_; rw [blk_sum hb]; refine sumc fun i hi => ?_
  --> b : ℕ;  hb : b < nat 10;  i : ℕ;  hi : i < az b
  --> ⊢ ∑ j ∈ range nP, (c (ao b + i) * if ab j = ab (ao b + i) then M (ao b + i) j else 0) * c j + 10000 * tiny * c (ao b + i) ^ 2 = ∑ j ∈ range (az b), (fun i => c (ao b + i)) i * (fun i j => N (ao b + i) j) i j * (fun i => c (ao b + i)) j
  have u := (F14.2.2.2 b hb i hi).2
  --> u : ab (ao b + i) = b
  simp only [u, mul_ite, ite_mul, mul_zero, zero_mul]; rw [← sum_filter, blk_sum hb]
  --> ⊢ ∑ i_1 ∈ range (az b), c (ao b + i) * M (ao b + i) (ao b + i_1) * c (ao b + i_1) + 10000 * tiny * c (ao b + i) ^ 2 = ∑ x ∈ range (az b), c (ao b + i) * N (ao b + i) x * c (ao b + x)
  rw [show 10000 * tiny * c (ao b + i) ^ 2 = ∑ j ∈ range (az b), c (ao b + i) * (10000 * tiny * dl (ao b + i) (ao b + j)) * c (ao b + j) by simp [dl_eq, hi]; ring, ← sum_add_distrib]
  --> ⊢ ∑ x ∈ range (az b), (c (ao b + i) * M (ao b + i) (ao b + x) * c (ao b + x) + c (ao b + i) * (10000 * tiny * dl (ao b + i) (ao b + x)) * c (ao b + x)) = …
  exact sumc fun j hj => by rw [e, u, if_pos hj]; /-> j : ℕ;  hj : j < az b  ⊢ c (ao b + i) * M (ao b + i) (ao b + j) * c (ao b + j) + c (ao b + i) * (10000 * tiny * dl (ao b + i) (ao b + j)) * c (ao b + j) = c (ao b + i) * (M (ao b + i) (ao b + j) + 10000 * tiny * dl (ao b + i) (ao b + j)) * c (ao b + j) -/ ring
lemma XA_le (a : ℕ → ℝ) : ∃ g : ℕ → ℝ, qf nP XA a a + qf nP RA g g ≤ 2 * ∑ k ∈ range nP, g k * a k := by
  choose! g hg using fun b (hb : b < nat 10) => pd_solve (F16 b hb).1 fun i => a (ao b + i)
  --> g : ℕ → ℕ → ℝ
  --> hg : ∀ b < nat 10, ∀ t < az b, ∑ k ∈ range (az b), g b k * Rb (ao b + k) t = a (ao b + t)
  refine ⟨fun k => g (ab k) (k - ao (ab k)), (add_le_add (blk_le (N := Xb) (fun k h l m => (F15 k h l m).imp_right (·.2)) (fun _ _ => rfl) _) (blk_le (N := Rb) (fun k h l m => (F15 k h l m).imp_right (·.1)) (fun _ _ => rfl) _)).trans ?_⟩
  --> ⊢ ((∑ b ∈ range (nat 10), qf (az b) (fun i j => Xb (ao b + i) j) (fun i => a (ao b + i)) fun i => a (ao b + i)) + ∑ b ∈ range (nat 10), qf (az b) (fun i j => Rb (ao b + i) j) (fun i => g (ab (ao b + i)) (ao b + i - ao (ab (ao b + i)))) fun i => g (ab (ao b + i)) (ao b + i - ao (ab (ao b + i)))) ≤ 2 * ∑ k ∈ range nP, (fun k => g (ab k) (k - ao (ab k))) k * a k
  rw [← sum_fiberwise_of_maps_to (g := ab) (s := range nP) (t := range (nat 10)) fun k h => mem_range.2 (F14.2.2.1 k (mem_range.1 h)).1, mul_sum, ← sum_add_distrib]
  --> ⊢ ∑ x ∈ range (nat 10), ((qf (az x) (fun i j => Xb (ao x + i) j) (fun i => a (ao x + i)) fun i => a (ao x + i)) + qf (az x) (fun i j => Rb (ao x + i) j) (fun i => g (ab (ao x + i)) (ao x + i - ao (ab (ao x + i)))) fun i => g (ab (ao x + i)) (ao x + i - ao (ab (ao x + i)))) ≤ ∑ i ∈ range (nat 10), 2 * ∑ i ∈ range nP with ab i = i, (fun k => g (ab k) (k - ao (ab k))) i * a i
  refine sum_le_sum fun b hb => ?_; rw [mem_range] at hb
  --> b : ℕ;  hb : b < nat 10
  --> ⊢ ((qf (az b) (fun i j => Xb (ao b + i) j) (fun i => a (ao b + i)) fun i => a (ao b + i)) + qf (az b) (fun i j => Rb (ao b + i) j) (fun i => g (ab (ao b + i)) (ao b + i - ao (ab (ao b + i)))) fun i => g (ab (ao b + i)) (ao b + i - ao (ab (ao b + i)))) ≤ 2 * ∑ i ∈ range nP with ab i = b, …
  have u (i) (hi : i < az b) : g (ab (ao b + i)) (ao b + i - ao (ab (ao b + i))) = g b i := by simp [(F14.2.2.2 b hb i hi).2]
  have q := (F16 b hb).2.q (g b)
  --> q : 0 ≤ qf (az b) (fun i j => Rb (ao b + i) j - RXR (ao b + i) j) (g b) (g b)
  rw [qf_sub, qf_cg (M := fun i j => RXR _ j) (N := fun k l => qf (az b) (fun i j => if j < i + 1 then (if j < i then Xb (ao b + i) j + Xb (ao b + j) i else Xb (ao b + i) j) else 0) (Rb (ao b + k)) (Rb (ao b + l))) fun i hi j hj => by
    --> q : 0 ≤ qf (az b) (fun i => Rb (ao b + i)) (g b) (g b) - qf (az b) (fun i => RXR (ao b + i)) (g b) (g b)
    --> i : ℕ;  hi : i < az b;  j : ℕ;  hj : j < az b
    --> ⊢ RXR (ao b + i) j = qf (az b) (fun i j => if j < i + 1 then if j < i then Xb (ao b + i) j + Xb (ao b + j) i else Xb (ao b + i) j else 0) (Rb (ao b + i)) (Rb (ao b + j))
    simp only [RXR, (F14.2.2.2 b hb i hi).2, if_pos hj, qf_in]; exact sumc fun t ht => (by rw [sum_cut (Nat.succ_le_of_lt ht)]; simp only [XR, XT, (F14.2.2.2 b hb j hj).2, (F14.2.2.2 b hb t ht).2, if_pos ht, Nat.add_sub_cancel_left, Nat.succ_eq_add_one]), qf_tr, qf_tri _ (fun i j => Xb (ao b + i) j), qf_cv (hg b hb)] at q
  --> q : 0 ≤ qf (az b) (fun i => Rb (ao b + i)) (g b) (g b) - qf (az b) (fun i j => Xb (ao b + i) j) (fun i => a (ao b + i)) fun i => a (ao b + i)
  have : qf (az b) (fun i j => Rb (ao b + i) j) (g b) (g b) = ∑ i ∈ range (az b), g (ab (ao b + i)) (ao b + i - ao (ab (ao b + i))) * a (ao b + i) := by
    rw [qf, sum_comm]; /-> ⊢ ∑ y ∈ range (az b), ∑ x ∈ range (az b), g b x * Rb (ao b + x) y * g b y = … -/ exact sumc fun i hi => by rw [← sum_mul, hg b hb i hi, u i hi, mul_comm]
  rw [blk_sum hb, qf_cv u]; /-> ⊢ … + qf (az b) (fun i j => Rb (ao b + i) j) (g b) (g b) ≤ 2 * ∑ i ∈ range (az b), (fun k => g (ab k) (k - ao (ab k))) (ao b + i) * a (ao b + i) -/ linarith
lemma WW_le (a : ℕ → ℝ) : ∃ c : ℕ → ℝ, qf nP (fun n m => WW (n / nA) (n % nA) (m / nA) (m % nA)) a a + qf nP (fun n m => RE (n / nA) (m / nA) (n % nA) (m % nA)) c c ≤ 2 * ∑ k ∈ range nP, c k * a k := by
  let U k n := ∑ u ∈ range (al k), if ap k u = n then ac k u else 0
  have hU {k} (h : k < nP) (f : ℕ → ℝ) : ∑ n ∈ range nP, U k n * f n = ∑ u ∈ range (al k), ac k u * f (ap k u) := by
    simp only [U, sum_mul]; rw [sum_comm]; /-> ⊢ ∑ y ∈ range (al k), ∑ x ∈ range nP, (if ap k y = x then ac k y else 0) * f x = … -/ exact sumc fun u hu => by simp [F14.1 k h u hu]
  have hq {k l} (h : k < nP) (m : l < nP) (M) : qf nP M (U k) (U l) = ∑ u ∈ range (al k), ∑ v ∈ range (al l), ac k u * M (ap k u) (ap l v) * ac l v := by
    rw [qf_in, hU h]; /-> ⊢ ∑ u ∈ range (al k), ac k u * ∑ j ∈ range nP, M (ap k u) j * U l j = … -/ simp only [mul_comm (M _ _), hU m, mul_sum, mul_assoc]
  have I : (Matrix.of fun (n k : Fin nP) => U k n) * (Matrix.of fun (k n : Fin nP) => an k * U k n) = 1 := by
    rw [mul_eq_one_comm]; ext k l
    --> k l : Fin nP  ⊢ ((Matrix.of fun k n => an ↑k * U ↑k ↑n) * Matrix.of fun n k => U ↑k ↑n) k l = 1 k l
    simp only [Matrix.mul_apply, Matrix.of_apply, Matrix.one_apply, Fin.ext_iff, ← dl_eq, ← F14.2.1 k k.2 l l.2, mul_assoc, ← mul_sum]
    --> ⊢ an ↑k * ∑ i, U ↑k ↑i * U ↑l ↑i = an ↑k * ∑ u ∈ range (al ↑k), ∑ v ∈ range (al ↑l), if ap (↑k) u = ap (↑l) v then ac (↑k) u * ac (↑l) v else 0
    rw [← sum_range fun n => U k n * U l n, hU k.2]; /-> ⊢ an ↑k * ∑ u ∈ range (al ↑k), ac (↑k) u * U (↑l) (ap (↑k) u) = … -/ simp only [U, mul_sum, mul_ite, mul_zero, eq_comm (a := ap l _)]
  obtain ⟨g, h⟩ := XA_le fun k => ∑ n ∈ range nP, U k n * a n
  --> g : ℕ → ℝ
  --> h : (qf nP XA (fun k => ∑ n ∈ range nP, U k n * a n) fun k => ∑ n ∈ range nP, U k n * a n) + qf nP RA g g ≤ 2 * ∑ k ∈ range nP, g k * ∑ n ∈ range nP, U k n * a n
  refine ⟨fun n => ∑ k ∈ range nP, g k * U k n, le_trans (le_of_eq ?_) (h.trans (le_of_eq ?_))⟩
  --> ⊢ (… + qf nP … (fun n => ∑ k ∈ range nP, g k * U k n) fun n => ∑ k ∈ range nP, g k * U k n) = (qf nP XA (fun k => ∑ n ∈ range nP, U k n * a n) fun k => ∑ n ∈ range nP, U k n * a n) + qf nP RA g g
  · congr 1
    --> ⊢ … = qf nP XA … …
    · rw [qf_cg (M := XA) (N := fun k l => qf nP (fun n m => WW (n / nA) (n % nA) (m / nA) (m % nA)) (fun n => an k * U k n) fun n => an l * U l n) fun k h l m => by
        --> k : ℕ;  h : k < nP;  l : ℕ;  m : l < nP
        --> ⊢ XA k l = qf nP … (fun n => an k * U k n) fun n => an l * U l n
        rw [XA, ← hq h m fun n m => WW (n / nA) (n % nA) (m / nA) (m % nA)]; simp only [qf, mul_sum (range nP), sum_mul (range nP)]; exact sumc fun _ _ => sumc fun _ _ => by ring, qf_tr]
      --> ⊢ … = qf nP (fun n m => WW (n / nA) (n % nA) (m / nA) (m % nA)) (fun a_1 => ∑ k ∈ range nP, (∑ n ∈ range nP, U k n * a n) * (an k * U k a_1)) fun a_1 => ∑ k ∈ range nP, (∑ n ∈ range nP, U k n * a n) * (an k * U k a_1)
      refine qf_cv fun n hn => ?_
      --> n : ℕ;  hn : n < nP  ⊢ a n = ∑ k ∈ range nP, (∑ n ∈ range nP, U k n * a n) * (an k * U k n)
      have := congrArg (fun M => Matrix.mulVec M (fun n : Fin nP => a n) ⟨n, hn⟩) I
      --> this : ((Matrix.of fun n k => U ↑k ↑n) * Matrix.of fun k n => an ↑k * U ↑k ↑n).mulVec (fun n => a ↑n) ⟨n, hn⟩ = Matrix.mulVec 1 (fun n => a ↑n) ⟨n, hn⟩
      simp only [Matrix.one_mulVec, ← Matrix.mulVec_mulVec] at this; rw [← this]; clear_value U
      --> this : (Matrix.of fun n k => U ↑k ↑n).mulVec ((Matrix.of fun k n => an ↑k * U ↑k ↑n).mulVec fun n => a ↑n) ⟨n, hn⟩ = a n
      --> ⊢ (Matrix.of fun n k => U ↑k ↑n).mulVec ((Matrix.of fun k n => an ↑k * U ↑k ↑n).mulVec fun n => a ↑n) ⟨n, hn⟩ = …
      simp only [Matrix.mulVec, dotProduct, Matrix.of_apply, sum_range, mul_sum, sum_mul]; /-> ⊢ ∑ i, ∑ i_1, U (↑i) n * (an ↑i * U ↑i ↑i_1 * a ↑i_1) = ∑ i, ∑ i_1, U ↑i ↑i_1 * a ↑i_1 * (an ↑i * U (↑i) n) -/ exact sum_congr rfl fun _ _ => sum_congr rfl fun _ _ => by ring
    --> ⊢ (qf nP … … …) = qf nP RA g g
    · rw [← qf_tr]; /-> ⊢ qf nP (fun k l => qf nP (fun n m => RE (n / nA) (m / nA) (n % nA) (m % nA)) (U k) (U l)) g g = qf nP RA g g -/ exact qf_cg (fun k h l m => hq h m _) ..
  --> ⊢ 2 * ∑ k ∈ range nP, g k * ∑ n ∈ range nP, U k n * a n = 2 * ∑ k ∈ range nP, (fun n => ∑ k ∈ range nP, g k * U k n) k * a k
  · clear_value U; congr 1; simp only [mul_sum, sum_mul, mul_assoc]; /-> ⊢ ∑ x ∈ range nP, ∑ i ∈ range nP, g x * (U x i * a i) = ∑ x ∈ range nP, ∑ x_1 ∈ range nP, g x_1 * (U x_1 x * a x) -/ exact sum_comm
lemma ERI_can {f p r q s} (hf : f < 38) {u : ℕ → ℕ} {n} (hu : ∀ i < n, u i < nB) (hp : p < n) (hr : r < n) (hq : q < n) (hs : s < n) {T : ℕ → ℕ → ℕ → ℕ → ℝ}
    (hT : ∀ p r q s, T p r q s = if r ≤ p ∧ s ≤ q ∧ q ≤ p then ERI f (u p) (u r) (u q) (u s) else 0) :
    (if max q s ≤ max p r then T (max p r) (min p r) (max q s) (min q s) else T (max q s) (min q s) (max p r) (min p r)) = ERI f (u p) (u r) (u q) (u s) := by
  have m (p r x) : b0 (u (max p r)) x * b0 (u (min p r)) x = b0 (u p) x * b0 (u r) x := by rcases le_total p r with h | h <;> simp [h, mul_comm]
  rw [← (ERI_hi hf (hu p hp) (hu r hr) (hu q hq) (hu s hs)).eq fun _ _ => rfl]
  --> ⊢ … = ∫ (x : Space) (y : Space), ru f y x * (↑(b0 (u p)) x * ↑(b0 (u r)) x * (↑(b0 (u q)) y * ↑(b0 (u s)) y))
  split_ifs with h <;> rw [hT, if_pos (by omega)] <;> symm
  --> h : max q s ≤ max p r  ⊢ … = ERI f (u (max p r)) (u (min p r)) (u (max q s)) (u (min q s))
  · exact (ERI_hi hf (hu _ (by omega)) (hu _ (by omega)) (hu _ (by omega)) (hu _ (by omega))).eq fun x y => by rw [m, m]
  --> h : ¬max q s ≤ max p r  ⊢ … = ERI f (u (max q s)) (u (min q s)) (u (max p r)) (u (min p r))
  rw [integral_integral_swap]
  --> ⊢ ∫ (y : Space) (x : Space), … = …
  · exact (ERI_hi hf (hu _ (by omega)) (hu _ (by omega)) (hu _ (by omega)) (hu _ (by omega))).eq fun x y => by rw [m, m, ru, ru, norm_sub_rev]; /-> x y : Space  ⊢ gs f (‖y - x‖ ^ 2) * (↑(b0 (u q)) x * ↑(b0 (u s)) x * (↑(b0 (u p)) y * ↑(b0 (u r)) y)) = gs f (‖y - x‖ ^ 2) * (↑(b0 (u p)) y * ↑(b0 (u r)) y * (↑(b0 (u q)) x * ↑(b0 (u s)) x)) -/ ring
  --> ⊢ Integrable (Function.uncurry fun x y => …) (volume.prod volume)
  · have := ((ru_bd hf 0).comp (k := fun w : Space × Space => w.1 - w.2) (by fun_prop)).int (((b0 (u p)).bd.int (b0 (u r)).int).mul_prod ((b0 (u q)).bd.int (b0 (u s)).int))
    --> this : Integrable (fun x => ru f 0 (x.1 - x.2) * (↑(b0 (u p)) x.1 * ↑(b0 (u r)) x.1 * (↑(b0 (u q)) x.2 * ↑(b0 (u s)) x.2))) volume
    simp only [ru, sub_zero] at this; /-> this : Integrable (fun x => gs f (‖x.1 - x.2‖ ^ 2) * …) volume -/ exact this
lemma pair_le {F : Space → Space → ℝ} {a : ℕ → ℕ → ℝ} {v} (h : ∀ q r, H2 (fun x y => b0 q x * b0 r y * F x y) (a q r)) (k : H2 (fun x y => ru 20 y x * (F x y * F x y)) v) :
    ∑ q ∈ range nA, ∑ r ∈ range nA, ∑ p ∈ range nA, ∑ s ∈ range nA, a q r * WW q r p s * a p s ≤ v := by
  obtain ⟨c, hc⟩ := WW_le fun n => a (n / nA) (n % nA)
  --> c : ℕ → ℝ
  --> hc : (qf nP (fun n m => WW (n / nA) (n % nA) (m / nA) (m % nA)) (fun n => a (n / nA) (n % nA)) fun n => a (n / nA) (n % nA)) + qf nP (fun n m => RE (n / nA) (m / nA) (n % nA) (m % nA)) c c ≤ 2 * ∑ k ∈ range nP, c k * a (k / nA) (k % nA)
  have d {n} (h : n ∈ range nP) : n / nA < nA := Nat.div_lt_of_lt_mul (mem_range.1 h)
  have m {n} (h : n ∈ range nP) : n % nA < nA := Nat.mod_lt _ (Nat.zero_lt_of_lt (d h))
  have R : H2 (fun x y => ru 28 y x * ((∑ n ∈ range nP, c n * (b0 (n / nA) x * b0 (n % nA) y)) * ∑ n ∈ range nP, c n * (b0 (n / nA) x * b0 (n % nA) y))) (qf nP (fun n m => RE (n / nA) (m / nA) (n % nA) (m % nA)) c c) := by
    simp only [sum_mul_sum]; simp only [mul_sum]
    --> ⊢ H2 (fun x y => ∑ x_1 ∈ range nP, ∑ i ∈ range nP, ru 28 y x * (c x_1 * (↑(b0 (x_1 / nA)) x * ↑(b0 (x_1 % nA)) y) * (c i * (↑(b0 (i / nA)) x * ↑(b0 (i % nA)) y)))) …
    refine .sum _ fun i hi => .sum _ fun j hj => ((ERI_hi (f := 28) (by simp) (AB (d hi)) (AB (d hj)) (AB (m hi)) (AB (m hj))).mul (c i * c j)).cg (fun _ _ => by ring) ?_
    --> i : ℕ;  hi : i ∈ range nP;  j : ℕ;  hj : j ∈ range nP
    --> ⊢ c i * c j * ERI 28 (i / nA) (j / nA) (i % nA) (j % nA) = c i * … i j * c j
    rw [mul_right_comm]; congr 2; /-> ⊢ ERI 28 (i / nA) (j / nA) (i % nA) (j % nA) = (fun n m => RE (n / nA) (m / nA) (n % nA) (m % nA)) i j -/ exact (ERI_can (u := id) (T := RT) (by simp) (fun _ => AB) (d hi) (d hj) (m hi) (m hj) fun _ _ _ _ => rfl).symm
  have := ((H2.sum (range nP) fun n _ => (h (n / nA) (n % nA)).mul (c n)).mul 2).le (k.add R) fun x y => by
    --> x y : Space
    --> ⊢ 2 * ∑ i ∈ range nP, c i * (↑(b0 (i / nA)) x * ↑(b0 (i % nA)) y * F x y) ≤ ru 20 y x * (F x y * F x y) + ru 28 y x * ((∑ n ∈ range nP, c n * (↑(b0 (n / nA)) x * ↑(b0 (n % nA)) y)) * ∑ n ∈ range nP, c n * (↑(b0 (n / nA)) x * ↑(b0 (n % nA)) y))
    simp only [← mul_assoc _ _ (F x y), ← sum_mul]; rw [mul_assoc, mul_assoc (ru 20 y x)]; /-> ⊢ 2 * ((∑ i ∈ range nP, c i * (↑(b0 (i / nA)) x * ↑(b0 (i % nA)) y)) * F x y) ≤ … -/ exact young (recip (f := 7) (by simp) (sq_nonneg _)) _ _
  --> this : 2 * ∑ i ∈ range nP, c i * a (i / nA) (i % nA) ≤ v + qf nP (fun n m => RE (n / nA) (m / nA) (n % nA) (m % nA)) c c
  rw [← qf_dm]; change qf nP _ _ _ ≤ _; /-> ⊢ (qf nP (fun a b => WW (a / nA) (a % nA) (b / nA) (b % nA)) (fun a_1 => a (a_1 / nA) (a_1 % nA)) fun a_1 => a (a_1 / nA) (a_1 % nA)) ≤ v -/ linarith
end
end Numerics
namespace Numerics
open MeasureTheory Finset Real
noncomputable section
open Function
abbrev Cf := Fin 12 → Space
lemma HI_ins (i : Fin 12) {F : Cf → ℝ} {a} : HI F a ↔ HI (fun w : Space × (Fin 11 → Space) => F (i.insertNth w.1 w.2)) a := by
  have m := (volume_preserving_piFinSuccAbove (fun _ : Fin 12 => Space) i).symm
  --> m : MeasurePreserving (⇑(MeasurableEquiv.piFinSuccAbove (fun x => Space) i).symm) volume volume
  unfold HI; rw [← m.integral_comp' F, ← m.integrable_comp_emb (MeasurableEquiv.measurableEmbedding _)]; /-> ⊢ Integrable (F ∘ ⇑(MeasurableEquiv.piFinSuccAbove (fun x => Space) i).symm) volume ∧ ∫ (x : Space × (Fin 11 → Space)), F ((MeasurableEquiv.piFinSuccAbove (fun x => Space) i).symm x) ∂volume = a ↔ Integrable (fun w => F (i.insertNth w.1 w.2)) volume ∧ ∫ (x : Space × (Fin 11 → Space)), (fun w => F (i.insertNth w.1 w.2)) x = a -/ rfl
def rho (z : Space) : ℝ := (∫ y, om y)⁻¹ * om z
lemma om_ip : 0 < ∫ y, om y := integral_pos_of_integrable_nonneg_nonzero om_cont om_int (fun x => (om_pos x).le) (om_pos 0).ne'
lemma rho_pos (z) : 0 ≤ rho z := mul_nonneg (inv_pos.2 om_ip).le (om_pos z).le
lemma rho_hi : HI rho 1 := ((HI.of om_int).mul _).cg (fun _ => rfl) (inv_mul_cancel₀ om_ip.ne')
lemma HI.sl {F K : Cf → ℝ} {a} (h : HI F a) (i) (e : ∀ x, ∫ z, F (update x i z) = K x) : HI (fun x => rho (x i) * K x) a := by
  rw [HI_ins i] at h ⊢; simp only [← e, Fin.insertNth_apply_same, Fin.update_insertNth]
  --> h : HI (fun w => F (i.insertNth w.1 w.2)) a
  --> ⊢ HI (fun w => rho w.1 * ∫ (z : Space), F (i.insertNth z w.2)) a
  refine ⟨rho_hi.1.mul_prod h.1.integral_prod_right, ?_⟩
  --> ⊢ ∫ (x : Space × (Fin 11 → Space)), (fun w => rho w.1 * ∫ (z : Space), F (i.insertNth z w.2)) x = a
  rw [Measure.volume_eq_prod, integral_prod_mul rho fun y : Fin 11 → Space => ∫ z, F (i.insertNth z y), rho_hi.2, one_mul, ← h.2]; /-> ⊢ ∫ (y : Fin 11 → Space), ∫ (z : Space), F (i.insertNth z y) ∂volume = ∫ (x : Space × (Fin 11 → Space)), (fun w => F (i.insertNth w.1 w.2)) x -/ exact (integral_prod_symm _ h.1).symm
lemma HI.sl2 {F : Cf → ℝ} {a} (h : HI F a) {i j} (n : i ≠ j) : HI (fun x => rho (x i) * (rho (x j) * ∫ y, ∫ z, F (update (update x i y) j z))) a :=
  (h.sl j fun _ => rfl).sl i fun x => by simp only [update_of_ne n.symm, integral_const_mul]
lemma sl_le {F G K L : Cf → ℝ} {a} (i) (m : Measurable F) (p : ∀ x, 0 ≤ F x) (h : HI G a) (k : ∀ x, HI (fun z => F (update x i z)) (K x)) (l : ∀ x, ∫ z, G (update x i z) = L x) (e : ∀ x, K x ≤ L x) : Integrable F ∧ ∫ x, F x ≤ a := by
  have I : Integrable F := by
    have m' : Measurable fun w : Space × (Fin 11 → Space) => F (i.insertNth w.1 w.2) := m.comp (MeasurableEquiv.piFinSuccAbove (fun _ : Fin 12 => Space) i).symm.measurable
    have k' (y) := k (i.insertNth 0 y); have l' (y) := l (i.insertNth 0 y); simp only [Fin.update_insertNth] at k' l'
    --> k' : ∀ (y : Fin 11 → Space), HI (fun z => F (i.insertNth z y)) (K (i.insertNth 0 y))
    --> l' : ∀ (y : Fin 11 → Space), ∫ (z : Space), G (i.insertNth z y) = L (i.insertNth 0 y)
    refine ((HI_ins i).2 (.of ((integrable_prod_iff' m'.aestronglyMeasurable).2 ⟨.of_forall fun y => (k' y).1, ?_⟩))).1
    --> ⊢ Integrable (fun y => ∫ (x : Space), ‖F (i.insertNth (x, y).1 (x, y).2)‖ ∂volume) volume
    refine ((HI_ins i).1 h).1.integral_prod_right.mono' m'.norm.stronglyMeasurable.integral_prod_left'.aestronglyMeasurable (.of_forall fun y => ?_)
    --> y : Fin 11 → Space  ⊢ ‖…‖ ≤ ∫ (x : Space), G (i.insertNth (x, y).1 (x, y).2)
    simp only [norm_of_nonneg (p _)]; rw [norm_of_nonneg (integral_nonneg fun _ => p _), (k' y).2, l']; /-> ⊢ K (i.insertNth 0 y) ≤ L (i.insertNth 0 y) -/ exact e _
  exact ⟨I, ((HI.of I).sl i fun x => (k x).2).le (h.sl i l) fun x => mul_le_mul_of_nonneg_left (e x) (rho_pos _)⟩
def OM (x : Cf) : ℝ := ∏ i, om (x i)
def OE (i : Fin 12) (x : Cf) : ℝ := ∏ l ∈ univ.erase i, om (x l)
lemma OM_up (x i z) : OM (update x i z) = om z * OE i x := by
  rw [OM, ← mul_prod_erase _ _ (mem_univ i), update_self]; congr 1; /-> ⊢ ∏ x_1 ∈ univ.erase i, om (update x i z x_1) = OE i x -/ exact prod_congr rfl fun l h => by rw [update_of_ne (ne_of_mem_erase h)]
def Nice (F : Cf → ℝ) : Prop := Measurable F ∧ ∃ C, ∀ x, |F x| ≤ C * OM x
variable {F G : Cf → ℝ} {i j : Fin 12}
lemma Nice.int (h : Nice F) : Integrable F := let ⟨m, C, h⟩ := h; ((Integrable.fintype_prod fun _ => om_int).const_mul C).mono' m.aestronglyMeasurable (.of_forall h)
lemma Nice.bd (h : Nice F) : Bd F := let ⟨m, C, h⟩ := h; ⟨m, |C| * 1, fun x => (h x).trans (mul_le_mul (le_abs_self _) (prod_le_one (fun _ _ => (om_pos _).le) fun _ _ => om_le _) (prod_nonneg fun _ _ => (om_pos _).le) (abs_nonneg _))⟩
lemma Bd.ni : Bd G → Nice F → Nice fun x => G x * F x := fun ⟨n, B, k⟩ ⟨m, C, h⟩ => ⟨n.mul m, B * C, fun x => by
  --> ⊢ |(fun x => G x * F x) x| ≤ B * C * OM x
  rw [abs_mul, mul_assoc]; /-> ⊢ |G x| * |F x| ≤ B * (C * OM x) -/ exact mul_le_mul (k x) (h x) (abs_nonneg _) ((abs_nonneg _).trans (k x))⟩
lemma Nice.i1 (h : Nice F) (x i) : Integrable fun z => F (update x i z) := let ⟨m, C, h⟩ := h
  ((om_int.mul_const (OE i x)).const_mul C).mono' (m.comp (measurable_update x)).aestronglyMeasurable (.of_forall fun z => by rw [← OM_up]; /-> ⊢ ‖F (update x i z)‖ ≤ C * OM (update x i z) -/ exact h _)
lemma Nice.i2 (h : Nice F) (x) (n : i ≠ j) : Integrable fun w : Space × Space => F (update (update x i w.1) j w.2) := by
  obtain ⟨m, C, h⟩ := h
  --> m : Measurable F;  C : ℝ;  h : ∀ (x : Cf), |F x| ≤ C * OM x
  refine (((om_int.mul_prod om_int).mul_const (∏ l ∈ (univ.erase j).erase i, om (x l))).const_mul C).mono' (m.comp (by fun_prop)).aestronglyMeasurable (.of_forall fun z => (h _).trans (le_of_eq ?_))
  --> z : Space × Space
  --> ⊢ C * OM (update (update x i z.1) j z.2) = C * (om z.1 * om z.2 * ∏ l ∈ (univ.erase j).erase i, om (x l))
  rw [OM_up, OE, ← mul_prod_erase _ _ (mem_erase.2 ⟨n, mem_univ i⟩), update_self, prod_congr rfl fun l h => by rw [update_of_ne (ne_of_mem_erase h)]]; /-> ⊢ C * (om z.2 * (om z.1 * …)) = C * (om z.1 * om z.2 * ∏ l ∈ (univ.erase j).erase i, om (x l)) -/ ring
lemma Nice.h2 (h : Nice F) (x) (n : i ≠ j) : H2 (fun y z => F (update (update x i y) j z)) (∫ y, ∫ z, F (update (update x i y) j z)) :=
  ⟨_, fun _ => .of (h.i1 _ j), .of (h.i2 x n).integral_prod_left⟩
lemma S.at (p : S) (i) : Bd fun x : Cf => p (x i) := p.bd.comp (measurable_pi_apply i)
def Ii (i : Fin 12) (q : S) (F : Cf → ℝ) (x : Cf) : ℝ := ∫ z, q z * F (update x i z)
lemma Ii_up (q x z) : Ii i q F (update x i z) = Ii i q F x := by simp only [Ii, update_idem]
lemma Nice.comm (h : Nice F) (n : i ≠ j) (p q : S) (x) : Ii i p (Ii j q F) x = Ii j q (Ii i p F) x := by
  have := ((p.at i).ni ((q.at j).ni h)).i2 x n; simp only [update_self, update_of_ne n] at this
  --> this : Integrable (fun w => ↑p w.1 * (↑q w.2 * F (update (update x i w.1) j w.2))) volume
  simp only [Ii, ← integral_const_mul]; rw [integral_integral_swap this]; /-> ⊢ ∫ (y : Space) (x_1 : Space), ↑p x_1 * (↑q y * F (update (update x i x_1) j y)) = ∫ (z : Space) (a : Space), ↑q z * (↑p a * F (update (update x j z) i a)) -/ simp only [update_comm n, mul_left_comm]
lemma Nice.ee (h : Nice F) (i) (p q : S) : Nice fun x => p (x i) * Ii i q F x := by
  obtain ⟨m, C, h⟩ := (q.at i).ni h; obtain ⟨B, k⟩ := p.dec
  --> m : Measurable fun x => ↑q (x i) * F x;  C : ℝ
  --> h : ∀ (x : Cf), |(fun x => ↑q (x i) * F x) x| ≤ C * OM x;  B : ℝ
  --> k : ∀ (x : Space), |↑p x| ≤ B * om x
  refine ⟨(p.at i).1.mul ?_, B * (C * ∫ z, om z), fun x => ?_⟩
  --> ⊢ Measurable (Ii i q F)
  · have := ((m.comp (measurable_update' (a := i))).stronglyMeasurable.integral_prod_right' (ν := volume)).measurable
    --> this : Measurable fun x => ∫ (y : Space), ((fun x => ↑q (x i) * F x) ∘ fun p => update p.1 i p.2) (x, y)
    simp only [comp, update_self] at this; /-> this : Measurable fun x => ∫ (y : Space), ↑q y * F (update x i y) -/ exact this
  --> x : Cf  ⊢ |(fun x => ↑p (x i) * Ii i q F x) x| ≤ B * (C * ∫ (z : Space), om z) * OM x
  have : |Ii i q F x| ≤ _ := norm_integral_le_of_norm_le (f := fun z => q z * F (update x i z)) ((om_int.mul_const (OE i x)).const_mul C) (.of_forall fun z => by have := h (update x i z); simp only [OM_up, update_self] at this; /-> z : Space;  this : |↑q z * F (update x i z)| ≤ C * (om z * OE i x)  ⊢ ‖↑q z * F (update x i z)‖ ≤ C * (om z * OE i x) -/ exact this)
  --> this : |Ii i q F x| ≤ ∫ (x_1 : Space), C * (om x_1 * OE i x)
  rw [abs_mul]; refine (mul_le_mul (k _) this (abs_nonneg _) ((abs_nonneg _).trans (k _))).trans (le_of_eq ?_)
  --> ⊢ B * om (x i) * ∫ (x_1 : Space), C * (om x_1 * OE i x) = B * (C * ∫ (z : Space), om z) * OM x
  rw [integral_const_mul, integral_mul_const, show OM x = om (x i) * OE i x by rw [← OM_up, update_eq_self]]; /-> ⊢ B * om (x i) * (C * ((∫ (a : Space), om a) * OE i x)) = B * (C * ∫ (z : Space), om z) * (om (x i) * OE i x) -/ ring
lemma int_pm (s : Equiv.Perm (Fin 12)) (F : Cf → ℝ) : ∫ x : Cf, F (x ∘ s) = ∫ x, F x :=
  (volume_measurePreserving_piCongrLeft (fun _ : Fin 12 => Space) s).symm.integral_comp' F
def NS : Submodule ℝ (Cf → ℝ) where
  carrier := {F | Nice F}
  zero_mem' := ⟨measurable_const, 0, by simp⟩
  add_mem' := fun ⟨n, B, k⟩ ⟨m, C, h⟩ => ⟨n.add m, B + C, fun x => (abs_add_le _ _).trans (by linarith [k x, h x])⟩
  smul_mem' c _ h := (Bd.const c).ni h
def NN : Type := NS
instance : AddCommGroup NN := inferInstanceAs (AddCommGroup NS)
instance : Module ℝ NN := inferInstanceAs (Module ℝ NS)
def NN.v (f : NN) : Cf → ℝ := Subtype.val f
lemma NN.ni (f : NN) : Nice f.v := Subtype.prop f
def NN.mk (F) (h : Nice F) : NN := (⟨F, h⟩ : NS)
lemma NN.ext {f g : NN} (h : ∀ x, f.v x = g.v x) : f = g := Subtype.ext (funext h)
lemma NN.hi (f g : NN) : HI (fun x => f.v x * g.v x) (∫ x, f.v x * g.v x) := .of (f.ni.bd.int g.ni.int)
def ip : NN →ₗ[ℝ] NN →ₗ[ℝ] ℝ := LinearMap.mk₂ ℝ (fun f g => ∫ x, f.v x * g.v x) (fun f k g => ((f.hi g).add (k.hi g)).eq fun _ => (add_mul ..).symm)
  (fun c f g => ((f.hi g).mul c).eq fun _ => (mul_assoc ..).symm) (fun f k g => ((f.hi k).add (f.hi g)).eq fun _ => (mul_add ..).symm) fun c f g => ((f.hi g).mul c).eq fun _ => mul_left_comm ..
lemma ip_hi (f g : NN) : HI (fun x => f.v x * g.v x) (ip f g) := f.hi g
lemma ip_symm (f g) : ip f g = ip g f := (ip_hi g f).eq fun _ => mul_comm ..
lemma ip_pos (f) : 0 ≤ ip f f := (ip_hi f f).pos fun _ => mul_self_nonneg _
def Pw (i j : Fin 12) : NN →ₗ[ℝ] NN where
  toFun f := .mk (fun x => f.v (x ∘ Equiv.swap i j)) (let ⟨m, C, h⟩ := f.ni; ⟨m.comp (measurable_pi_lambda _ fun _ => measurable_pi_apply _), C, fun x => (h _).trans (le_of_eq (congrArg _ (Equiv.prod_comp _ fun i => om (x i))))⟩)
  map_add' _ _ := rfl
  map_smul' _ _ := rfl
lemma Pw_v (f x) : (Pw i j f).v x = f.v (x ∘ Equiv.swap i j) := rfl
lemma Pw_Pw (f) : Pw i j (Pw i j f) = f := NN.ext fun x => by simp [Pw_v, comp_def]
lemma ip_Pw (f g) : ip (Pw i j f) g = ip f (Pw i j g) := by
  nth_rw 1 [← Pw_Pw (i := i) (j := j) g]; /-> ⊢ (ip ((Pw i j) f)) ((Pw i j) ((Pw i j) g)) = (ip f) ((Pw i j) g) -/ exact int_pm _ fun x => f.v x * (Pw i j g).v x
lemma anti_ip {J : Finset (Fin 12)} (n : i ∉ J) (f g : NN) (h : ∀ j ∈ J, ∀ k ∈ J, j ≠ k → Pw j k g = -g) :
    ip (f - ∑ j ∈ J, Pw i j f) (g - ∑ j ∈ J, Pw i j g) = (1 + J.card) * (ip f g - ∑ j ∈ J, ip f (Pw i j g)) := by
  have a (j) (hj : j ∈ J) : Pw i j (g - ∑ j ∈ J, Pw i j g) = -(g - ∑ j ∈ J, Pw i j g) := by
    rw [← add_sum_erase _ _ hj, map_sub, map_add, Pw_Pw, map_sum, sum_congr rfl (g := fun k => -Pw i k g), sum_neg_distrib]; /-> ⊢ (Pw i j) g - (g + -∑ x ∈ J.erase j, (Pw i x) g) = -(g - ((Pw i j) g + ∑ x ∈ J.erase j, (Pw i x) g)) -/ abel
    --> ⊢ ∀ x ∈ J.erase j, (Pw i j) ((Pw i x) g) = -(Pw i x) g
    intro k hk; obtain ⟨u, hk⟩ := mem_erase.1 hk
    --> k : Fin 12;  hk✝ : k ∈ J.erase j;  u : k ≠ j;  hk : k ∈ J  ⊢ (Pw i j) ((Pw i k) g) = -(Pw i k) g
    rw [← map_neg, ← h j hj k hk u.symm]; refine NN.ext fun x => ?_; simp only [Pw_v]; congr 1; funext l; simp only [comp]; congr 1
    --> x : Cf;  l : Fin 12  ⊢ (Equiv.swap i j) ((Equiv.swap i k) l) = (Equiv.swap i k) ((Equiv.swap j k) l)
    have : i ≠ j := fun e => n (e ▸ hj); have : i ≠ k := fun e => n (e ▸ hk)
    simp only [Equiv.swap_apply_def]; /-> ⊢ (if (if l = i then k else if l = k then i else l) = i then j else if (if l = i then k else if l = k then i else l) = j then i else if l = i then k else if l = k then i else l) = if (if l = j then k else if l = k then j else l) = i then k else if (if l = j then k else if l = k then j else l) = k then i else if l = j then k else if l = k then j else l -/ grind
  rw [← map_sum, ← map_sub]; generalize g - _ = A at *
  --> A : NN;  a : ∀ j ∈ J, (Pw i j) A = -A  ⊢ (ip (f - ∑ j ∈ J, (Pw i j) f)) A = (1 + ↑(#J)) * (ip f) A
  rw [map_sub, map_sum, LinearMap.sub_apply, LinearMap.sum_apply, sum_congr rfl fun j h => by rw [ip_Pw, a j h]]; simp; /-> ⊢ (ip f) A + ↑(#J) * (ip f) A = (1 + ↑(#J)) * (ip f) A -/ ring
structure St where
  v : Cf → ℝ
  sm : ContDiff ℝ (⊤ : ℕ∞) v
  cs : HasCompactSupport v
  pa : Pauli 6 v
  no : ∫ x, v x ^ 2 = 1
namespace St
variable (u : St)
lemma ni : Nice u.v := ⟨u.sm.continuous.measurable, cpt_dec u.sm.continuous u.cs (by unfold OM; fun_prop) fun _ => prod_pos fun _ _ => om_pos _⟩
def n : NN := .mk _ u.ni
lemma one : HI (fun x => u.v x * u.v x) 1 := ⟨u.ni.bd.int u.ni.int, by simpa only [sq] using u.no⟩
lemma nn : ip u.n u.n = 1 := u.one.2
def e (i : Fin 12) (p q : S) : NN := .mk _ (u.ni.ee i p q)
lemma e_v (p q x) : (u.e i p q).v x = p (x i) * Ii i q u.v x := rfl
lemma e_hi (i p q g) : HI (fun x => rho (x i) * (Ii i q u.v x * Ii i p g.v x)) (ip (u.e i p q) g) :=
  (ip_hi _ _).sl i fun x => by simp only [e_v, Ii_up, update_self, mul_comm (p _) (Ii ..), mul_assoc, integral_const_mul]; /-> ⊢ Ii i q u.v x * ∫ (a : Space), ↑p a * g.v (update x i a) = Ii i q u.v x * Ii i p g.v x -/ rfl
def ga (i : Fin 12) (p q : S) : ℝ := ip (u.e i p q) u.n
lemma ga_hi (i p q) : HI (fun x => rho (x i) * (Ii i p u.v x * Ii i q u.v x)) (u.ga i p q) := (u.e_hi i p q u.n).cg (fun _ => congrArg _ (mul_comm ..)) rfl
lemma e_ii (i p q r s) : ip (u.e i p q) (u.e i r s) = Sx p r * u.ga i q s := (u.e_hi ..).2.symm.trans <| ((u.ga_hi i q s).mul _).eq fun x => by
  --> ⊢ (Sx p) r * (rho (x i) * (Ii i q u.v x * Ii i s u.v x)) = rho (x i) * (Ii i q u.v x * Ii i p (u.e i r s).v x)
  rw [show Ii i p (u.e i r s).v x = Ii i s u.v x * Sx p r from ((Sx_hi p r).mul _).eq fun z => by rw [e_v, Ii_up, update_self]; ring]; /-> ⊢ … = rho (x i) * (Ii i q u.v x * (Ii i s u.v x * (Sx p) r)) -/ ring
lemma I_e (n : i ≠ j) (p r s x) : Ii i p (u.e j r s).v x = r (x j) * Ii i p (Ii j s u.v) x := by
  rw [Ii, Ii, ← integral_const_mul]; /-> ⊢ ∫ (z : Space), ↑p z * (u.e j r s).v (update x i z) = ∫ (a : Space), ↑r (x j) * (↑p a * Ii j s u.v (update x i a)) -/ simp only [e_v, update_of_ne n.symm, mul_left_comm]
lemma e_ij (n : i ≠ j) (p q r s) : HI (fun x => rho (x j) * (rho (x i) * Ii i p (Ii j s u.v) x * Ii i q (Ii j r u.v) x)) (ip (u.e i p q) (u.e j r s)) :=
  (u.e_hi ..).sl j fun x => by
    --> ⊢ ∫ (z : Space), rho (update x j z i) * (Ii i q u.v (update x j z) * Ii i p (u.e j r s).v (update x j z)) = rho (x i) * Ii i p (Ii j s u.v) x * Ii i q (Ii j r u.v) x
    simp only [u.I_e n, u.ni.comm n, Ii_up, update_self, update_of_ne n]; rw [Ii.eq_1 j r, ← integral_const_mul]; congr 1; funext z; /-> z : Space  ⊢ rho (x i) * (Ii i q u.v (update x j z) * (↑r z * Ii j s (Ii i p u.v) x)) = rho (x i) * Ii j s (Ii i p u.v) x * (↑r z * Ii i q u.v (update x j z)) -/ ring
lemma e_rev (n : i ≠ j) (p q r s) : ip (u.e j s r) (u.e i q p) = ip (u.e i p q) (u.e j r s) := by
  rw [ip_symm, ← (u.e_ij n q p s r).2]; /-> ⊢ ∫ (x : Cf), (fun x => rho (x j) * (rho (x i) * Ii i q (Ii j r u.v) x * Ii i p (Ii j s u.v) x)) x = (ip (u.e i p q)) (u.e j r s) -/ exact (u.e_ij n ..).eq fun _ => by ring
lemma e_ex (n : i ≠ j) (p q r s) : ip (u.e i p q) (Pw i j (u.e i r s)) = ip (u.e i s q) (u.e j r p) := (u.e_hi ..).2.symm.trans <| (u.e_hi ..).eq fun x => by
  --> ⊢ rho (x i) * (Ii i q u.v x * Ii i s (u.e j r p).v x) = rho (x i) * (Ii i q u.v x * Ii i p ((Pw i j) (u.e i r s)).v x)
  congr 2; rw [u.I_e n, u.ni.comm n, Ii, Ii, ← integral_const_mul]; congr 1; funext y
  --> y : Space
  --> ⊢ ↑r (x j) * (↑p y * Ii i s u.v (update x j y)) = ↑p y * ((Pw i j) (u.e i r s)).v (update x i y)
  rw [Pw_v, e_v, mul_left_comm]; congr 2; /-> ⊢ ↑r (x j) = ↑r ((update x i y ∘ ⇑(Equiv.swap i j)) i) -/ simp [n.symm]
  --> ⊢ Ii i s u.v (update x j y) = Ii i s u.v (update x i y ∘ ⇑(Equiv.swap i j))
  unfold Ii; congr 1; funext z; congr 2; funext l; simp only [update_apply, comp, Equiv.swap_apply_def]; /-> z : Space;  l : Fin 12  ⊢ (if l = i then z else if l = j then y else x l) = if l = i then z else if (if l = i then j else if l = j then i else l) = i then y else x (if l = i then j else if l = j then i else l) -/ grind
lemma e_Pw {k} (n : j ≠ k) (h : j.1 < 6 ↔ k.1 < 6) (i p q) : Pw j k (u.e i p q) = -u.e (Equiv.swap j k i) p q := NN.ext fun x => by
  --> ⊢ ((Pw j k) (u.e i p q)).v x = (-u.e ((Equiv.swap j k) i) p q).v x
  change p _ * Ii _ _ _ _ = -(p _ * Ii _ _ _ _)
  --> ⊢ ↑p ((x ∘ ⇑(Equiv.swap j k)) i) * Ii i q u.v (x ∘ ⇑(Equiv.swap j k)) = -(↑p (x ((Equiv.swap j k) i)) * Ii ((Equiv.swap j k) i) q u.v x)
  simp only [Ii, ← update_comp_eq_of_injective x (Equiv.swap j k).injective, u.pa j k n h, mul_neg, integral_neg]; /-> ⊢ -(↑p ((x ∘ ⇑(Equiv.swap j k)) i) * ∫ (a : Space), ↑q a * u.v (update x ((Equiv.swap j k) i) a)) = -(↑p (x ((Equiv.swap j k) i)) * ∫ (z : Space), ↑q z * u.v (update x ((Equiv.swap j k) i) z)) -/ rfl
lemma e_sm (n : i ≠ j) (h : i.1 < 6 ↔ j.1 < 6) (p q r s) : ip (u.e i p q) (Pw i j (u.e i r s)) = -ip (u.e i p q) (u.e j r s) := by
  rw [u.e_Pw n h, Equiv.swap_apply_left, map_neg]
lemma pauli (y : S) : ∑ i, u.ga i y y ≤ 2 * Sx y y := by
  have P (J : Finset (Fin 12)) (h : ∀ i ∈ J, ∀ j ∈ J, (i.1 < 6 ↔ j.1 < 6)) : ∑ i ∈ J, u.ga i y y ≤ Sx y y := by
    have a : ip (∑ i ∈ J, u.e i y y) u.n = ∑ i ∈ J, u.ga i y y := by simp [ga]
    have b : ip (∑ i ∈ J, u.e i y y) (∑ i ∈ J, u.e i y y) = Sx y y * ∑ i ∈ J, u.ga i y y := by
      rw [map_sum ip, LinearMap.sum_apply, mul_sum]; refine sum_congr rfl fun i hi => ?_
      --> i : Fin 12;  hi : i ∈ J  ⊢ (ip (u.e i y y)) (∑ i ∈ J, u.e i y y) = (Sx y) y * u.ga i y y
      rw [map_sum, sum_eq_single_of_mem i hi fun j hj n => by linarith [u.e_ex n.symm y y y y, u.e_sm n.symm (h i hi j hj) y y y y], e_ii]
    generalize ∑ i ∈ J, u.ga i y y = t at *; generalize ∑ i ∈ J, u.e i y y = f at *
    --> t : ℝ;  f : NN;  a : (ip f) u.n = t;  b : (ip f) f = (Sx y) y * t  ⊢ t ≤ (Sx y) y
    have := ip_pos (t • u.n - f); simp only [map_sub, map_smul, LinearMap.sub_apply, LinearMap.smul_apply, ip_symm u.n f, a, b, u.nn, smul_eq_mul] at this
    --> this : 0 ≤ t * (t * 1 - t) - (t * t - (Sx y) y * t)
    by_contra! k; /-> k : (Sx y) y < t  ⊢ False -/ nlinarith [Sx_pos y]
  rw [← sum_filter_add_sum_filter_not univ fun i : Fin 12 => i.1 < 6, two_mul]; /-> ⊢ ∑ x with ↑x < 6, u.ga x y y + ∑ x with ¬↑x < 6, u.ga x y y ≤ (Sx y) y + (Sx y) y -/ exact add_le_add (P _ (by decide)) (P _ (by decide))
def sl (i : Fin 12) (x : Cf) : S := .mk (fun z => u.v (update x i z)) (.cpt (u.sm.comp (contDiff_update _ x i)) (u.cs.comp_isClosedEmbedding (isClosedEmbedding_update x i)))
lemma sl_v (x z) : u.sl i x z = u.v (update x i z) := rfl
def ev (w : Cf → ℝ) : ℝ := ∫ x, w x * (u.v x * u.v x)
lemma ev_hi (h : Bd F) : HI (fun x => F x * (u.v x * u.v x)) (u.ev F) := .of (h.int u.one.1)
end St
def kd (F : Cf → ℝ) (i : Fin 12) (x : Cf) : ℝ := (∑ k, fderiv ℝ F x (Pi.single i (EuclideanSpace.single k 1)) ^ 2) / 2
lemma pd_up (h : Differentiable ℝ F) (x i k z) : pd k (fun z => F (update x i z)) z = fderiv ℝ F (update x i z) (Pi.single i (EuclideanSpace.single k 1)) := by
  rw [pd, show (fun z => F (update x i z)) = F ∘ update x i from rfl, ((h _).hasFDerivAt.comp z (hasFDerivAt_update x z)).fderiv, ContinuousLinearMap.comp_apply]
  --> ⊢ (fderiv ℝ F (update x i z)) ((ContinuousLinearMap.pi (Pi.single i (ContinuousLinearMap.id ℝ Space))) (EuclideanSpace.single k 1)) = …
  congr 1; funext l; /-> l : Fin 12  ⊢ … (EuclideanSpace.single k 1) l = Pi.single i (EuclideanSpace.single k 1) l -/ by_cases e : l = i <;> simp [e]
lemma ru_at [Fact Facts] {f} (h : f < 38) (i) {p : Cf → Space} (m : Measurable p) : Bd fun x : Cf => ru f (p x) (x i) := by
  have := (ru_bd h 0).comp ((measurable_pi_apply i).sub m); simp only [ru, sub_zero] at this; /-> this : Bd fun x => gs f (‖((fun f => f i) - p) x‖ ^ 2) -/ exact this
namespace St
variable (u : St)
def T (i : Fin 12) : ℝ := ∫ x, kd u.v i x
lemma T_hi (i) : HI (kd u.v i) (u.T i) := .of <| Continuous.integrable_of_hasCompactSupport (by have := u.sm.continuous_fderiv (by simp); unfold kd; /-> this : Continuous (fderiv ℝ u.v)  ⊢ Continuous fun x => (∑ k, (fderiv ℝ u.v x) (Pi.single i (EuclideanSpace.single k 1)) ^ 2) / 2 -/ fun_prop)
  ((u.cs.fderiv ℝ).mono fun x h k => h (by simp [kd, k]))
lemma gr_sl (i x z) : kd u.v i (update x i z) = gr (u.sl i x) z := by simp only [kd, ← pd_up (u.sm.differentiable (by simp))]; /-> ⊢ (∑ x_1, pd x_1 (fun z => u.v (update x i z)) z ^ 2) / 2 = gr (u.sl i x) z -/ rfl
lemma coul [Fact Facts] (i) {p : Cf → Space} (m : Measurable p) (h : ∀ x z, p (update x i z) = p x) :
    HI (fun x => 1 / ‖x i - p x‖ * (u.v x * u.v x)) (u.ev fun x => 1 / ‖x i - p x‖) ∧ (u.ev fun x => 1 / ‖x i - p x‖) ≤ xe 19 * u.T i + u.ev fun x => ru 36 (p x) (x i) := by
  refine And.imp_left .of (sl_le (K := fun x => Cp (p x) (u.sl i x)) i (by have := u.ni.1; fun_prop) (fun _ => mul_nonneg (by positivity) (mul_self_nonneg _)) (((u.T_hi i).mul _).add (u.ev_hi (ru_at (by simp) i m)))
    (fun x => by simp only [h, update_self]; exact Cp_hi _ (u.sl i x)) (fun x => (((Tx_hi (u.sl i x)).mul (xe 19)).add ((ru_bd (f := 36) (by simp) (p x)).W (u.sl i x) (u.sl i x))).eq fun z => by rw [gr_sl, h, update_self]; rfl) fun x => ?_)
  --> x : Cf
  --> ⊢ Cp (p x) (u.sl i x) ≤ xe 19 * (Tx (u.sl i x)) (u.sl i x) + ((W (ru 36 (p x))) (u.sl i x)) (u.sl i x)
  have := mg_T F7.1 (by simp) (p x) (u.sl i x); rw [F7.2.2.2.1] at this; /-> this : 1 * Cp (p x) (u.sl i x) + 0 * (Sx (u.sl i x)) (u.sl i x) + ((W (ru 12 (p x))) (u.sl i x)) (u.sl i x) - ((W (ru 12 (p x))) (u.sl i x)) (u.sl i x) - ((W (ru 36 (p x))) (u.sl i x)) (u.sl i x) ≤ xe 19 * (Tx (u.sl i x)) (u.sl i x) -/ linarith
end St
end
end Numerics
namespace Numerics
open MeasureTheory Finset Real
noncomputable section
open Function
abbrev F4t := ℕ → ℕ → ℕ → ℕ → ℝ
def T4 (M : F4t) : ℝ := ∑ p ∈ range nA, ∑ q ∈ range nA, ∑ r ∈ range nA, ∑ s ∈ range nA, M p q r s
lemma t12 (M) : T4 M = T4 fun a b c d => M b a c d := sum_comm
lemma t23 (M) : T4 M = T4 fun a b c d => M a c b d := sumc fun _ _ => sum_comm
lemma t34 (M) : T4 M = T4 fun a b c d => M a b d c := sumc fun _ _ => sumc fun _ _ => sum_comm
def Zl (t : ℕ) : F4t →ₗ[ℝ] ℝ where
  toFun M := T4 fun p q r s => ZZ t p q r s * M p q r s
  map_add' _ _ := by simp only [T4, Pi.add_apply, mul_add, sum_add_distrib]
  map_smul' c _ := by simp only [T4, Pi.smul_apply, smul_eq_mul, RingHom.id_apply, mul_sum, mul_left_comm c]
lemma Zl_eq (t M) : Zl t M = T4 fun p q r s => ZZ t p q r s * M p q r s := rfl
lemma sum_Iio2 (w : Fin 12 → Fin 12 → ℝ) : ∑ i, ∑ j ∈ Iio i, (w i j + w j i) = ∑ i, ∑ j, w i j - ∑ i, w i i := by
  simp only [sum_add_distrib, ← filter_gt_eq_Iio, sum_filter]; rw [sum_comm (f := fun i j => if j < i then w j i else 0), ← sum_add_distrib, ← sum_sub_distrib]
  --> ⊢ ∑ x, ((∑ a, if a < x then w x a else 0) + ∑ x_1, if x < x_1 then w x x_1 else 0) = ∑ x, (∑ j, w x j - w x x)
  refine sum_congr rfl fun i _ => ?_; rw [← Fintype.sum_ite_eq i (w i), ← sum_add_distrib, ← sum_sub_distrib]; /-> i : Fin 12;  x✝ : i ∈ univ  ⊢ ∑ x, ((if x < i then w i x else 0) + if i < x then w i x else 0) = ∑ x, (w i x - if i = x then w i x else 0) -/ exact sum_congr rfl fun j _ => by grind
variable [Fact Facts]
lemma Zl_pos {t} (ht : t < 2) (f : ℕ → ℕ → NN) {M : F4t} (h : ∀ p q r s, ip (f p q) (f r s) = M p q r s) : 0 ≤ Zl t M := by
  rw [Zl_eq, T4]
  --> ⊢ 0 ≤ ∑ p ∈ range nA, ∑ q ∈ range nA, ∑ r ∈ range nA, ∑ s ∈ range nA, ZZ t p q r s * M p q r s
  refine HI.pos (.sum _ fun p _ => .sum _ fun q _ => .sum _ fun r _ => .sum _ fun s _ => (h p q r s ▸ ip_hi (f p q) (f r s)).mul (ZZ t p q r s)) fun x => ?_
  --> x : Cf
  --> ⊢ 0 ≤ ∑ i ∈ range nA, ∑ i_1 ∈ range nA, ∑ i_2 ∈ range nA, ∑ i_3 ∈ range nA, ZZ t i i_1 i_2 i_3 * ((f i i_1).v x * (f i_2 i_3).v x)
  let I := (range nA ×ˢ range nA).sigma fun w => range (il w.1 w.2)
  let B (w : (_ : ℕ × ℕ) × ℕ) := ib w.1.1 w.1.2 w.2
  let K (w : (_ : ℕ × ℕ) × ℕ) := ii w.1.1 w.1.2 w.2
  let c (w : (_ : ℕ × ℕ) × ℕ) := ic w.1.1 w.1.2 w.2 * (f w.1.1 w.1.2).v x
  have m (w) (h : w ∈ I) : B w < 2 * nat 9 ∧ K w < gz (B w / 2) := by simp [I] at h; /-> h : (w.fst.1 < nA ∧ w.fst.2 < nA) ∧ w.snd < il w.fst.1 w.fst.2 -/ exact F13.2 _ h.1.1 _ h.1.2 _ h.2
  refine le_of_le_of_eq (b := ∑ v ∈ I, ∑ w ∈ I, if B v = B w then c v * Zd (go (B v / 2) + K v) t (K w) * c w else 0) ?_ ?_
  --> ⊢ 0 ≤ ∑ v ∈ I, ∑ w ∈ I, if B v = B w then c v * Zd (go (B v / 2) + K v) t (K w) * c w else 0
  · clear_value I B K c
    rw [← sum_fiberwise_of_maps_to fun w h => mem_range.2 (m w h).1]; refine sum_nonneg fun b hb => ?_
    --> b : ℕ;  hb : b ∈ range (2 * nat 9)
    --> ⊢ 0 ≤ ∑ i ∈ I with B i = b, ∑ w ∈ I, if B i = B w then c i * Zd (go (B i / 2) + K i) t (K w) * c w else 0
    have z (g : ℕ → ℝ) : ∑ i ∈ range (gz (b / 2)), (∑ w ∈ I with B w = b, if K w = i then c w else 0) * g i = ∑ w ∈ I with B w = b, c w * g (K w) := by
      simp only [sum_mul]; rw [sum_comm]; refine sum_congr rfl fun w h => ?_; obtain ⟨h', rfl⟩ := mem_filter.1 h; /-> w : (_ : ℕ × ℕ) × ℕ;  h' : w ∈ I;  hb : B w ∈ range (2 * nat 9);  h : w ∈ {w_1 ∈ I | B w_1 = B w}  ⊢ ∑ x ∈ range (gz (B w / 2)), (if K w = x then c w else 0) * g x = c w * g (K w) -/ simp [(m w h').2]
    refine ((F13.1 t ht (b / 2) (by simp at hb; omega)).q fun i => ∑ w ∈ I with B w = b, if K w = i then c w else 0).trans (le_of_eq ?_)
    --> ⊢ (qf (gz (b / 2)) (fun i j => Zd (go (b / 2) + i) t j) (fun i => ∑ w ∈ I with B w = b, if K w = i then c w else 0) fun i => ∑ w ∈ I with B w = b, if K w = i then c w else 0) = …
    rw [qf_in, z]; refine sum_congr rfl fun v hv => ?_
    --> v : (_ : ℕ × ℕ) × ℕ;  hv : v ∈ {i ∈ I | B i = b}
    --> ⊢ (c v * ∑ j ∈ range (gz (b / 2)), Zd (go (b / 2) + K v) t j * ∑ w ∈ I with B w = b, if K w = j then c w else 0) = ∑ w ∈ I, if B v = B w then c v * Zd (go (B v / 2) + K v) t (K w) * c w else 0
    simp only [mul_comm (Zd _ _ _), z]; rw [mul_sum, sum_filter, (mem_filter.1 hv).2]; /-> ⊢ (∑ a ∈ I, if B a = b then c v * (c a * Zd (go (b / 2) + K v) t (K a)) else 0) = ∑ w ∈ I, if b = B w then c v * Zd (go (b / 2) + K v) t (K w) * c w else 0 -/ simp only [eq_comm (a := b), mul_comm, mul_left_comm, mul_assoc]
  --> ⊢ (∑ v ∈ I, ∑ w ∈ I, if B v = B w then c v * Zd (go (B v / 2) + K v) t (K w) * c w else 0) = …
  simp only [I, sum_sigma, sum_product]; refine sumc fun p _ => sumc fun q _ => ?_
  --> p : ℕ;  x✝¹ : p < nA;  q : ℕ;  x✝ : q < nA
  --> ⊢ (∑ s ∈ range (il p q), ∑ x ∈ range nA, ∑ x_1 ∈ range nA, ∑ s_1 ∈ range (il x x_1), if B ⟨(p, q), s⟩ = B ⟨(x, x_1), s_1⟩ then c ⟨(p, q), s⟩ * Zd (go (B ⟨(p, q), s⟩ / 2) + K ⟨(p, q), s⟩) t (K ⟨(x, x_1), s_1⟩) * c ⟨(x, x_1), s_1⟩ else 0) = ∑ i ∈ range nA, ∑ i_1 ∈ range nA, ZZ t p q i i_1 * ((f p q).v x * (f i i_1).v x)
  rw [sum_comm]; refine sumc fun r _ => ?_; rw [sum_comm]; refine sumc fun s _ => ?_
  --> r : ℕ;  x✝¹ : r < nA;  s : ℕ;  x✝ : s < nA
  --> ⊢ (∑ x ∈ range (il p q), ∑ s_1 ∈ range (il r s), if B ⟨(p, q), x⟩ = B ⟨(r, s), s_1⟩ then c ⟨(p, q), x⟩ * Zd (go (B ⟨(p, q), x⟩ / 2) + K ⟨(p, q), x⟩) t (K ⟨(r, s), s_1⟩) * c ⟨(r, s), s_1⟩ else 0) = ZZ t p q r s * ((f p q).v x * (f r s).v x)
  simp only [ZZ, sum_mul, B, K, c]; /-> ⊢ (∑ x_1 ∈ range (il p q), ∑ x_2 ∈ range (il r s), if ib p q x_1 = ib r s x_2 then ic p q x_1 * (f p q).v x * Zd (go (ib p q x_1 / 2) + ii p q x_1) t (ii r s x_2) * (ic r s x_2 * (f r s).v x) else 0) = ∑ x_1 ∈ range (il p q), ∑ i ∈ range (il r s), (if ib p q x_1 = ib r s i then ic p q x_1 * Zd (go (ib p q x_1 / 2) + ii p q x_1) t (ii r s i) * ic r s i else 0) * ((f p q).v x * (f r s).v x) -/ exact sumc fun _ _ => sumc fun _ _ => by split_ifs <;> ring
namespace St
variable (u : St) {i j : Fin 12}
def G (i j : Fin 12) : F4t := fun p q r s => ip (u.e i (b0 p) (b0 q)) (u.e j (b0 r) (b0 s))
def H (i j : Fin 12) : F4t := fun p q r s => ip (u.e i (b0 p) (b0 q)) (Pw i j (u.e i (b0 r) (b0 s)))
def w (i j : Fin 12) : ℝ := Zl 0 (u.G i j) - Zl 1 (u.G i j) - 2 * Zl 1 (u.H i j)
lemma w_eq (n : i ≠ j) : u.w i j = T4 fun p q r s => W0 q r p s * u.G i j p q r s := by
  have : Zl 1 (u.H i j) = T4 fun p q r s => ZZ 1 s q r p * u.G i j p q r s := by
    rw [Zl_eq, t12, t23, t34, t23, t12]; /-> ⊢ (T4 fun a b c d => ZZ 1 d b c a * u.H i j d b c a) = T4 fun p q r s => ZZ 1 s q r p * u.G i j p q r s -/ simp only [H, G, u.e_ex n]
  simp only [w, this]; /-> ⊢ ((Zl 0) (u.G i j) - (Zl 1) (u.G i j) - 2 * T4 fun p q r s => ZZ 1 s q r p * u.G i j p q r s) = … -/ simp only [Zl_eq, W0, T4, sub_mul, sum_sub_distrib, mul_sum, mul_assoc]
lemma w_le (n : i ≠ j) : u.w i j + u.w j i ≤ u.ev fun x => ru 20 (x j) (x i) := by
  have a : u.w j i = T4 fun p q r s => W0 r q s p * u.G i j p q r s := by
    rw [u.w_eq n.symm, t12, t23, t34, t12, t23, t12]; /-> ⊢ (T4 fun a b c d => W0 c b d a * u.G j i d c b a) = T4 fun p q r s => W0 r q s p * u.G i j p q r s -/ simp only [G, u.e_rev n]
  have b : u.w i j + u.w j i = T4 fun p q r s => WW q r p s * u.G i j p q r s := by simp only [a, u.w_eq n, WW, T4, add_mul, sum_add_distrib]
  have B := ru_at (f := 20) (by simp) i (measurable_pi_apply j)
  --> B : Bd fun x => ru 20 (x j) (x i)
  rw [b, t12, t23]
  --> ⊢ (T4 fun a b c d => WW a b c d * u.G i j c a b d) ≤ u.ev fun x => ru 20 (x j) (x i)
  refine HI.le (.sum _ fun q _ => .sum _ fun r _ => .sum _ fun p _ => .sum _ fun s _ => (u.e_ij n ..).mul _) ((u.ev_hi B).sl2 n) fun x => ?_
  --> x : Cf
  --> ⊢ ∑ i_1 ∈ range nA, ∑ i_2 ∈ range nA, ∑ i_3 ∈ range nA, ∑ i_4 ∈ range nA, WW i_1 i_2 i_3 i_4 * (rho (x j) * (rho (x i) * Ii i (b0 i_3) (Ii j (b0 i_4) u.v) x * Ii i (b0 i_1) (Ii j (b0 i_2) u.v) x)) ≤ rho (x i) * (rho (x j) * ∫ (y : Space) (z : Space), ru 20 (update (update x i y) j z j) (update (update x i y) j z i) * (u.v (update (update x i y) j z) * u.v (update (update x i y) j z)))
  have := pair_le (F := fun y z => u.v (update (update x i y) j z)) (a := fun q r => Ii i (b0 q) (Ii j (b0 r) u.v) x)
    (fun q r => ((((b0 q).at i).ni (((b0 r).at j).ni u.ni)).h2 x n).cg (by simp [n, mul_assoc]) (by simp [n, Ii, integral_const_mul])) (((B.ni (u.ni.bd.ni u.ni)).h2 x n).cg (by simp [n]) rfl)
  --> this : ∑ q ∈ range nA, ∑ r ∈ range nA, ∑ p ∈ range nA, ∑ s ∈ range nA, Ii i (b0 q) (Ii j (b0 r) u.v) x * WW q r p s * Ii i (b0 p) (Ii j (b0 s) u.v) x ≤ ∫ (y : Space) (z : Space), ru 20 (update (update x i y) j z j) (update (update x i y) j z i) * (u.v (update (update x i y) j z) * u.v (update (update x i y) j z))
  refine le_trans (le_of_eq ?_) (mul_le_mul_of_nonneg_left (mul_le_mul_of_nonneg_left this (rho_pos _)) (rho_pos _))
  --> ⊢ … = rho (x i) * (rho (x j) * ∑ q ∈ range nA, ∑ r ∈ range nA, ∑ p ∈ range nA, ∑ s ∈ range nA, Ii i (b0 q) (Ii j (b0 r) u.v) x * WW q r p s * Ii i (b0 p) (Ii j (b0 s) u.v) x)
  simp only [mul_sum]; /-> ⊢ … = ∑ x_1 ∈ range nA, ∑ x_2 ∈ range nA, ∑ x_3 ∈ range nA, ∑ i_1 ∈ range nA, rho (x i) * (rho (x j) * (Ii i (b0 x_1) (Ii j (b0 x_2) u.v) x * WW x_1 x_2 x_3 i_1 * Ii i (b0 x_3) (Ii j (b0 i_1) u.v) x)) -/ exact sumc fun _ _ => sumc fun _ _ => sumc fun _ _ => sumc fun _ _ => by ring
lemma two : ∑ i, ∑ q ∈ range nA, ∑ s ∈ range nA, KK q s * u.ga i (b0 q) (b0 s) - K0 ≤ ∑ i, ∑ j ∈ Iio i, u.ev fun x => ru 20 (x j) (x i) := by
  refine le_trans ?_ (sum_le_sum fun i _ => sum_le_sum fun j h => u.w_le (mem_Iio.1 h).ne')
  --> ⊢ … ≤ ∑ i, ∑ i_1 < i, (u.w i i_1 + u.w i_1 i)
  let sg (i : Fin 12) : ℝ := if i.1 < 6 then 1 else -1
  let J (i : Fin 12) := univ.filter fun j : Fin 12 => ¬(i.1 < 6 ↔ j.1 < 6)
  let A (i) : F4t := fun p q r s => g0 p q * u.ga i (b0 r) (b0 s)
  let B (i) : F4t := fun p q r s => g0 r s * u.ga i (b0 p) (b0 q)
  let C : F4t := fun p q r s => g0 p q * g0 r s
  have a := Zl_pos (t := 0) (by simp) (fun p q => ∑ i, u.e i (b0 p) (b0 q) - g0 p q • u.n) (M := ∑ i, ∑ j, u.G i j - ∑ i, A i - ∑ i, B i + C) fun p q r s => by
    --> p q r s : ℕ
    --> ⊢ (ip (∑ i, u.e i (b0 p) (b0 q) - g0 p q • u.n)) (∑ i, u.e i (b0 r) (b0 s) - g0 r s • u.n) = (∑ i, ∑ j, u.G i j - ∑ i, A i - ∑ i, B i + C) p q r s
    rw [sum_comm]; simp only [map_sub, map_sum, map_smul, LinearMap.sub_apply, LinearMap.sum_apply, LinearMap.smul_apply, smul_eq_mul, Pi.add_apply, Pi.sub_apply, Finset.sum_apply, A, B, C, G, ga, u.nn, ip_symm u.n (u.e ..), sum_sub_distrib, ← mul_sum]; /-> ⊢ ∑ x, ∑ d, (ip (u.e d (b0 p) (b0 q))) (u.e x (b0 r) (b0 s)) - g0 p q * ∑ i, (ip (u.e i (b0 r) (b0 s))) u.n - g0 r s * (∑ d, (ip (u.e d (b0 p) (b0 q))) u.n - g0 p q * 1) = ∑ c, ∑ c_1, (ip (u.e c_1 (b0 p) (b0 q))) (u.e c (b0 r) (b0 s)) - g0 p q * ∑ i, (ip (u.e i (b0 r) (b0 s))) u.n - g0 r s * ∑ i, (ip (u.e i (b0 p) (b0 q))) u.n + g0 p q * g0 r s -/ ring
  --> a : 0 ≤ (Zl 0) (∑ i, ∑ j, u.G i j - ∑ i, A i - ∑ i, B i + C)
  have b := Zl_pos (t := 1) (by simp) (fun p q => ∑ i, sg i • u.e i (b0 p) (b0 q)) (M := ∑ i, ∑ j, (sg j * sg i) • u.G i j) fun p q r s => by
    --> p q r s : ℕ
    --> ⊢ (ip (∑ i, sg i • u.e i (b0 p) (b0 q))) (∑ i, sg i • u.e i (b0 r) (b0 s)) = (∑ i, ∑ j, (sg j * sg i) • u.G i j) p q r s
    rw [sum_comm]; /-> ⊢ … = (∑ y, ∑ x, (sg y * sg x) • u.G x y) p q r s -/ simp only [map_sum, map_smul, LinearMap.sum_apply, LinearMap.smul_apply, smul_eq_mul, Pi.smul_apply, Finset.sum_apply, G, mul_sum, mul_assoc]
  --> b : 0 ≤ (Zl 1) (∑ i, ∑ j, (sg j * sg i) • u.G i j)
  have c (i) : ∑ j ∈ J i, Zl 1 (u.H i j) ≤ Zl 1 (u.G i i) := by
    have n : i ∉ J i := by simp [J]
    have := Zl_pos (t := 1) (by simp) (fun p q => u.e i (b0 p) (b0 q) - ∑ j ∈ J i, Pw i j (u.e i (b0 p) (b0 q))) (M := (1 + (J i).card : ℝ) • (u.G i i - ∑ j ∈ J i, u.H i j)) fun p q r s => by
      --> p q r s : ℕ
      --> ⊢ (ip (u.e i (b0 p) (b0 q) - ∑ j ∈ J i, (Pw i j) (u.e i (b0 p) (b0 q)))) (u.e i (b0 r) (b0 s) - ∑ j ∈ J i, (Pw i j) (u.e i (b0 r) (b0 s))) = ((1 + ↑(#(J i))) • (u.G i i - ∑ j ∈ J i, u.H i j)) p q r s
      rw [anti_ip n _ _ fun j hj k hk m => by rw [u.e_Pw m (by simp only [J, mem_filter] at hj hk; tauto), Equiv.swap_apply_of_ne_of_ne (ne_of_mem_of_not_mem hj n).symm (ne_of_mem_of_not_mem hk n).symm]]
      --> ⊢ (1 + ↑(#(J i))) * ((ip (u.e i (b0 p) (b0 q))) (u.e i (b0 r) (b0 s)) - ∑ j ∈ J i, (ip (u.e i (b0 p) (b0 q))) ((Pw i j) (u.e i (b0 r) (b0 s)))) = …
      simp only [Pi.smul_apply, Pi.sub_apply, Finset.sum_apply, G, H, smul_eq_mul]
    --> this : 0 ≤ (Zl 1) ((1 + ↑(#(J i))) • (u.G i i - ∑ j ∈ J i, u.H i j))
    rw [map_smul, map_sub, map_sum] at this; /-> this : 0 ≤ (1 + ↑(#(J i))) • ((Zl 1) (u.G i i) - ∑ x ∈ J i, (Zl 1) (u.H i x)) -/ exact sub_nonneg.1 (nonneg_of_mul_nonneg_right this (by positivity))
  have d (i) : ∑ j, u.w i j - u.w i i = ∑ j, Zl 0 (u.G i j) + ∑ j, sg j * sg i * Zl 1 (u.G i j) - 2 * ∑ j ∈ J i, Zl 1 (u.H i j) - (Zl 0 (u.G i i) + Zl 1 (u.G i i)) := by
    rw [← Fintype.sum_ite_eq i (u.w i), ← Fintype.sum_ite_eq i fun j => Zl 0 (u.G i j) + Zl 1 (u.G i j), sum_filter, mul_sum]; simp only [← sum_add_distrib, ← sum_sub_distrib]
    --> ⊢ ∑ x, (u.w i x - if i = x then u.w i x else 0) = ∑ x, (((Zl 0) (u.G i x) + sg x * sg i * (Zl 1) (u.G i x) - 2 * if ¬(↑i < 6 ↔ ↑x < 6) then (Zl 1) (u.H i x) else 0) - if i = x then (Zl 0) (u.G i x) + (Zl 1) (u.G i x) else 0)
    refine sum_congr rfl fun j _ => ?_
    --> j : Fin 12;  x✝ : j ∈ univ
    --> ⊢ (u.w i j - if i = j then u.w i j else 0) = ((Zl 0) (u.G i j) + sg j * sg i * (Zl 1) (u.G i j) - 2 * if ¬(↑i < 6 ↔ ↑j < 6) then (Zl 1) (u.H i j) else 0) - if i = j then (Zl 0) (u.G i j) + (Zl 1) (u.G i j) else 0
    have : i ≠ j → (i.1 < 6 ↔ j.1 < 6) → Zl 1 (u.H i j) = -Zl 1 (u.G i j) := fun n h => by rw [← map_neg]; congr 1; funext p q r s; /-> n : i ≠ j;  h : ↑i < 6 ↔ ↑j < 6;  p q r s : ℕ  ⊢ u.H i j p q r s = (-u.G i j) p q r s -/ exact u.e_sm n h ..
    simp only [w, sg]; clear * - this; by_cases e : i = j
    --> e : i = j
    --> ⊢ ((Zl 0) (u.G i j) - (Zl 1) (u.G i j) - 2 * (Zl 1) (u.H i j) - if i = j then (Zl 0) (u.G i j) - (Zl 1) (u.G i j) - 2 * (Zl 1) (u.H i j) else 0) = ((Zl 0) (u.G i j) + ((if ↑j < 6 then 1 else -1) * if ↑i < 6 then 1 else -1) * (Zl 1) (u.G i j) - …) - …
    · subst e; by_cases h : i.1 < 6 <;> simp [h]
    --> e : ¬i = j
    --> ⊢ ((Zl 0) (u.G i j) - (Zl 1) (u.G i j) - 2 * (Zl 1) (u.H i j) - if i = j then (Zl 0) (u.G i j) - (Zl 1) (u.G i j) - 2 * (Zl 1) (u.H i j) else 0) = ((Zl 0) (u.G i j) + ((if ↑j < 6 then 1 else -1) * if ↑i < 6 then 1 else -1) * (Zl 1) (u.G i j) - …) - …
    by_cases h : i.1 < 6 <;> by_cases k : j.1 < 6 <;> simp [h, k, e] at this ⊢ <;> linarith
  have k (i) : ∑ q ∈ range nA, ∑ s ∈ range nA, KK q s * u.ga i (b0 q) (b0 s) = Zl 0 (A i) + Zl 0 (B i) - Zl 0 (u.G i i) - 3 * Zl 1 (u.G i i) := by
    have a (t) : Zl t (u.G i i) = T4 fun q s p r => ZZ t p q r s * u.G i i p q r s := by rw [Zl_eq, t12, t34, t23]
    have b : Zl 0 (A i) = T4 fun q s p r => ZZ 0 p r q s * A i p r q s := by rw [Zl_eq, t23, t12, t34, t23]
    rw [a, a, b]; simp only [Zl_eq, T4, KK, sum_mul, mul_sum, ← sum_add_distrib, ← sum_sub_distrib]
    refine sumc fun q _ => sumc fun s _ => sumc fun p hp => sumc fun r hr => ?_
    --> q : ℕ;  x✝¹ : q < nA;  s : ℕ;  x✝ : s < nA;  p : ℕ;  hp : p < nA;  r : ℕ;  hr : r < nA
    --> ⊢ (g0 p r * (ZZ 0 p r q s + ZZ 0 q s p r) - (ZZ 0 p q r s + 3 * ZZ 1 p q r s) * S0 p r) * u.ga i (b0 q) (b0 s) = ZZ 0 p r q s * A i p r q s + ZZ 0 q s p r * B i q s p r - ZZ 0 p q r s * u.G i i p q r s - 3 * (ZZ 1 p q r s * u.G i i p q r s)
    simp only [A, B, G, e_ii, show Sx (b0 p) (b0 r) = S0 p r from Sx_bf (XE (BX (AB hp))) (XE (BX (AB hr))) 0 0]; /-> ⊢ … = ZZ 0 p r q s * (g0 p r * u.ga i (b0 q) (b0 s)) + ZZ 0 q s p r * (g0 p r * u.ga i (b0 q) (b0 s)) - ZZ 0 p q r s * (S0 p r * u.ga i (b0 q) (b0 s)) - 3 * (ZZ 1 p q r s * (S0 p r * u.ga i (b0 q) (b0 s))) -/ ring
  have z : Zl 0 C = K0 := sumc fun _ _ => sumc fun _ _ => sumc fun _ _ => sumc fun _ _ => by simp only [C]; /-> x✝⁷ : ℕ;  x✝⁶ : x✝⁷ < nA;  x✝⁵ : ℕ;  x✝⁴ : x✝⁵ < nA;  x✝³ : ℕ;  x✝² : x✝³ < nA;  x✝¹ : ℕ;  x✝ : x✝¹ < nA  ⊢ ZZ 0 x✝⁷ x✝⁵ x✝³ x✝¹ * (g0 x✝⁷ x✝⁵ * g0 x✝³ x✝¹) = g0 x✝⁷ x✝⁵ * ZZ 0 x✝⁷ x✝⁵ x✝³ x✝¹ * g0 x✝³ x✝¹ -/ ring
  have c := sum_le_sum fun i (_ : i ∈ univ) => c i
  --> c : ∑ i, ∑ j ∈ J i, (Zl 1) (u.H i j) ≤ ∑ i, (Zl 1) (u.G i i)
  simp only [map_add, map_sub, map_sum, map_smul, smul_eq_mul] at a b
  --> a : 0 ≤ ∑ x, ∑ x_1, (Zl 0) (u.G x x_1) - ∑ x, (Zl 0) (A x) - ∑ x, (Zl 0) (B x) + (Zl 0) C
  --> b : 0 ≤ ∑ x, ∑ x_1, sg x_1 * sg x * (Zl 1) (u.G x x_1)
  rw [sum_Iio2, ← sum_sub_distrib]; simp only [d, k]; simp only [sum_sub_distrib, sum_add_distrib, ← mul_sum]; /-> ⊢ ∑ x, (Zl 0) (A x) + ∑ x, (Zl 0) (B x) - ∑ x, (Zl 0) (u.G x x) - 3 * ∑ i, (Zl 1) (u.G i i) - K0 ≤ ∑ x, ∑ j, (Zl 0) (u.G x j) + ∑ x, ∑ j, sg j * sg x * (Zl 1) (u.G x j) - 2 * ∑ i, ∑ j ∈ J i, (Zl 1) (u.H i j) - (∑ x, (Zl 0) (u.G x x) + ∑ i, (Zl 1) (u.G i i)) -/ linarith
def Rep (Q : S → ℝ) (t : ℝ) : Prop := HI (fun x => ∑ i, rho (x i) * Q (u.sl i x)) t
lemma rep {Q : S → ℝ} {F : Fin 12 → Cf → ℝ} {t : Fin 12 → ℝ} (h : ∀ i, HI (F i) (t i)) (k : ∀ i x, ∫ z, F i (update x i z) = Q (u.sl i x)) : u.Rep Q (∑ i, t i) := .sum _ fun i _ => (h i).sl i (k i)
lemma repS : u.Rep (fun f => Sx f f) 12 := by simpa using u.rep (Q := fun f => Sx f f) (fun _ => u.one) fun i x => (Sx_hi (u.sl i x) (u.sl i x)).2
lemma repT : u.Rep (fun f => Tx f f) (∑ i, u.T i) := u.rep u.T_hi fun _ _ => (Tx_hi _).eq fun _ => (u.gr_sl ..).symm
lemma repW {w} (h : Bd w) : u.Rep (fun f => W w f f) (∑ i, u.ev fun x => w (x i)) := u.rep (fun i => u.ev_hi (h.comp (measurable_pi_apply i))) fun i x => (h.W _ _).eq fun _ => by simp [sl_v]
lemma repC (p) : u.Rep (Cp p) (∑ i, u.ev fun x => 1 / ‖x i - p‖) := u.rep (fun i => (u.coul i measurable_const fun _ _ => rfl).1) fun i x => (Cp_hi _ _).eq fun _ => by simp [sl_v]
lemma repG (p q) : u.Rep (fun f => Sx p f * Sx q f) (∑ i, u.ga i p q) := .sum _ fun i _ => (u.ga_hi i p q).cg (fun x => by simp only [← (Sx_hi _ _).2]; rfl) rfl
def Cert (Q : S → ℝ) (E : ℝ) : Prop := ∃ Y t, u.Rep Y t ∧ (∀ f, Y f ≤ Q f) ∧ E ≤ t
variable {u} {Q R : S → ℝ} {a b : ℝ}
lemma Rep.add (h : u.Rep Q a) (k : u.Rep R b) : u.Rep (fun f => Q f + R f) (a + b) := (HI.add h k).cg (by simp [mul_add, sum_add_distrib]) rfl
lemma Rep.sub (h : u.Rep Q a) (k : u.Rep R b) : u.Rep (fun f => Q f - R f) (a - b) := (HI.sub h k).cg (by simp [mul_sub]) rfl
lemma Rep.mul (h : u.Rep Q a) (c) : u.Rep (fun f => c * Q f) (c * a) := (HI.mul h c).cg (by simp [mul_sum, mul_left_comm]) rfl
lemma Rep.sum {ι : Type} (s : Finset ι) {Q : ι → S → ℝ} {a : ι → ℝ} (h : ∀ i ∈ s, u.Rep (Q i) (a i)) : u.Rep (fun f => ∑ i ∈ s, Q i f) (∑ i ∈ s, a i) :=
  (HI.sum s h).cg (fun _ => by simp only [mul_sum]; exact sum_comm) rfl
lemma Cert.le : u.Cert Q a → u.Rep Q b → a ≤ b := fun ⟨_, _, h, l, e⟩ k => e.trans (HI.le h k fun _ => sum_le_sum fun _ _ => mul_le_mul_of_nonneg_left (l _) (rho_pos _))
lemma Cert.mono : u.Cert Q a → (∀ f, Q f ≤ R f) → b ≤ a → u.Cert R b := fun ⟨_, _, h, l, e⟩ k m => ⟨_, _, h, fun f => (l f).trans (k f), m.trans e⟩
lemma Cert.sub : u.Cert Q a → u.Rep R b → u.Cert (fun f => Q f - R f) (a - b) := fun ⟨_, _, h, l, e⟩ k => ⟨_, _, h.sub k, fun f => sub_le_sub_right (l f) _, sub_le_sub_right e _⟩
lemma Cert.sum {ι : Type} (s : Finset ι) {Q : ι → S → ℝ} {a w : ι → ℝ} (p : ∀ i ∈ s, 0 ≤ w i) (h : ∀ i ∈ s, u.Cert (Q i) (a i)) : u.Cert (fun f => ∑ i ∈ s, w i * Q i f) (∑ i ∈ s, w i * a i) := by
  choose! Y t h l e using h
  --> Y : ι → S → ℝ;  t : ι → ℝ;  h : ∀ i ∈ s, u.Rep (Y i) (t i);  l : ∀ i ∈ s, ∀ (f : S), Y i f ≤ Q i f
  --> e : ∀ i ∈ s, a i ≤ t i
  exact ⟨_, _, .sum s fun i m => (h i m).mul (w i), fun f => sum_le_sum fun i m => mul_le_mul_of_nonneg_left (l i m f) (p i m), sum_le_sum fun i m => mul_le_mul_of_nonneg_left (e i m) (p i m)⟩
lemma cert (u : St) : Low Q a b → u.Cert Q (12 * a - b) := fun ⟨n, y, e, h⟩ =>
  ⟨_, _, (u.repS.mul a).sub (.sum (range n) fun k _ => u.repG (y k) (y k)), fun f => by linarith [h f], by have := sum_le_sum fun k (_ : k ∈ range n) => u.pauli (y k); rw [← mul_sum] at this; /-> this : ∑ i ∈ range n, ∑ i_1, u.ga i_1 (y i) (y i) ≤ 2 * ∑ i ∈ range n, (Sx (y i)) (y i)  ⊢ 12 * a - b ≤ a * 12 - ∑ i ∈ range n, ∑ i_1, u.ga i_1 (y i) (y i) -/ linarith⟩
end St
end
end Numerics
namespace Numerics
open MeasureTheory Finset Real
noncomputable section
open Function
def ph (t : ℝ) (p z : Space) : ℝ := nm t * gw (1 / t) p z
lemma ph_hi {s t : ℝ} (hs : 0 < s) (ht : 0 < t) (p q) : HI (fun z => ph s p z * ph t q z) (√π ^ 3 * (nm (s + t) * exp (-(1 / (s + t)) * ‖p - q‖ ^ 2))) := by
  have g (a b : ℝ) : HI (fun z => exp (-(1 / s) * (z - a) ^ 2) * exp (-(1 / t) * (z - b) ^ 2)) (exp (-(1 / (s + t)) * (a - b) ^ 2) * (√π * √s * √t / √(s + t))) :=
    ((gauss0 (a := (s + t) / (s * t)) (by positivity) ((t * a + s * b) / (s + t))).mul (exp (-(1 / (s + t)) * (a - b) ^ 2))).cg (fun z => by simp only [← exp_add]; congr 1; field_simp; /-> a b z : ℝ  ⊢ -(s * t * (a - b) ^ 2) + -((s + t) * z - (t * a + s * b)) ^ 2 = (s + t) * (-(t * (z - a) ^ 2) + -(s * (z - b) ^ 2)) -/ ring)
      (by rw [div_div_eq_mul_div, sqrt_div (by positivity), sqrt_mul pi_pos.le, sqrt_mul hs.le]; /-> a b : ℝ  ⊢ rexp (-(1 / (s + t)) * (a - b) ^ 2) * (√π * (√s * √t) / √(s + t)) = rexp (-(1 / (s + t)) * (a - b) ^ 2) * (√π * √s * √t / √(s + t)) -/ ring)
  refine (((g (p 0) (q 0)).p3 (g (p 1) (q 1)) (g (p 2) (q 2))).mul (nm s * nm t)).cg (fun z => by simp only [ph, gw, nsq, mul_add, exp_add]; ring) ?_
  --> ⊢ nm s * nm t * (rexp (-(1 / (s + t)) * (p.ofLp 0 - q.ofLp 0) ^ 2) * (√π * √s * √t / √(s + t)) * (rexp (-(1 / (s + t)) * (p.ofLp 1 - q.ofLp 1) ^ 2) * (√π * √s * √t / √(s + t))) * (rexp (-(1 / (s + t)) * (p.ofLp 2 - q.ofLp 2) ^ 2) * (√π * √s * √t / √(s + t)))) = √π ^ 3 * …
  simp only [nm, nsq, mul_add, exp_add]; generalize -(1 / (s + t)) = c; /-> c : ℝ  ⊢ 1 / √s ^ 3 * (1 / √t ^ 3) * (rexp (c * (p.ofLp 0 - q.ofLp 0) ^ 2) * (√π * √s * √t / √(s + t)) * (rexp (c * (p.ofLp 1 - q.ofLp 1) ^ 2) * (√π * √s * √t / √(s + t))) * (rexp (c * (p.ofLp 2 - q.ofLp 2) ^ 2) * (√π * √s * √t / √(s + t)))) = √π ^ 3 * (1 / √(s + t) ^ 3 * (rexp (c * (p.ofLp 0 - q.ofLp 0) ^ 2) * rexp (c * (p.ofLp 1 - q.ofLp 1) ^ 2) * rexp (c * (p.ofLp 2 - q.ofLp 2) ^ 2))) -/ field_simp
lemma Wcl_symm (f g s) : Wcl f g s = Wcl g f s := by unfold Wcl; rw [sum_comm]; /-> ⊢ ∑ y ∈ range 4, ∑ x ∈ range 4, cq f x * cq g y * Wk (cw f x + cw g y) s = ∑ a ∈ range 4, ∑ b ∈ range 4, cq g a * cq f b * Wk (cw g a + cw f b) s -/ simp only [mul_comm (cq f _), add_comm (cw f _)]
def Mol (p : Space) := molecule 12 6 ((1, p) :: nuclei)
def NR (p : Space) : ℝ := ∑ A ∈ range 3, ZN A / ‖p - RN A‖
def Ec (c : ℕ) (p : Space) : ℝ := Wcl c c 0 / 2 + ∑ A ∈ range 3, Wcl A c (‖p - RN A‖ ^ 2)
lemma ZN_pos (A) : 0 ≤ ZN A := by unfold ZN; /-> ⊢ 0 ≤ ↑(if A = 0 then 7 else if A = 1 then 4 else 1) -/ split_ifs <;> norm_num
lemma n_ax (a b) : ‖pt 0 a - pt 0 b‖ = |a - b| := by rw [← sq_eq_sq₀ (norm_nonneg _) (abs_nonneg _), nsq]; /-> ⊢ ((pt 0 a).ofLp 0 - (pt 0 b).ofLp 0) ^ 2 + ((pt 0 a).ofLp 1 - (pt 0 b).ofLp 1) ^ 2 + ((pt 0 a).ofLp 2 - (pt 0 b).ofLp 2) ^ 2 = |a - b| ^ 2 -/ simp
lemma pot_eq (p x) : (Mol p).potential x = ∑ i, ∑ j ∈ Iio i, 1 / ‖x i - x j‖ - ∑ A ∈ range 3, ZN A * ∑ i, 1 / ‖x i - RN A‖ + ENN - ∑ i, 1 / ‖x i - p‖ + NR p := by
  have : nuclei = [(7, pt 0 1.472), (4, pt 0 (-1.561)), (1, pt 0 (-4.06))] := rfl
  simp only [Mol, molecule, coulomb, this, nuclearRepulsion, List.map, List.sum_cons, List.sum_nil, n_ax, NR, sum_range_succ, sum_range_zero, RN, zN, ZN, ENN, sum_sub_distrib, sum_add_distrib, div_eq_mul_inv _ ‖_‖, ← mul_sum]
  norm_num; ring
lemma ae_ne {i j : Fin 12} (n : i ≠ j) : ∀ᵐ x : Cf, x i ≠ x j := measure_eq_zero_iff_ae_notMem.1 <|
  Measure.addHaar_submodule (volume : Measure Cf) (LinearMap.eqLocus (LinearMap.proj i : Cf →ₗ[ℝ] Space) (LinearMap.proj j)) fun h => by
    --> ⊢ False
    have := Submodule.eq_top_iff'.1 h (Pi.single i (pt 1 0)); simp [n.symm] at this; /-> this : pt 1 0 = 0 -/ simpa using congrArg (· 0) this
lemma rot (p : Space) (u : St) : ∃ X Z, ∃ v : St, 0 ≤ X ∧ (∀ A, p ≠ RN A → pt X Z ≠ RN A) ∧ (Mol (pt X Z)).energy v.v = (Mol p).energy u.v := by
  refine ⟨√(p 0 ^ 2 + p 1 ^ 2), p 2, ?_⟩; set q := pt √(p 0 ^ 2 + p 1 ^ 2) (p 2) with hq
  --> ⊢ ∃ v, 0 ≤ √(p.ofLp 0 ^ 2 + p.ofLp 1 ^ 2) ∧ (∀ (A : ℕ), p ≠ RN A → q ≠ RN A) ∧ (Mol q).energy v.v = (Mol p).energy u.v
  obtain ⟨g, a, b⟩ : ∃ g : Space ≃ₗᵢ[ℝ] Space, g q = p ∧ ∀ A, g (RN A) = RN A := ⟨(ℝ ∙ (q - p))ᗮ.reflection, Submodule.reflection_sub (by
    --> ⊢ ‖q‖ = ‖p‖
    rw [← sq_eq_sq₀ (norm_nonneg _) (norm_nonneg _), ← sub_zero q, ← sub_zero p, nsq, nsq]; /-> ⊢ (q.ofLp 0 - WithLp.ofLp 0 0) ^ 2 + (q.ofLp 1 - WithLp.ofLp 0 1) ^ 2 + (q.ofLp 2 - WithLp.ofLp 0 2) ^ 2 = (p.ofLp 0 - WithLp.ofLp 0 0) ^ 2 + (p.ofLp 1 - WithLp.ofLp 0 1) ^ 2 + (p.ofLp 2 - WithLp.ofLp 0 2) ^ 2 -/ simp [hq, sq_sqrt (add_nonneg (sq_nonneg (p 0)) (sq_nonneg (p 1)))]),
    fun A => Submodule.reflection_mem_subspace_eq_self (Submodule.mem_orthogonal_singleton_iff_inner_right.2 (by simp [PiLp.inner_apply, Fin.sum_univ_three, RN, hq]))⟩
  clear hq; clear_value q
  let G : Cf ≃L[ℝ] Cf := .piCongrRight fun _ => g.toContinuousLinearEquiv
  have Gv (x i) : G x i = g (x i) := rfl
  have I (F : Cf → ℝ) : ∫ x, F (G x) = ∫ x, F x := (volume_preserving_pi fun _ : Fin 12 => g.measurePreserving).integral_comp G.toHomeomorph.measurableEmbedding F
  refine ⟨⟨u.v ∘ G, u.sm.comp G.contDiff, u.cs.comp_homeomorph G.toHomeomorph, fun i j n h x => u.pa i j n h (G x), (I fun x => u.v x ^ 2).trans u.no⟩, sqrt_nonneg _, fun A h e => h (by rw [← a, e, b]), ?_⟩
  --> ⊢ (Mol q).energy { v := u.v ∘ ⇑G, sm := ⋯, cs := ⋯, pa := ⋯, no := ⋯ }.v = (Mol p).energy u.v
  refine Eq.trans ?_ (I _); unfold Particles.energy; congr 1; funext x; congr 1
  --> x : Fin 12 → Space  ⊢ kinetic (Mol q).mass … x = kinetic (Mol p).mass u.v (G x)
  · refine sum_congr rfl fun i _ => ?_; simp only [← sum_div]; congr 1
    --> i : Fin 12;  x✝ : i ∈ univ
    --> ⊢ ∑ i_1, (fderiv ℝ (u.v ∘ ⇑G) x) (Pi.single i (EuclideanSpace.single i_1 1)) ^ 2 = ∑ i_1, (fderiv ℝ u.v (G x)) (Pi.single i (EuclideanSpace.single i_1 1)) ^ 2
    let L := (fderiv ℝ u.v (G x)).comp (ContinuousLinearMap.single ℝ (fun _ : Fin 12 => Space) i)
    have s (v) : G (Pi.single i v) = Pi.single i (g v) := funext fun l => by rw [Gv]; /-> v : Space;  l : Fin 12  ⊢ g (Pi.single i v l) = Pi.single i (g v) l -/ by_cases h : l = i <;> simp [h]
    simpa [L, G.comp_right_fderiv, s] using (((EuclideanSpace.basisFun (Fin 3) ℝ).map g).norm_dual L).symm.trans ((EuclideanSpace.basisFun (Fin 3) ℝ).norm_dual L)
  --> x : Fin 12 → Space  ⊢ (Mol q).potential x * … x ^ 2 = (Mol p).potential (G x) * u.v (G x) ^ 2
  have n (x y) : ‖g x - g y‖ = ‖x - y‖ := by rw [← map_sub, g.norm_map]
  have m (x A) : ‖g x - RN A‖ = ‖x - RN A‖ := by rw [← n x, b]
  simp only [pot_eq, NR, ← a, Gv, n, m, comp]
def St.A (u : St) : ℝ := ∑ i, u.T i + (∑ i, ∑ j ∈ Iio i, u.ev (fun x => 1 / ‖x i - x j‖) - ∑ A ∈ range 3, ZN A * ∑ i, u.ev (fun x => 1 / ‖x i - RN A‖) + ENN)
variable [Fact Facts]
lemma St.cij (u : St) {i j} (n : j ≠ i) : HI (fun x => 1 / ‖x i - x j‖ * (u.v x * u.v x)) (u.ev fun x => 1 / ‖x i - x j‖) := (u.coul i (measurable_pi_apply j) fun _ _ => update_of_ne n ..).1
lemma en_eq (u : St) (p) : (Mol p).energy u.v = u.A - ∑ i, u.ev (fun x => 1 / ‖x i - p‖) + NR p := by
  have c (p : Space) := HI.sum univ fun i _ => (u.coul i (p := fun _ => p) measurable_const fun _ _ => rfl).1
  --> c : ∀ (p : Space), HI (fun x => ∑ i, 1 / ‖x i - p‖ * (u.v x * u.v x)) (∑ i, u.ev fun x => 1 / ‖x i - p‖)
  refine (((((HI.sum univ fun i _ => u.T_hi i).add (((HI.sum univ fun i _ => .sum (Iio i) fun j h => u.cij (mem_Iio.1 h).ne).sub (.sum (range 3) fun A _ => (c (RN A)).mul (ZN A))).add (u.one.mul ENN))).sub (c p)).add (u.one.mul (NR p))).eq fun x => ?_).trans (by simp only [St.A, mul_one])
  --> x : Cf
  --> ⊢ ∑ i, kd u.v i x + (∑ i, ∑ i_1 < i, 1 / ‖x i - x i_1‖ * (u.v x * u.v x) - ∑ i ∈ range 3, ZN i * ∑ i_1, 1 / ‖x i_1 - RN i‖ * (u.v x * u.v x) + ENN * (u.v x * u.v x)) - ∑ i, 1 / ‖x i - p‖ * (u.v x * u.v x) + NR p * (u.v x * u.v x) = kinetic (Mol p).mass u.v x + (Mol p).potential x * u.v x ^ 2
  simp only [pot_eq, ← sum_mul, ← mul_assoc (ZN _)]; simp only [kinetic, kd, Mol, molecule, mul_one, ← sum_div]; ring
lemma Wcl_pos {ι : Type} [Fintype ι] (c : ι → ℝ) (f : ι → ℕ) (p : ι → Space) (h : ∀ i, f i < 6) : 0 ≤ ∑ i, ∑ j, c i * c j * Wcl (f i) (f j) (‖p i - p j‖ ^ 2) := by
  suffices 0 ≤ ∑ k ∈ range nw, ∑ v : ι × Fin 4, ∑ w : ι × Fin 4, c v.1 * c w.1 * (cq (f v.1) v.2 * cq (f w.1) w.2 * (wc k * nm (wt k + (cw (f v.1) v.2 + cw (f w.1) w.2)) * exp (-(1 / (wt k + (cw (f v.1) v.2 + cw (f w.1) w.2))) * ‖p v.1 - p w.1‖ ^ 2))) by
    --> this : 0 ≤ ∑ k ∈ range nw, ∑ v, ∑ w, c v.1 * c w.1 * (cq (f v.1) ↑v.2 * cq (f w.1) ↑w.2 * (wc k * nm (wt k + (cw (f v.1) ↑v.2 + cw (f w.1) ↑w.2)) * rexp (-(1 / (wt k + (cw (f v.1) ↑v.2 + cw (f w.1) ↑w.2))) * ‖p v.1 - p w.1‖ ^ 2)))
    refine this.trans (le_of_eq ?_); simp only [sum_comm (s := range nw)]; simp only [Fintype.sum_prod_type, Wcl, Wk, sum_range (n := 4), mul_sum]; exact sum_congr rfl fun _ _ => sum_comm
  refine sum_nonneg fun k hk => ?_; rw [mem_range] at hk
  --> k : ℕ;  hk : k < nw
  --> ⊢ 0 ≤ ∑ v, ∑ w, c v.1 * c w.1 * (cq (f v.1) ↑v.2 * cq (f w.1) ↑w.2 * (wc k * nm (wt k + (cw (f v.1) ↑v.2 + cw (f w.1) ↑w.2)) * rexp (-(1 / (wt k + (cw (f v.1) ↑v.2 + cw (f w.1) ↑w.2))) * ‖p v.1 - p w.1‖ ^ 2)))
  have P (v : ι × Fin 4) := F2.2.1 _ (h v.1) _ v.2.2 k hk
  --> P : ∀ (v : ι × Fin 4), 0 < wt k / 2 + cw (f v.1) ↑v.2
  have := (F2.1 k hk).1
  --> this : 0 ≤ wc k
  refine ((HI.sum univ fun v _ => .sum univ fun w _ => (ph_hi (P v) (P w) (p v.1) (p w.1)).mul (c v.1 * cq (f v.1) v.2 * (c w.1 * cq (f w.1) w.2))).mul (wc k / √π ^ 3)).pos (fun z => ?_) |>.trans (le_of_eq ?_)
  --> z : Space
  --> ⊢ 0 ≤ wc k / √π ^ 3 * ∑ i, ∑ i_1, c i.1 * cq (f i.1) ↑i.2 * (c i_1.1 * cq (f i_1.1) ↑i_1.2) * (ph (wt k / 2 + cw (f i.1) ↑i.2) (p i.1) z * ph (wt k / 2 + cw (f i_1.1) ↑i_1.2) (p i_1.1) z)
  · simp only [mul_mul_mul_comm _ _ (ph ..), ← sum_mul_sum]; /-> ⊢ 0 ≤ wc k / √π ^ 3 * ((∑ i, c i.1 * cq (f i.1) ↑i.2 * …) * ∑ i, c i.1 * cq (f i.1) ↑i.2 * ph (wt k / 2 + cw (f i.1) ↑i.2) (p i.1) z) -/ exact mul_nonneg (by positivity) (mul_self_nonneg _)
  --> ⊢ wc k / √π ^ 3 * ∑ i, ∑ i_1, c i.1 * cq (f i.1) ↑i.2 * (c i_1.1 * cq (f i_1.1) ↑i_1.2) * (√π ^ 3 * (nm (wt k / 2 + cw (f i.1) ↑i.2 + (wt k / 2 + cw (f i_1.1) ↑i_1.2)) * rexp (-(1 / (wt k / 2 + cw (f i.1) ↑i.2 + (wt k / 2 + cw (f i_1.1) ↑i_1.2))) * ‖p i.1 - p i_1.1‖ ^ 2))) = …
  simp only [mul_sum, add_add_add_comm (wt k / 2) (cw ..), add_halves]; refine sum_congr rfl fun _ _ => sum_congr rfl fun _ _ => ?_
  --> x✝³ : ι × Fin 4;  x✝² : x✝³ ∈ univ;  x✝¹ : ι × Fin 4;  x✝ : x✝¹ ∈ univ  ⊢ (long)
  generalize exp _ = e; /-> e : ℝ  ⊢ wc k / √π ^ 3 * (c x✝³.1 * cq (f x✝³.1) ↑x✝³.2 * (c x✝¹.1 * cq (f x✝¹.1) ↑x✝¹.2) * (√π ^ 3 * (nm (wt k + (cw (f x✝³.1) ↑x✝³.2 + cw (f x✝¹.1) ↑x✝¹.2)) * e))) = c x✝³.1 * c x✝¹.1 * (cq (f x✝³.1) ↑x✝³.2 * cq (f x✝¹.1) ↑x✝¹.2 * (wc k * nm (wt k + (cw (f x✝³.1) ↑x✝³.2 + cw (f x✝¹.1) ↑x✝¹.2)) * e)) -/ field_simp
lemma ru_Wcl {f} (h : f < 6) (p x) : ru f p x = Wcl 5 f (‖x - p‖ ^ 2) := by
  simp only [ru, gs, fn, fc, fe, if_pos h]; rw [sum_dm 4 nw fun a k => cq f a * wc k * nm (wt k + cw f a) * exp (-(1 / (wt k + cw f a)) * ‖x - p‖ ^ 2), Wcl]
  --> ⊢ ∑ i ∈ range 4, ∑ j ∈ range nw, cq f i * wc j * nm (wt j + cw f i) * rexp (-(1 / (wt j + cw f i)) * ‖x - p‖ ^ 2) = ∑ a ∈ range 4, ∑ b ∈ range 4, cq 5 a * cq f b * Wk (cw 5 a + cw f b) (‖x - p‖ ^ 2)
  symm; rw [sumc fun a ha => by rw [(F2.2.2 a ha).1, (F2.2.2 a ha).2]]; /-> ⊢ ∑ i ∈ range 4, ∑ b ∈ range 4, dl i 0 * cq f b * Wk (0 + cw f b) (‖x - p‖ ^ 2) = … -/ simp [dl_eq, Wk, mul_sum, mul_assoc]
lemma ons {c} (hc : c < 6) (p) (x : Cf) : ∑ A ∈ range 3, ∑ i, ru A (RN A) (x i) + ∑ i, ru c p (x i) - (6 * Wk 0 0 + (∑ A ∈ range 3, ∑ B ∈ range 3, Wcl A B ((zN A - zN B) ^ 2)) / 2 + Ec c p) ≤ ∑ i, ∑ j ∈ Iio i, ru 5 (x j) (x i) := by
  have a := Wcl_pos (ι := Fin 12 ⊕ Option (Fin 3)) (Sum.elim (fun _ => 1) fun _ => -1) (Sum.elim (fun _ => 5) fun o => o.elim c (↑)) (Sum.elim x fun o => o.elim p fun A => RN A) (by rintro (_ | _ | _) <;> simp <;> omega)
  --> a : 0 ≤ ∑ i, ∑ j, Sum.elim (fun x => 1) (fun x => -1) i * Sum.elim (fun x => 1) (fun x => -1) j * Wcl (Sum.elim (fun x => 5) (fun o => o.elim c Fin.val) i) (Sum.elim (fun x => 5) (fun o => o.elim c Fin.val) j) (‖Sum.elim x (fun o => o.elim p fun A => RN ↑A) i - Sum.elim x (fun o => o.elim p fun A => RN ↑A) j‖ ^ 2)
  have b := sum_Iio2 fun i j => ru 5 (x j) (x i)
  --> b : ∑ i, ∑ j < i, (ru 5 (x j) (x i) + ru 5 (x i) (x j)) = ∑ i, ∑ j, ru 5 (x j) (x i) - ∑ i, ru 5 (x i) (x i)
  have s (i j) : ru 5 (x j) (x i) + ru 5 (x i) (x j) = 2 * ru 5 (x j) (x i) := by rw [ru, ru, norm_sub_rev]; /-> ⊢ gs 5 (‖x j - x i‖ ^ 2) + gs 5 (‖x j - x i‖ ^ 2) = 2 * gs 5 (‖x j - x i‖ ^ 2) -/ ring
  have z (y) : ru 5 y y = Wk 0 0 := by rw [ru_Wcl (by simp)]; /-> ⊢ Wcl 5 5 (‖y - y‖ ^ 2) = Wk 0 0 -/ simp [Wcl, sum_range_succ, F2.2.2, dl_eq]
  have r {f} (h : f < 6) (p x) : Wcl f 5 (‖p - x‖ ^ 2) = ru f p x := by rw [ru_Wcl h, Wcl_symm, norm_sub_rev]
  have l (A : Fin 3) : A.1 < 6 := by omega
  have n (A B) : ‖RN A - RN B‖ ^ 2 = (zN A - zN B) ^ 2 := by simp [nsq, RN]
  simp only [s, z, ← mul_sum, sum_const, card_univ, Fintype.card_fin, nsmul_eq_mul] at b
  --> b : 2 * ∑ i, ∑ i_1 < i, ru 5 (x i_1) (x i) = ∑ i, ∑ j, ru 5 (x j) (x i) - ↑12 * Wk 0 0
  simp only [Fintype.sum_sum_type, Fintype.sum_option, Sum.elim_inl, Sum.elim_inr, Option.elim, ← ru_Wcl hc, ← ru_Wcl (l _), ← ru_Wcl (f := 5) (by simp), r hc, r (l _), sum_add_distrib, ← mul_sum, n, sub_self, norm_zero, norm_sub_rev (RN _) p, Wcl_symm c (Fin.val _), zero_pow two_ne_zero] at a
  --> a : 0 ≤ 1 * 1 * ∑ i, ∑ i_1, ru 5 (x i_1) (x i) + -1 * 1 * (∑ x_1, ru c p (x x_1) + ∑ x_1, ∑ x_2, ru (↑x_1) (RN ↑x_1) (x x_2)) + (1 * -1 * (∑ x_1, ru c p (x x_1) + ∑ x_1, ∑ x_2, ru (↑x_2) (RN ↑x_2) (x x_1)) + -1 * -1 * (Wcl c c 0 + ∑ x, Wcl (↑x) c (‖p - RN ↑x‖ ^ 2) + (∑ x, Wcl (↑x) c (‖p - RN ↑x‖ ^ 2) + ∑ x, ∑ x_1, Wcl (↑x) (↑x_1) ((zN ↑x - zN ↑x_1) ^ 2))))
  simp only [Ec, sum_range]; push_cast at b; rw [sum_comm (s := (univ : Finset (Fin 12))) (t := (univ : Finset (Fin 3)))] at a; /-> b : 2 * ∑ i, ∑ i_1 < i, ru 5 (x i_1) (x i) = ∑ i, ∑ j, ru 5 (x j) (x i) - 12 * Wk 0 0;  a : 0 ≤ … + (1 * -1 * (∑ x_1, ru c p (x x_1) + ∑ y, ∑ x_1, ru (↑y) (RN ↑y) (x x_1)) + …)  ⊢ ∑ i, ∑ i_1, ru (↑i) (RN ↑i) (x i_1) + ∑ i, ru c p (x i) - (6 * Wk 0 0 + (∑ i, ∑ i_1, Wcl (↑i) (↑i_1) ((zN ↑i - zN ↑i_1) ^ 2)) / 2 + (Wcl c c 0 / 2 + ∑ i, Wcl (↑i) c (‖p - RN ↑i‖ ^ 2))) ≤ ∑ i, ∑ j < i, ru 5 (x j) (x i) -/ first | linarith | exact a
lemma baseN (u : St) {c} (hc : c < 6) {p} {J : S → ℝ} {e k} (h : Low (fun f => Q0 f + W (ru c p) f f - J f) (e0 + e) k) : u.Cert (fun f => -J f) (E0 + 12 * e - k - Ec c p - u.A) := by
  have B {A} (h : A ∈ range 3) : A < 38 := by simp at h; /-> h : A < 3 -/ omega
  have C : c < 38 := by omega
  refine ((u.cert h).sub (((u.repT.add (.sum (range 3) fun A h => (u.repW (ru_bd (B h) (RN A))).sub ((u.repC (RN A)).mul (ZN A)))).add
    (.sum (range nA) fun q _ => .sum (range nA) fun s _ => (u.repG (b0 q) (b0 s)).mul (KK q s))).add (u.repW (ru_bd C p)))).mono (fun f => ?_) ?_
  --> f : S
  --> ⊢ Q0 f + ((W (ru c p)) f) f - J f - ((Tx f) f + ∑ i ∈ range 3, (((W (ru i (RN i))) f) f - ZN i * Cp (RN i) f) + ∑ i ∈ range nA, ∑ i_1 ∈ range nA, KK i i_1 * ((Sx (b0 i)) f * (Sx (b0 i_1)) f) + ((W (ru c p)) f) f) ≤ -J f
  · simp only [Q0, qf, av, b0, mul_comm (Sx _ f) (KK ..), mul_assoc]; /-> ⊢ (Tx f) f + ∑ A ∈ range 3, (((W (ru A (RN A))) f) f - ZN A * Cp (RN A) f) + ∑ x ∈ range nA, ∑ j ∈ range nA, KK x j * ((Sx (bf 0 0 x)) f * (Sx (bf 0 0 j)) f) + ((W (ru c p)) f) f - J f - ((Tx f) f + ∑ A ∈ range 3, (((W (ru A (RN A))) f) f - ZN A * Cp (RN A) f) + ∑ i ∈ range nA, ∑ i_1 ∈ range nA, KK i i_1 * ((Sx (bf 0 0 i)) f * (Sx (bf 0 0 i_1)) f) + ((W (ru c p)) f) f) ≤ -J f -/ linarith
  --> ⊢ E0 + 12 * e - k - Ec c p - u.A ≤ 12 * (e0 + e) - k - (∑ i, u.T i + ∑ i ∈ range 3, ((∑ i_1, u.ev fun x => ru i (RN i) (x i_1)) - ZN i * ∑ i_1, u.ev fun x => 1 / ‖x i_1 - RN i‖) + ∑ i ∈ range nA, ∑ i_1 ∈ range nA, KK i i_1 * ∑ i_2, u.ga i_2 (b0 i) (b0 i_1) + ∑ i, u.ev fun x => ru c p (x i))
  have t := u.two; simp only [sum_comm (s := univ) (t := range nA), ← mul_sum] at t
  --> t : ∑ x ∈ range nA, ∑ x_1 ∈ range nA, KK x x_1 * ∑ i, u.ga i (b0 x) (b0 x_1) - K0 ≤ ∑ i, ∑ j < i, u.ev fun x => ru 20 (x j) (x i)
  have w {f} (h : f < 38) (p : Space) := HI.sum univ fun i _ => u.ev_hi (ru_at h i (p := fun _ => p) measurable_const)
  --> w : ∀ {f : ℕ}, f < 38 → ∀ (p : Space), HI (fun x => ∑ i, ru f p (x i) * (u.v x * u.v x)) (∑ i, u.ev fun x => ru f p (x i))
  have R {f} (h : f < 38) (i j) := u.ev_hi (ru_at h i (measurable_pi_apply j))
  --> R : ∀ {f : ℕ}, f < 38 → ∀ (i j : Fin 12), HI (fun x => ru f (x j) (x i) * (u.v x * u.v x)) (u.ev fun x => ru f (x j) (x i))
  have o := (((HI.sum (range 3) fun A h => w (B h) (RN A)).add (w C p)).sub (u.one.mul (6 * Wk 0 0 + (∑ A ∈ range 3, ∑ B ∈ range 3, Wcl A B ((zN A - zN B) ^ 2)) / 2 + Ec c p))).le (.sum univ fun i _ => .sum (Iio i) fun j _ => R (f := 5) (by simp) i j) fun x => by
    --> x : Cf
    --> ⊢ ∑ i ∈ range 3, ∑ i_1, ru i (RN i) (x i_1) * (u.v x * u.v x) + ∑ i, ru c p (x i) * (u.v x * u.v x) - (6 * Wk 0 0 + (∑ A ∈ range 3, ∑ B ∈ range 3, Wcl A B ((zN A - zN B) ^ 2)) / 2 + Ec c p) * (u.v x * u.v x) ≤ ∑ i, ∑ i_1 < i, ru 5 (x i_1) (x i) * (u.v x * u.v x)
    simp only [← sum_mul, ← add_mul, ← sub_mul]; /-> ⊢ (∑ i ∈ range 3, ∑ i_1, ru i (RN i) (x i_1) + ∑ i, ru c p (x i) - …) * (u.v x * u.v x) ≤ (∑ i, ∑ i_1 < i, ru 5 (x i_1) (x i)) * (u.v x * u.v x) -/ exact mul_le_mul_of_nonneg_right (ons hc p x) (mul_self_nonneg _)
  --> o : ((∑ i ∈ range 3, ∑ i_1, u.ev fun x => ru i (RN i) (x i_1)) + ∑ i, u.ev fun x => ru c p (x i)) - (6 * Wk 0 0 + (∑ A ∈ range 3, ∑ B ∈ range 3, Wcl A B ((zN A - zN B) ^ 2)) / 2 + Ec c p) * 1 ≤ ∑ i, ∑ i_1 < i, u.ev fun x => ru 5 (x i_1) (x i)
  have s := sum_le_sum fun i (_ : i ∈ univ) => sum_le_sum fun j (h : j ∈ Iio i) => (((u.one.mul (x0 18)).add (R (f := 5) (by simp) i j)).add (R (f := 20) (by simp) i j)).ale (u.cij (mem_Iio.1 h).ne) ((ae_ne (mem_Iio.1 h).ne').mono fun x n => by
    --> i : Fin 12;  x✝ : i ∈ univ;  j : Fin 12;  h : j ∈ Iio i;  x : Cf;  n : x i ≠ x j
    --> ⊢ x0 18 * (u.v x * u.v x) + ru 5 (x j) (x i) * (u.v x * u.v x) + ru 20 (x j) (x i) * (u.v x * u.v x) ≤ 1 / ‖x i - x j‖ * (u.v x * u.v x)
    have a := mg_pt0 F6.1 (by simp) F6.2.1 (norm_sub_pos_iff.2 n)
    --> a : -1 * (1 / ‖x i - x j‖) + x0 18 + gs 5 (‖x i - x j‖ ^ 2) - gs 12 (‖x i - x j‖ ^ 2) - gs 33 (‖x i - x j‖ ^ 2) ≤ 0
    have b (s) : gs 33 s = -gs 20 s := by rw [gs, gs, F6.2.2.1, ← sum_neg_distrib]; /-> ⊢ ∑ k ∈ range (fn 20), fc 33 k * rexp (-fe 33 k * s) = ∑ x ∈ range (fn 20), -(fc 20 x * rexp (-fe 20 x * s)) -/ exact sumc fun k h => by simp [F6.2.2.2 k h]
    rw [b, gs12] at a; simp only [← add_mul, ru]; /-> a : -1 * (1 / ‖x i - x j‖) + x0 18 + gs 5 (‖x i - x j‖ ^ 2) - 0 - -gs 20 (‖x i - x j‖ ^ 2) ≤ 0  ⊢ (x0 18 + gs 5 (‖x i - x j‖ ^ 2) + gs 20 (‖x i - x j‖ ^ 2)) * (u.v x * u.v x) ≤ 1 / ‖x i - x j‖ * (u.v x * u.v x) -/ exact mul_le_mul_of_nonneg_right (by linarith) (mul_self_nonneg _))
  --> s : ∑ i, ∑ i_1 < i, ((x0 18 * 1 + u.ev fun x => ru 5 (x i_1) (x i)) + u.ev fun x => ru 20 (x i_1) (x i)) ≤ ∑ i, ∑ i_1 < i, u.ev fun x => 1 / ‖x i - x i_1‖
  have n : ∑ i : Fin 12, ∑ j ∈ Iio i, x0 18 * 1 = 66 * x0 18 := by simp only [sum_const, ← sum_smul, show ∑ i : Fin 12, (Iio i).card = 66 by decide]; /-> ⊢ 66 • (x0 18 * 1) = 66 * x0 18 -/ simp
  simp only [sum_add_distrib, n] at s; simp only [St.A, E0, e0, sum_sub_distrib]; /-> s : ((66 * x0 18 + ∑ x, ∑ x_1 < x, u.ev fun x_2 => ru 5 (x_2 x_1) (x_2 x)) + ∑ x, ∑ x_1 < x, u.ev fun x_2 => ru 20 (x_2 x_1) (x_2 x)) ≤ …  ⊢ (long) -/ linarith
lemma cellN (u : St) {ι : Type} (s : Finset ι) (w : ι → ℝ) (v : ι → ℕ) (l) (c : ℕ → ℝ) (p : Space) (d : ℝ) (w0 : ∀ i ∈ s, 0 ≤ w i) (w1 : ∑ i ∈ s, w i = 1) (d0 : 0 ≤ d) (d1 : d ≤ ((hl l : ℝ) / 8) ^ 2 / 2)
    (hd : ∀ y, ∑ i ∈ s, w i * ‖y - pv (v i)‖ ^ 2 = ‖y - p‖ ^ 2 + d) (hp : ∀ A < 3, p ≠ RN A) (c0 : ∀ A < 3, 0 < c A) (l3 : l < 3)
    (h : ∀ i ∈ s, v i < nv ∧ rl (vr (v i)) = l ∧ LB ≤ EV (v i) + ∑ A ∈ range 3, ZN A * (3 * c A - c A ^ 3 * (px (vr (v i)) ^ 2 + (pz (vs (v i)) - zN A) ^ 2)) / 2) : u.Cert (fun f => -Cp p f) (LB - NR p - u.A) := by
  have n (v A) : px (vr v) ^ 2 + (pz (vs v) - zN A) ^ 2 = ‖pv v - RN A‖ ^ 2 := by simp [nsq, pv, RN]
  refine (St.Cert.sum s w0 (Q := fun i f => -Jv l (pv (v i)) f) (a := fun i => LB - u.A - ∑ A ∈ range 3, ZN A / 2 * (3 * c A - c A ^ 3 * ‖RN A - pv (v i)‖ ^ 2)) fun i hi => ?_).mono (fun f => ?_) ?_
  --> i : ι;  hi : i ∈ s
  --> ⊢ u.Cert (fun f => -Jv l (pv (v i)) f) (LB - u.A - ∑ A ∈ range 3, ZN A / 2 * (3 * c A - c A ^ 3 * ‖RN A - pv (v i)‖ ^ 2))
  · obtain ⟨a, rfl, b⟩ := h i hi; refine (baseN u (by simp) (vertex lat a)).mono (fun _ => le_rfl) ?_
    --> a : v i < nv
    --> b : LB ≤ EV (v i) + ∑ A ∈ range 3, ZN A * (3 * c A - c A ^ 3 * (px (vr (v i)) ^ 2 + (pz (vs (v i)) - zN A) ^ 2)) / 2
    --> d1 : d ≤ (↑(hl (rl (vr (v i)))) / 8) ^ 2 / 2;  l3 : rl (vr (v i)) < 3
    --> h : ∀ i_1 ∈ s, v i_1 < nv ∧ rl (vr (v i_1)) = rl (vr (v i)) ∧ LB ≤ EV (v i_1) + ∑ A ∈ range 3, ZN A * (3 * c A - c A ^ 3 * (px (vr (v i_1)) ^ 2 + (pz (vs (v i_1)) - zN A) ^ 2)) / 2
    --> ⊢ LB - u.A - … ≤ E0 + 12 * x0 (6 + rl (vr (v i))) - cost (v i) - Ec 3 (pv (v i)) - u.A
    simp only [EV, Ecl, n] at b; simp only [Ec, norm_sub_rev (RN _) (pv _), div_mul_eq_mul_div]; /-> b : LB ≤ E0 + 12 * x0 (6 + rl (vr (v i))) - cost (v i) - (Wcl 3 3 0 / 2 + ∑ x ∈ range 3, Wcl x 3 (‖pv (v i) - RN x‖ ^ 2)) + ∑ x ∈ range 3, ZN x * (3 * c x - c x ^ 3 * ‖pv (v i) - RN x‖ ^ 2) / 2  ⊢ LB - u.A - ∑ x ∈ range 3, ZN x * (3 * c x - c x ^ 3 * ‖pv (v i) - RN x‖ ^ 2) / 2 ≤ … - (Wcl 3 3 0 / 2 + ∑ A ∈ range 3, Wcl A 3 (‖pv (v i) - RN A‖ ^ 2)) - u.A -/ linarith
  --> f : S  ⊢ ∑ i ∈ s, w i * -Jv l (pv (v i)) f ≤ -Cp p f
  · have j {a} (ha : 0 ≤ a) (y) : gw a p y ≤ ∑ i ∈ s, w i * (jen l a * gw a (pv (v i)) y) := by
      have := convexOn_exp.map_sum_le (p := fun i => -a * ‖y - pv (v i)‖ ^ 2) w0 w1 fun _ _ => trivial
      --> this : rexp (∑ i ∈ s, w i • (-a * ‖y - pv (v i)‖ ^ 2)) ≤ ∑ i ∈ s, w i • rexp (-a * ‖y - pv (v i)‖ ^ 2)
      simp only [smul_eq_mul, mul_left_comm (w _) (-a), ← mul_sum, hd] at this; simp only [mul_left_comm (w _), ← mul_sum]
      --> this : rexp (-a * (‖y - p‖ ^ 2 + d)) ≤ ∑ x ∈ s, w x * rexp (-a * ‖y - pv (v x)‖ ^ 2)
      --> ⊢ gw a p y ≤ jen l a * ∑ i ∈ s, w i * gw a (pv (v i)) y
      refine le_trans ?_ (mul_le_mul_of_nonneg_left this (exp_pos _).le); rw [gw, jen, ← exp_add, exp_le_exp]; /-> ⊢ -a * ‖y - p‖ ^ 2 ≤ a * (↑(hl l) / 8) ^ 2 / 2 + -a * (‖y - p‖ ^ 2 + d) -/ nlinarith
    have a := ((ru_bd (f := 9 + l) (by omega) p).W f f).le (.sum s fun i _ => ((ru_bd (f := 6 + l) (by omega) (pv (v i))).W f f).mul (w i)) fun y => by
      --> y : Space
      --> ⊢ ru (9 + l) p y * (↑f y * ↑f y) ≤ ∑ i ∈ s, w i * (ru (6 + l) (pv (v i)) y * (↑f y * ↑f y))
      simp only [← mul_assoc (w _), ← sum_mul]; refine mul_le_mul_of_nonneg_right ?_ (mul_self_nonneg _)
      --> ⊢ ru (9 + l) p y ≤ ∑ i ∈ s, w i * ru (6 + l) (pv (v i)) y
      have e : fn (6 + l) = fn (9 + l) ∧ ∀ k, fe (6 + l) k = fe (9 + l) k ∧ fc (6 + l) k = fc (9 + l) k * jen l (fe (9 + l) k) := by clear * - l3; interval_cases l <;> simp [fn, fe, fc]
      simp only [ru_eq, e.1, e.2, mul_sum]; rw [sum_comm]; refine sum_le_sum fun k hk => ?_; rw [mem_range] at hk
      --> k : ℕ;  hk : k < fn (9 + l)
      --> ⊢ fc (9 + l) k * gw (fe (9 + l) k) p y ≤ ∑ x ∈ s, w x * (fc (9 + l) k * jen l (fe (9 + l) k) * gw (fe (9 + l) k) (pv (v x)) y)
      simp only [mul_assoc, mul_left_comm (w _) (fc ..), ← mul_sum]; /-> ⊢ … ≤ fc (9 + l) k * ∑ i ∈ s, w i * (jen l (fe (9 + l) k) * gw (fe (9 + l) k) (pv (v i)) y) -/ exact mul_le_mul_of_nonneg_left (j (F1 _ (by omega) k hk) y) ((F28 l l3).2.2.2.2 k hk)
    --> a : ((W (ru (9 + l) p)) f) f ≤ ∑ i ∈ s, w i * ((W (ru (6 + l) (pv (v i)))) f) f
    obtain ⟨-, x, -, e⟩ := F3 (3 + l) (by omega)
    --> x : 0 ≤ xa (3 + l);  e : 0 < xe (3 + l)
    have b := mul_le_mul_of_nonneg_left (((gw_bd x p).T f).le (.sum s fun i _ => (((gw_bd x (pv (v i))).T f).mul (jen l (xa (3 + l)))).mul (w i)) fun y => by
      --> y : Space
      --> ⊢ gw (xa (3 + l)) p y * gr f y ≤ ∑ i ∈ s, w i * (jen l (xa (3 + l)) * (gw (xa (3 + l)) (pv (v i)) y * gr f y))
      simp only [← mul_assoc _ _ (gr f y), ← sum_mul]; exact mul_le_mul_of_nonneg_right (j x y) (gr_pos ..)) e.le
    --> b : xe (3 + l) * ((TW (gw (xa (3 + l)) p)) f) f ≤ xe (3 + l) * ∑ i ∈ s, w i * (jen l (xa (3 + l)) * ((TW (gw (xa (3 + l)) (pv (v i)))) f) f)
    obtain ⟨-, m, -, -, -, -, z, -⟩ := F4.2 l l3
    --> m : ∀ i < ns + 1, 0 ≤ mg 1 (3 + l) 12 12 (9 + l) i;  z : x0 (3 + l) = 0
    have m := mg_W m (by omega) p f; simp only [W12, z] at m; simp only [mul_sum, mul_left_comm (xe _) (w _)] at b
    --> m : 1 * Cp p f + 0 * (Sx f) f + 0 - 0 - ((W (ru (9 + l) p)) f) f ≤ xe (3 + l) * ((TW (gw (xa (3 + l)) p)) f) f
    --> b : … ≤ ∑ x ∈ s, w x * (xe (3 + l) * (jen l (xa (3 + l)) * ((TW (gw (xa (3 + l)) (pv (v x)))) f) f))
    simp only [Jv, tip, mul_neg, sum_neg_distrib, mul_add, sum_add_distrib, mul_assoc]; /-> ⊢ -(∑ x ∈ s, w x * ((W (ru (6 + l) (pv (v x)))) f) f + ∑ x ∈ s, w x * (xe (3 + l) * (jen l (xa (3 + l)) * ((TW (gw (xa (3 + l)) (pv (v x)))) f) f))) ≤ -Cp p f -/ linarith
  --> ⊢ LB - NR p - u.A ≤ ∑ i ∈ s, w i * (LB - u.A - ∑ A ∈ range 3, ZN A / 2 * (3 * c A - c A ^ 3 * ‖RN A - pv (v i)‖ ^ 2))
  have : ∑ i ∈ s, w i * ∑ A ∈ range 3, ZN A / 2 * (3 * c A - c A ^ 3 * ‖RN A - pv (v i)‖ ^ 2) ≤ NR p := by
    simp only [mul_sum]; rw [sum_comm]; refine sum_le_sum fun A hA => ?_; rw [mem_range] at hA
    --> A : ℕ;  hA : A < 3
    --> ⊢ ∑ x ∈ s, w x * (ZN A / 2 * (3 * c A - c A ^ 3 * ‖RN A - pv (v x)‖ ^ 2)) ≤ ZN A / ‖p - RN A‖
    simp only [mul_left_comm (w _) (_ / 2), mul_sub (w _), mul_left_comm (w _) (_ ^ 3), ← mul_sum, sum_sub_distrib, ← sum_mul, hd, w1, norm_sub_rev _ p]
    --> ⊢ ZN A / 2 * (1 * (3 * c A) - c A ^ 3 * (‖p - RN A‖ ^ 2 + d)) ≤ ZN A / ‖p - RN A‖
    have r := norm_sub_pos_iff.2 (hp A hA); have := c0 A hA; have := ZN_pos A; generalize ‖p - RN A‖ = R at r
    --> this✝ : 0 < c A;  this : 0 ≤ ZN A;  R : ℝ;  r : 0 < R
    --> ⊢ ZN A / 2 * (1 * (3 * c A) - c A ^ 3 * (R ^ 2 + d)) ≤ ZN A / R
    rw [le_div_iff₀ r]; /-> ⊢ ZN A / 2 * (1 * (3 * c A) - c A ^ 3 * (R ^ 2 + d)) * R ≤ ZN A -/ linarith [show 0 ≤ ZN A * ((c A * R - 1) ^ 2 * (c A * R + 2) + c A ^ 3 * d * R) by positivity]
  simp only [mul_sub (w _), sum_sub_distrib, ← sum_mul, w1]; /-> ⊢ LB - NR p - u.A ≤ 1 * LB - 1 * u.A - ∑ x ∈ s, w x * ∑ A ∈ range 3, ZN A / 2 * (3 * c A - c A ^ 3 * ‖RN A - pv (v x)‖ ^ 2) -/ linarith
lemma farN (u : St) {p : Space} (h : DF ≤ ‖p - pt 0 (-1.25)‖) : u.Cert (fun f => -Cp p f) (LB - NR p - u.A) := by
  refine (baseN u (by simp) (far lat h)).mono (fun _ => le_rfl) ?_
  --> ⊢ LB - NR p - u.A ≤ E0 + 12 * x0 15 - costF - Ec 4 p - u.A
  have : ∑ A ∈ range 3, Wcl A 4 (‖p - RN A‖ ^ 2) ≤ ∑ A ∈ range 3, (ZN A / ‖p - RN A‖ + par 7) := sum_le_sum fun A hA => by
    --> A : ℕ;  hA : A ∈ range 3  ⊢ Wcl A 4 (‖p - RN A‖ ^ 2) ≤ ZN A / ‖p - RN A‖ + par 7
    rw [mem_range] at hA
    --> hA : A < 3
    have r0 (i) : 0 < rF i := add_pos_of_pos_of_nonneg (by linarith [F24.2.2.1]) (by positivity)
    have r : rF 0 ≤ ‖p - RN A‖ := by
      have a := norm_sub_le_norm_sub_add_norm_sub p (RN A) (pt 0 (-1.25))
      --> a : ‖p - pt 0 (-1.25)‖ ≤ ‖p - RN A‖ + ‖RN A - pt 0 (-1.25)‖
      have : ‖RN A - pt 0 (-1.25)‖ ≤ 2.81 := by rw [RN, n_ax, zN, abs_le]; /-> ⊢ -2.81 ≤ (if A = 0 then 1.472 else if A = 1 then -1.561 else -4.06) - -1.25 ∧ (if A = 0 then 1.472 else if A = 1 then -1.561 else -4.06) - -1.25 ≤ 2.81 -/ split_ifs <;> norm_num
      simp only [rF, Nat.cast_zero]; /-> ⊢ DF - 2.81 + 0 ^ 2 / 400 ≤ ‖p - RN A‖ -/ linarith
    generalize ‖p - RN A‖ = R at r ⊢; have R0 := (r0 0).trans_le r; have := ZN_pos A
    --> R : ℝ;  r : rF 0 ≤ R;  R0 : 0 < R;  this : 0 ≤ ZN A  ⊢ Wcl A 4 (R ^ 2) ≤ ZN A / R + par 7
    have mo {i} (h : rF i ≤ R) : Wcl A 4 (R ^ 2) ≤ Wcl A 4 (rF i ^ 2) := by
      refine sum_le_sum fun a ha => sum_le_sum fun b hb => mul_le_mul_of_nonneg_left (sum_le_sum fun k hk => ?_) (mul_nonneg (F24.2.2.2.2.2.2.2.2.2.1 _ (by omega) _ (mem_range.1 ha)) (F24.2.2.2.2.2.2.2.2.2.1 _ (by omega) _ (mem_range.1 hb)))
      --> a : ℕ;  ha : a ∈ range 4;  b : ℕ;  hb : b ∈ range 4;  k : ℕ;  hk : k ∈ range nw
      --> ⊢ wc k * nm (wt k + (cw A a + cw 4 b)) * rexp (-(1 / (wt k + (cw A a + cw 4 b))) * R ^ 2) ≤ wc k * nm (wt k + (cw A a + cw 4 b)) * rexp (-(1 / (wt k + (cw A a + cw 4 b))) * rF i ^ 2)
      rw [mem_range] at ha hb hk; have := (F2.1 k hk).1
      --> ha : a < 4;  hb : b < 4;  hk : k < nw;  this : 0 ≤ wc k
      have t : 0 < wt k + (cw A a + cw 4 b) := by linarith [F2.2.1 A (by omega) a ha k hk, F2.2.1 4 (by omega) b hb k hk]
      exact mul_le_mul_of_nonneg_left (exp_le_exp.2 (mul_le_mul_of_nonpos_left (pow_le_pow_left₀ (r0 i).le h 2) (neg_nonpos.2 (by positivity)))) (by unfold nm; /-> ⊢ 0 ≤ wc k * (1 / √(wt k + (cw A a + cw 4 b)) ^ 3) -/ positivity)
    by_contra n
    --> n : ¬Wcl A 4 (R ^ 2) ≤ ZN A / R + par 7  ⊢ False
    have i (i) (h : i ≤ 2000) : rF i ≤ R := by
      induction i with | zero => exact r | succ i ih => ?_
      --> ih : i ≤ 2000 → rF i ≤ R;  h : i + 1 ≤ 2000  ⊢ rF (i + 1) ≤ R
      by_contra! k; /-> k : R < rF (i + 1)  ⊢ False -/ exact n ((mo (ih (by omega))).trans (((F25.1 A hA).1 i h).trans (by gcongr)))
    exact n ((mo (i 2000 le_rfl)).trans ((F25.1 A hA).2.trans (le_add_of_nonneg_left (by positivity))))
  rw [sum_add_distrib, sum_const, card_range, nsmul_eq_mul] at this; push_cast at this; simp only [NR, Ec]; /-> this : ∑ A ∈ range 3, Wcl A 4 (‖p - RN A‖ ^ 2) ≤ ∑ x ∈ range 3, ZN x / ‖p - RN x‖ + 3 * par 7  ⊢ LB - ∑ A ∈ range 3, ZN A / ‖p - RN A‖ - u.A ≤ E0 + 12 * x0 15 - costF - (Wcl 4 4 0 / 2 + ∑ A ∈ range 3, Wcl A 4 (‖p - RN A‖ ^ 2)) - u.A -/ linarith [F25.2]
lemma lowN (u : St) {p : Space} (hp : ∀ A < 3, p ≠ RN A) : LB ≤ (Mol p).energy u.v := by
  obtain ⟨X, Z, v, X0, n, e⟩ := rot p u; rw [← e, en_eq]; clear e
  --> X Z : ℝ;  v : St;  X0 : 0 ≤ X;  n : ∀ (A : ℕ), p ≠ RN A → pt X Z ≠ RN A
  --> ⊢ LB ≤ (v.A - ∑ i, v.ev fun x => 1 / ‖x i - pt X Z‖) + NR (pt X Z)
  suffices v.Cert (fun f => -Cp (pt X Z) f) (LB - NR (pt X Z) - v.A) by linarith [(this.mono (fun f => by simp) le_rfl).le ((v.repC (pt X Z)).mul (-1))]
  rcases le_or_gt DF ‖pt X Z - pt 0 (-1.25)‖ with h | h
  --> h : DF ≤ ‖pt X Z - pt 0 (-1.25)‖
  · exact farN v h
  --> h : ‖pt X Z - pt 0 (-1.25)‖ < DF
  have h2 := pow_lt_pow_left₀ h (norm_nonneg _) two_ne_zero; have h3 := pow_lt_pow_left₀ (h.trans_le F24.2.2.2.1) (norm_nonneg _) two_ne_zero
  --> h2 : ‖pt X Z - pt 0 (-1.25)‖ ^ 2 < DF ^ 2;  h3 : ‖pt X Z - pt 0 (-1.25)‖ ^ 2 < 14 ^ 2
  simp only [nsq, pt0, pt1, pt2, DF] at h2 h3
  --> h2 : (X - 0) ^ 2 + (0 - 0) ^ 2 + (Z - -1.25) ^ 2 < (↑(nat 19) / 8) ^ 2
  --> h3 : (X - 0) ^ 2 + (0 - 0) ^ 2 + (Z - -1.25) ^ 2 < 14 ^ 2
  obtain ⟨-, x1⟩ := abs_lt_of_sq_lt_sq' (a := X) (b := 14) (by linarith [sq_nonneg (Z + 1.25)]) (by simp)
  --> x1 : X < 14
  obtain ⟨z1, z2⟩ := abs_lt_of_sq_lt_sq' (a := Z + 1.25) (b := 14) (by linarith [sq_nonneg X]) (by simp)
  --> z1 : -14 < Z + 1.25;  z2 : Z + 1.25 < 14
  have fl {t : ℝ} (h : 0 ≤ t) : ∃ a : ℕ, a ≤ t ∧ t < a + 1 := ⟨_, Nat.floor_le h, Nat.lt_floor_add_one t⟩
  obtain ⟨a, a1, a2⟩ := fl (t := 8 * X) (by positivity); obtain ⟨b, b1, b2⟩ := fl (t := 8 * (Z + 16)) (by linarith)
  --> a : ℕ;  a1 : ↑a ≤ 8 * X;  a2 : 8 * X < ↑a + 1;  b : ℕ;  b1 : ↑b ≤ 8 * (Z + 16)
  --> b2 : 8 * (Z + 16) < ↑b + 1
  obtain k | ⟨hc, k1, k2, k3, k4⟩ := F31 a (by rify; linarith) b (by rify; /-> ⊢ ↑b < 256 -/ linarith)
  --> k : nat 19 ^ 2 ≤ a ^ 2 + (b - 118 + (117 - b)) ^ 2
  · have : ((b - 118 + (117 - b) : ℕ) : ℝ) ≤ |8 * (Z + 1.25)| := by
      rcases le_or_gt 118 b with l | l
      --> l : 118 ≤ b
      · rw [show 117 - b = 0 by omega]; push_cast [l]; /-> ⊢ ↑b - 118 + 0 ≤ |8 * (Z + 1.25)| -/ linarith [le_abs_self (8 * (Z + 1.25))]
      --> l : b < 118
      · rw [show b - 118 = 0 by omega]; push_cast [show b ≤ 117 by omega]; /-> ⊢ 0 + (117 - ↑b) ≤ |8 * (Z + 1.25)| -/ linarith [neg_le_abs (8 * (Z + 1.25))]
    generalize b - 118 + (117 - b) = m at k this; rify at k
    --> m : ℕ;  this : ↑m ≤ |8 * (Z + 1.25)|;  k : ↑(nat 19) ^ 2 ≤ ↑a ^ 2 + ↑m ^ 2
    linarith [pow_le_pow_left₀ m.cast_nonneg this 2, sq_abs (8 * (Z + 1.25)), pow_le_pow_left₀ a.cast_nonneg a1 2]
  --> hc : cov a b < nat 26;  k1 : cx (cov a b) ≤ a;  k2 : a < cx (cov a b) + hl (cl (cov a b))
  --> k3 : cz (cov a b) ≤ b;  k4 : b < cz (cov a b) + hl (cl (cov a b))
  generalize cov a b = c at *
  --> c : ℕ;  hc : c < nat 26;  k1 : cx c ≤ a;  k2 : a < cx c + hl (cl c);  k3 : cz c ≤ b
  --> k4 : b < cz c + hl (cl c)
  obtain ⟨c0, V⟩ := F30 c hc
  --> c0 : ∀ A < 3, 0 < cr c A
  --> V : ∀ a < 2, ∀ b < 2, cv c a b < nv ∧ rl (vr (cv c a b)) = cl c ∧ ri (vr (cv c a b)) = cx c + a * hl (cl c) ∧ si (vs (cv c a b)) = cz c + b * hl (cl c) ∧ LB ≤ EV (cv c a b) + ∑ A ∈ range 3, ZN A * (3 * cr c A - cr c A ^ 3 * (px (vr (cv c a b)) ^ 2 + (pz (vs (cv c a b)) - zN A) ^ 2)) / 2
  have fr {t : ℝ} {a c h : ℕ} (a1 : a ≤ t) (a2 : t < a + 1) (k1 : c ≤ a) (k2 : a + 1 ≤ c + h) : ∃ s : ℝ, 0 ≤ s ∧ 0 ≤ 1 - s ∧ t = c + s * h := by
    clear * - a1 a2 k1 k2; rify at k1 k2; have : (0 : ℝ) < h := by linarith
    --> k1 : ↑c ≤ ↑a;  k2 : ↑a + 1 ≤ ↑c + ↑h
    exact ⟨(t - c) / h, div_nonneg (by linarith) this.le, by rw [sub_nonneg, div_le_one this]; linarith, by field_simp; /-> ⊢ t = ↑c + (t - ↑c) -/ ring⟩
  obtain ⟨s, s0, s1, sx⟩ := fr a1 a2 k1 k2; obtain ⟨t, t0, t1, tz⟩ := fr b1 b2 k3 k4
  --> s : ℝ;  s0 : 0 ≤ s;  s1 : 0 ≤ 1 - s;  sx : 8 * X = ↑(cx c) + s * ↑(hl (cl c));  t : ℝ;  t0 : 0 ≤ t
  --> t1 : 0 ≤ 1 - t;  tz : 8 * (Z + 16) = ↑(cz c) + t * ↑(hl (cl c))
  refine cellN v (ι := Fin 2 × Fin 2) univ (fun i => ![1 - s, s] i.1 * ![1 - t, t] i.2) (fun i => cv c i.1 i.2) (cl c) (cr c) _ (((hl (cl c) : ℝ) / 8) ^ 2 * (s * (1 - s) + t * (1 - t)))
    (fun ⟨i, j⟩ _ => mul_nonneg (by fin_cases i <;> assumption) (by fin_cases j <;> assumption)) (by simp [Fintype.sum_prod_type]; ring) (by positivity)
    (by linarith [show 0 ≤ ((hl (cl c) : ℝ) / 8) ^ 2 * ((s - 1 / 2) ^ 2 + (t - 1 / 2) ^ 2) by positivity]) (fun y => ?_) (fun A h => n A (hp A h)) c0 ?_ fun i _ => let ⟨a, b, _, _, c⟩ := V _ i.1.2 _ i.2.2; ⟨a, b, c⟩
  --> y : Space
  --> ⊢ ∑ i, ![1 - s, s] i.1 * ![1 - t, t] i.2 * ‖y - pv (cv c ↑i.1 ↑i.2)‖ ^ 2 = ‖y - pt X Z‖ ^ 2 + (↑(hl (cl c)) / 8) ^ 2 * (s * (1 - s) + t * (1 - t))
  · simp only [nsq, pv, pt0, pt1, pt2, px, pz, fun i j : Fin 2 => (V _ i.2 _ j.2).2.2.1, fun i j : Fin 2 => (V _ i.2 _ j.2).2.2.2.1]
    --> ⊢ ∑ x, ![1 - s, s] x.1 * ![1 - t, t] x.2 * ((y.ofLp 0 - ↑(cx c + ↑x.1 * hl (cl c)) / 8) ^ 2 + (y.ofLp 1 - 0) ^ 2 + (y.ofLp 2 - (↑(cz c + ↑x.2 * hl (cl c)) / 8 - 16)) ^ 2) = (y.ofLp 0 - X) ^ 2 + (y.ofLp 1 - 0) ^ 2 + (y.ofLp 2 - Z) ^ 2 + …
    rw [show X = (cx c + s * hl (cl c)) / 8 by linarith, show Z = (cz c + t * hl (cl c)) / 8 - 16 by linarith]; simp [Fintype.sum_prod_type]; ring
  --> ⊢ cl c < 3
  · obtain ⟨a, b, -⟩ := V 0 two_pos 0 two_pos; /-> a1 : ↑a✝ ≤ 8 * X;  a2 : 8 * X < ↑a✝ + 1;  b1 : ↑b✝ ≤ 8 * (Z + 16);  b2 : 8 * (Z + 16) < ↑b✝ + 1;  k1 : cx c ≤ a✝;  k2 : a✝ < cx c + hl (cl c);  k3 : cz c ≤ b✝;  k4 : b✝ < cz c + hl (cl c);  a : cv c 0 0 < nv;  b : rl (vr (cv c 0 0)) = cl c -/ exact b ▸ (F29 _ a).1
end
end Numerics
namespace Numerics
open MeasureTheory Finset Real
noncomputable section
open Function
def Lim (F : ℝ → Cf → ℝ) (a : ℝ) : Prop := ∃ g : ℝ → ℝ, Continuous g ∧ g 0 = a ∧ ∀ e, HI (F e) (g e)
lemma Lim.add {F G a b} : Lim F a → Lim G b → Lim (fun e x => F e x + G e x) (a + b) := fun ⟨_, c, z, h⟩ ⟨_, d, y, k⟩ => ⟨_, c.add d, by simp [z, y], fun e => (h e).add (k e)⟩
lemma Lim.mul {F a} (h : Lim F a) (m : ℝ → ℝ) (d : Continuous m := by fun_prop) : Lim (fun e x => m e * F e x) (m 0 * a) := let ⟨_, c, z, h⟩ := h; ⟨_, d.mul c, by simp [z], fun e => (h e).mul _⟩
lemma Lim.sum {ι : Type} [Fintype ι] {F : ι → ℝ → Cf → ℝ} {a : ι → ℝ} (h : ∀ i, Lim (F i) (a i)) : Lim (fun e x => ∑ i, F i e x) (∑ i, a i) := by
  choose g c z h using h; /-> g : ι → ℝ → ℝ;  c : ∀ (i : ι), Continuous (g i);  z : ∀ (i : ι), g i 0 = a i;  h : ∀ (i : ι) (e : ℝ), HI (F i e) (g i e) -/ exact ⟨fun e => ∑ i, g i e, by fun_prop, by simp [z], fun e => .sum _ fun i _ => h i e⟩
lemma Lim.cg {F G a b} (h : Lim F a) (e : ∀ e x, F e x = G e x) (k : a = b) : Lim G b := by rwa [← funext₂ e, ← k]
lemma Lim.of {c d F : Cf → ℝ} {a} (h : HI F a) (k : Continuous c) (l : Continuous d) (s : HasCompactSupport c) : Lim (fun e x => c (e • x) * d (e • x) * F x) (c 0 * d 0 * a) := by
  obtain ⟨C, b⟩ := (k.mul l).bounded_above_of_compact_support s.mul_right
  --> C : ℝ;  b : ∀ (x : Cf), ‖(c * d) x‖ ≤ C
  have I (e : ℝ) : Integrable fun x => c (e • x) * d (e • x) * F x := Bd.int ⟨Continuous.measurable (by fun_prop), C, fun _ => b _⟩ h.1
  exact ⟨_, continuous_of_dominated (fun e => (I e).1) (fun e => .of_forall fun x => by rw [norm_mul]; exact mul_le_mul_of_nonneg_right (b _) (norm_nonneg _)) (h.1.norm.const_mul C) (.of_forall fun _ => by fun_prop), (h.mul _).eq (by simp), fun e => .of (I e)⟩
def pdn (F : Cf → ℝ) (i : Fin 12) (k : Fin 3) (x : Cf) : ℝ := fderiv ℝ F x (Pi.single i (EuclideanSpace.single k 1))
lemma cutoff {F w : Cf → ℝ} {n m K E : ℝ} {t : Fin 12 → Fin 3 → ℝ} (sm : ContDiff ℝ (⊤ : ℕ∞) F) (pa : Pauli 6 F) (hn : HI (fun x => F x * F x) n) (n0 : 0 < n)
    (ht : ∀ i k, HI (fun x => pdn F i k x * pdn F i k x) (t i k)) (hx : ∀ i k, Integrable fun x => pdn F i k x * F x) (hw : HI (fun x => w x * (F x * F x)) m) (l : K / 2 * ∑ i, ∑ k, t i k + m < E * n) : ∃ u : St, K * ∑ i, u.T i + u.ev w < E := by
  obtain ⟨c, cs, cc, c0, cp⟩ : ∃ c : Cf → ℝ, ContDiff ℝ (⊤ : ℕ∞) c ∧ HasCompactSupport c ∧ c 0 = 1 ∧ ∀ (s : Equiv.Perm (Fin 12)) x, c (x ∘ s) = c x := by
    let b : ContDiffBump (0 : Space) := default
    exact ⟨fun x => ∏ i, b (x i), contDiff_prod fun i _ => b.contDiff.comp (contDiff_apply ℝ _ i), .intro (isCompact_univ_pi fun _ => b.hasCompactSupport) fun x h => by
      --> x : Cf;  h : x ∉ Set.univ.pi fun x => tsupport ↑b  ⊢ ∏ i, ↑b (x i) = 0
      obtain ⟨i, h⟩ := not_forall.1 (mt Set.mem_univ_pi.2 h); /-> i : Fin 12;  h : x i ∉ tsupport ↑b -/ exact prod_eq_zero (mem_univ i) (image_eq_zero_of_notMem_tsupport h),
      prod_eq_one fun _ _ => b.one_of_mem_closedBall (Metric.mem_closedBall_self b.rIn_pos.le), fun s x => s.prod_comp _ (fun i => b (x i)) (by simp)⟩
  have k := cs.continuous
  --> k : Continuous c
  have k' (i l) : Continuous (pdn c i l) := by have := cs.continuous_fderiv (by simp); unfold pdn; /-> this : Continuous (fderiv ℝ c)  ⊢ Continuous fun x => (fderiv ℝ c x) (Pi.single i (EuclideanSpace.single l 1)) -/ fun_prop
  obtain ⟨T, Tc, T0, Th⟩ : Lim (fun e x => ∑ i, ∑ l, (c (e • x) * pdn F i l x + e * pdn c i l (e • x) * F x) ^ 2) (∑ i, ∑ k, t i k) := .sum fun i => .sum fun l =>
    (((Lim.of (ht i l) k k cc).add ((Lim.of (.of (hx i l)) k (k' i l) cc).mul fun e => 2 * e)).add ((Lim.of hn (k' i l) (k' i l) (cc.fderiv_apply ℝ _)).mul fun e => e ^ 2)).cg (fun _ _ => by ring) (by simp [c0])
  obtain ⟨N, Nc, N0, Nh⟩ := Lim.of hn k k cc; obtain ⟨M, Mc, M0, Mh⟩ := Lim.of hw k k cc; simp only [c0, one_mul] at N0 M0
  --> N : ℝ → ℝ;  Nc : Continuous N
  --> Nh : ∀ (e : ℝ), HI ((fun e x => c (e • x) * c (e • x) * (F x * F x)) e) (N e);  M : ℝ → ℝ
  --> Mc : Continuous M
  --> Mh : ∀ (e : ℝ), HI ((fun e x => c (e • x) * c (e • x) * (w x * (F x * F x))) e) (M e);  N0 : N 0 = n
  --> M0 : M 0 = m
  obtain ⟨e, ⟨p : 0 < N e, q : K / 2 * T e + M e < E * N e⟩, e0⟩ := (dense_compl_singleton (0 : ℝ)).inter_open_nonempty _ ((isOpen_lt (continuous_const (y := 0)) Nc).inter (isOpen_lt (f := fun e => K / 2 * T e + M e) (g := fun e => E * N e) (by fun_prop) (by fun_prop))) ⟨0, by simpa [N0, M0, T0] using ⟨n0, l⟩⟩
  --> e : ℝ;  e0 : e ∈ {0}ᶜ;  p : 0 < N e;  q : K / 2 * T e + M e < E * N e
  obtain ⟨a, ha⟩ : ∃ a : ℝ, a ^ 2 = (N e)⁻¹ := ⟨_, sq_sqrt (by positivity)⟩
  let u : St := ⟨fun x => a * (c (e • x) * F x), by fun_prop, (cc.comp_smul (c := e) e0).mul_right.mul_left, fun i j n h x => by
    --> hn : HI (fun x => F x * F x) n✝;  n0 : 0 < n✝;  l : K / 2 * ∑ i, ∑ k, t i k + m < E * n✝
    --> N0 : N 0 = n✝;  i j : Fin 12;  n : i ≠ j;  h : ↑i < 6 ↔ ↑j < 6;  x : Fin 12 → Space
    --> ⊢ (fun x => a * (c (e • x) * F x)) (x ∘ ⇑(Equiv.swap i j)) = -(fun x => a * (c (e • x) * F x)) x
    simp only [pa i j n h, show c (e • x ∘ Equiv.swap i j) = c (e • x) from cp _ (e • x)]; ring, (((Nh e).mul (a ^ 2)).eq fun _ => by ring).trans (by rw [ha]; /-> ⊢ (N e)⁻¹ * N e = 1 -/ field_simp)⟩
  have d (i l x) : pdn u.v i l x = a * (c (e • x) * pdn F i l x + e * pdn c i l (e • x) * F x) := by
    have : HasFDerivAt u.v _ x := (((cs.differentiable (by simp) _).hasFDerivAt.comp x ((hasFDerivAt_id x).const_smul e)).mul (sm.differentiable (by simp) x).hasFDerivAt).const_mul a
    --> this : HasFDerivAt u.v (a • ((c ∘ (e • id)) x • fderiv ℝ F x + F x • fderiv ℝ c ((e • id) x) ∘SL (e • ContinuousLinearMap.id ℝ Cf))) x
    simp [pdn, this.fderiv]; /-> ⊢ a * (c (e • x) * (fderiv ℝ F x) (Pi.single i (EuclideanSpace.single l 1))) + a * (F x * (e * (fderiv ℝ c (e • x)) (Pi.single i (EuclideanSpace.single l 1)))) = a * (c (e • x) * (fderiv ℝ F x) (Pi.single i (EuclideanSpace.single l 1)) + e * (fderiv ℝ c (e • x)) (Pi.single i (EuclideanSpace.single l 1)) * F x) -/ ring
  refine ⟨u, ?_⟩
  --> ⊢ K * ∑ i, u.T i + u.ev w < E
  rw [show u.ev w = a ^ 2 * M e from ((Mh e).mul _).eq fun _ => by simp only [u]; ring, ← (HI.sum univ fun i _ => u.T_hi i).2, ((Th e).mul (a ^ 2 / 2)).eq fun x => by
    --> x : Cf
    --> ⊢ a ^ 2 / 2 * (fun e x => ∑ i, ∑ l, (c (e • x) * pdn F i l x + e * pdn c i l (e • x) * F x) ^ 2) e x = ∑ i, kd u.v i x
    simp only [kd, ← pdn.eq_1, d, mul_pow, ← mul_sum, ← sum_div]; ring, ha]
  --> ⊢ K * ((N e)⁻¹ / 2 * T e) + (N e)⁻¹ * M e < E
  linarith [(inv_mul_lt_iff₀' p).2 q]
lemma HI.pi {f : Fin 12 → Space → ℝ} {a : Fin 12 → ℝ} (h : ∀ l, HI (f l) (a l)) : HI (fun x : Cf => ∏ l, f l (x l)) (∏ l, a l) :=
  ⟨.fintype_prod fun l => (h l).1, (integral_fintype_prod_volume_eq_prod f).trans (prod_congr rfl fun l _ => (h l).2)⟩
lemma HI.pi2 {f : Fin 12 → Space → ℝ} {a : Fin 12 → ℝ} (h : ∀ l, HI (f l) (a l)) {g : Space → ℝ} {b} (k : HI g b) (s : Finset (Fin 12)) : HI (fun x : Cf => (∏ l ∈ s, g (x l)) * ∏ l ∈ sᶜ, f l (x l)) (b ^ s.card * ∏ l ∈ sᶜ, a l) := by
  have e (p q : Fin 12 → ℝ) : ∏ l, (if l ∈ s then p l else q l) = (∏ l ∈ s, p l) * ∏ l ∈ sᶜ, q l := by rw [prod_ite]; /-> ⊢ (∏ x with x ∈ s, p x) * ∏ x with x ∉ s, q x = (∏ l ∈ s, p l) * ∏ l ∈ sᶜ, q l -/ congr 2 <;> ext <;> simp
  exact (HI.pi (f := fun l z => if l ∈ s then g z else f l z) (a := fun l => if l ∈ s then b else a l) fun l => by split_ifs; exacts [k, h l]).cg (fun _ => e ..) (by rw [e, prod_const])
abbrev Pm := Equiv.Perm (Fin 12)
lemma PG_ex : ∃ G : Finset Pm, ∀ s, s ∈ G ↔ ∀ i, (s i).1 < 6 ↔ i.1 < 6 := (Set.toFinite {s : Pm | ∀ i, (s i).1 < 6 ↔ i.1 < 6}).exists_finset
def PG : Finset Pm := PG_ex.choose
lemma mPG (s) : s ∈ PG ↔ ∀ i, (s i).1 < 6 ↔ i.1 < 6 := PG_ex.choose_spec s
def sgn (s : Pm) : ℝ := (Equiv.Perm.sign s : ℤ)
lemma sgn2 (s) : sgn s * sgn s = 1 := by rw [sgn, ← Int.cast_mul, Int.units_coe_mul_self]; simp
lemma sgn_sw {i j} (n : i ≠ j) (s) : sgn (s * Equiv.swap i j) = -sgn s := by simp [sgn, n]
lemma PG_sw {s i j} (h : s ∈ PG) : s * Equiv.swap i j ∈ PG ↔ (i.1 < 6 ↔ j.1 < 6) := by
  rw [mPG] at *; simp only [Equiv.Perm.mul_apply, h]; /-> h : ∀ (i : Fin 12), ↑(s i) < 6 ↔ ↑i < 6  ⊢ (∀ (i_1 : Fin 12), ↑((Equiv.swap i j) i_1) < 6 ↔ ↑i_1 < 6) ↔ (↑i < 6 ↔ ↑j < 6) -/ exact ⟨fun k => by simpa using k j, fun k l => by rw [Equiv.swap_apply_def]; clear h; /-> k : ↑i < 6 ↔ ↑j < 6;  l : Fin 12  ⊢ ↑(if l = i then j else if l = j then i else l) < 6 ↔ ↑l < 6 -/ grind⟩
lemma agree {s t : Pm} {i j} (h : ∀ l, l ≠ i → l ≠ j → s l = t l) : t = s ∨ t = s * Equiv.swap i j := …  -- left out, as it's proved elsewhere
def orb (k : ℕ) : S := lc nU (uo k) fun a => b0 (ui a)
def Det (x : Cf) : ℝ := ∑ s ∈ PG, sgn s * ∏ l, orb (s l) (x l)
def Dt (i : Fin 12) (g : ℕ → S) (x : Cf) : ℝ := ∑ s ∈ PG, sgn s * (g (s i) (x i) * ∏ l ∈ {i}ᶜ, orb (s l) (x l))
lemma Det_eq (i x) : Det x = Dt i orb x := sum_congr rfl fun _ _ => by rw [Fintype.prod_eq_mul_prod_compl i]
lemma Det_sm : ContDiff ℝ (⊤ : ℕ∞) Det := .sum fun _ _ => contDiff_const.mul (contDiff_prod fun i _ => (orb _).sm.out.1.comp (contDiff_apply ℝ _ i))
lemma Det_d (i k x) : pdn Det i k x = Dt i (fun m => D k (orb m)) x := by
  have e (g : ℕ → S) (z) : Dt i g (update x i z) = (∑ s ∈ PG, (sgn s * ∏ l ∈ {i}ᶜ, orb (s l) (x l)) • g (s i) : S) z := by
    rw [S.sum_v]; refine sum_congr rfl fun s _ => ?_; rw [prod_congr rfl fun l h => by rw [update_of_ne (by simpa using h)]]; simp; /-> s : Pm;  x✝ : s ∈ PG  ⊢ sgn s * (↑(g ↑(s i)) z * ∏ l ∈ {i}ᶜ, ↑(orb ↑(s l)) (x l)) = … * ↑(g ↑(s i)) z -/ ring
  have a := pd_up (Det_sm.differentiable (by simp)) x i k (x i); have b := e (fun m => D k (orb m)) (x i)
  --> a : pd k (fun z => Det (update x i z)) (x i) = (fderiv ℝ Det (update x i (x i))) (Pi.single i (EuclideanSpace.single k 1))
  --> b : Dt i (fun m => (D k) (orb m)) (update x i (x i)) = ↑(∑ s ∈ PG, (sgn s * ∏ l ∈ {i}ᶜ, ↑(orb ↑(s l)) (x l)) • (D k) (orb ↑(s i))) (x i)
  simp only [Det_eq i, e, ← D_v] at a; rw [update_eq_self] at a b; rw [pdn, ← a, b]; /-> b : Dt i (fun m => (D k) (orb m)) x = …;  a : ↑((D k) (∑ s ∈ PG, (sgn s * ∏ l ∈ {i}ᶜ, ↑(orb ↑(s l)) (x l)) • orb ↑(s i))) (x i) = (fderiv ℝ Det x) …  ⊢ ↑((D k) (∑ s ∈ PG, (sgn s * ∏ l ∈ {i}ᶜ, ↑(orb ↑(s l)) (x l)) • orb ↑(s i))) (x i) = ↑(∑ s ∈ PG, (sgn s * ∏ l ∈ {i}ᶜ, ↑(orb ↑(s l)) (x l)) • (D k) (orb ↑(s i))) (x i) -/ simp only [map_sum, map_smul]
lemma Det_pa : Pauli 6 Det := fun i j n h x => by
  --> ⊢ Det (x ∘ ⇑(Equiv.swap i j)) = -Det x
  unfold Det; rw [← sum_neg_distrib]; refine sum_nbij' (· * Equiv.swap i j) (· * Equiv.swap i j) (fun _ k => (PG_sw k).2 h) (fun _ k => (PG_sw k).2 h) (by simp) (by simp) fun s _ => ?_
  --> s : Pm;  x✝ : s ∈ PG
  --> ⊢ sgn s * ∏ l, ↑(orb ↑(s l)) ((x ∘ ⇑(Equiv.swap i j)) l) = -(sgn (s * Equiv.swap i j) * ∏ l, ↑(orb ↑((s * Equiv.swap i j) l)) (x l))
  rw [sgn_sw n, ← Equiv.prod_comp (Equiv.swap i j)]; /-> ⊢ sgn s * ∏ i_1, ↑(orb ↑(s ((Equiv.swap i j) i_1))) ((x ∘ ⇑(Equiv.swap i j)) ((Equiv.swap i j) i_1)) = -(-sgn s * …) -/ simp
lemma PG_sum (m : ℕ → ℝ) : ∑ i, ∑ s ∈ PG, m (s i) = PG.card * ∑ k ∈ range 12, m k := by
  rw [sum_comm, sum_congr rfl fun s _ => Equiv.sum_comp s fun k : Fin 12 => m k, sum_const, sum_range, nsmul_eq_mul]
def JI (k l m n : ℕ) : ℝ := ∫ y, ∫ z, ru 36 z y * (orb k y * orb l y * (orb m z * orb n z))
def JK (k l : ℕ) : ℝ := JI k k l l - dl (k / 6) (l / 6) * JI k l l k
variable [Fact Facts]
lemma uiE {a} (h : a < nU) : ui a < nE := XE (BX (F12.1 a h))
lemma orb_on (k l : Fin 12) (sp : k.1 < 6 ↔ l.1 < 6) : Sx (orb k) (orb l) = if k = l then 1 else 0 := by
  let v t k := lc nU (gsm t k) fun a => b0 (ui a)
  have q (t k s l) : Sx (v t k) (v s l) = qf nU (fun a b => S0 (ui a) (ui b)) (gsm t k) (gsm s l) := lc_qf _ (fun a h b k => Sx_bf (uiE h) (uiE k) 0 0) ..
  have n (k) : Sx (v k k) (v k k) = un k := q ..
  have o (k) : orb k = (√(un k))⁻¹ • v k k := by simp only [orb, v, lc, uo, smul_sum, smul_smul, div_eq_inv_mul]
  have z (t j k : ℕ) (h : j < t ∧ t ≤ k ∧ k < 12 ∧ j / 6 = k / 6) : Sx (v j j) (v t k) = 0 := by
    induction t generalizing k with | zero => omega | succ t ih => ?_
    --> ih : ∀ (k : ℕ), j < t ∧ t ≤ k ∧ k < 12 ∧ j / 6 = k / 6 → (Sx (v j j)) (v t k) = 0
    --> h : j < t + 1 ∧ t + 1 ≤ k ∧ k < 12 ∧ j / 6 = k / 6  ⊢ (Sx (v j j)) (v (t + 1) k) = 0
    have : v (t + 1) k = v t k - (Sx (v t t) (v t k) / un t) • v t t := by
      rw [q]; simp only [v, lc, smul_sum, smul_smul, ← sum_sub_distrib, ← sub_smul]; refine sumc fun a _ => ?_
      --> a : ℕ;  x✝ : a < nU
      --> ⊢ gsm (t + 1) k a • b0 (ui a) = (gsm t k a - qf nU (fun a b => S0 (ui a) (ui b)) (gsm t t) (gsm t k) / un t * gsm t t a) • b0 (ui a)
      rw [gsm]; /-> ⊢ (if t + 1 = 0 then uc k a else gsm (t + 1 - 1) k a - (if t + 1 ≤ k ∧ (t + 1 - 1) / 6 = k / 6 then (∑ b ∈ range nU, ∑ c ∈ range nU, gsm (t + 1 - 1) (t + 1 - 1) b * S0 (ui b) (ui c) * gsm (t + 1 - 1) k c) / ∑ b ∈ range nU, ∑ c ∈ range nU, gsm (t + 1 - 1) (t + 1 - 1) b * S0 (ui b) (ui c) * gsm (t + 1 - 1) (t + 1 - 1) c else 0) * gsm (t + 1 - 1) (t + 1 - 1) a) • b0 (ui a) = … -/ simp [show t < k by omega, show t / 6 = k / 6 by omega, un, qf]
    rw [this, map_sub, map_smul]; by_cases e : j = t
    --> e : j = t  ⊢ (Sx (v j j)) (v t k) - ((Sx (v t t)) (v t k) / un t) • (Sx (v j j)) (v t t) = 0
    · simp [e, n, (F12.2.1 t (by omega)).ne']
    --> e : ¬j = t  ⊢ (Sx (v j j)) (v t k) - ((Sx (v t t)) (v t k) / un t) • (Sx (v j j)) (v t t) = 0
    · simp [ih k (by omega), ih t (by omega)]
  have y {k l : Fin 12} (h : k < l) (e : k.1 < 6 ↔ l.1 < 6) : Sx (orb k) (orb l) = 0 := by simp [o, z l k l (by omega)]
  rcases lt_trichotomy k l with h | rfl | h
  --> h : k < l
  · rw [y h sp, if_neg h.ne]
  --> sp : ↑k < 6 ↔ ↑k < 6  ⊢ (Sx (orb ↑k)) (orb ↑k) = if k = k then 1 else 0
  · have := F12.2.1 k k.2; simp only [o, map_smul, LinearMap.smul_apply, n, smul_eq_mul, if_true]; field_simp; /-> this : 0 < un ↑k  ⊢ un ↑k = √(un ↑k) ^ 2 -/ rw [sq_sqrt this.le]
  --> h : l < k
  · rw [Sx_symm, y h sp.symm, if_neg h.ne']
lemma orb_hi {s t} (hs : s ∈ PG) (ht : t ∈ PG) (l) : HI (fun z => orb (s l) z * orb (t l) z) (if s l = t l then 1 else 0) :=
  orb_on _ _ (((mPG s).1 hs l).trans ((mPG t).1 ht l).symm) ▸ Sx_hi _ _
lemma det1 {w} (b : Bd w) (i) (g h : ℕ → S) : HI (fun x => w (x i) * (Dt i g x * Dt i h x)) (∑ s ∈ PG, W w (g (s i)) (h (s i))) := by
  refine (HI.sum PG fun s hs => .sum PG fun t ht => (HI.pi (f := fun l z => if l = i then w z * (g (s i) z * h (t i) z) else orb (s l) z * orb (t l) z)
    (a := fun l => if l = i then W w (g (s i)) (h (t i)) else if s l = t l then 1 else 0) fun l => by
      --> s : Pm;  hs : s ∈ PG;  t : Pm;  ht : t ∈ PG;  l : Fin 12
      --> ⊢ HI (fun z => if l = i then w z * (↑(g ↑(s i)) z * ↑(h ↑(t i)) z) else ↑(orb ↑(s l)) z * ↑(orb ↑(t l)) z) (if l = i then ((W w) (g ↑(s i))) (h ↑(t i)) else if s l = t l then 1 else 0)
      by_cases e : l = i
      --> e : l = i
      · simp only [if_pos e]; /-> ⊢ HI (fun z => w z * (↑(g ↑(s i)) z * ↑(h ↑(t i)) z)) (((W w) (g ↑(s i))) (h ↑(t i))) -/ exact b.W _ _
      --> e : ¬l = i
      · simp only [if_neg e]; exact orb_hi hs ht l).mul (sgn s * sgn t)).cg (fun x => ?_) (sum_congr rfl fun s hs => ?_)
  --> x : Cf
  --> ⊢ (∑ i_1 ∈ PG, ∑ i_2 ∈ PG, sgn i_1 * sgn i_2 * ∏ l, if l = i then w (x l) * (↑(g ↑(i_1 i)) (x l) * ↑(h ↑(i_2 i)) (x l)) else ↑(orb ↑(i_1 l)) (x l) * ↑(orb ↑(i_2 l)) (x l)) = w (x i) * (Dt i g x * Dt i h x)
  · rw [Dt, Dt, sum_mul_sum]; simp only [mul_sum]; refine sum_congr rfl fun s _ => sum_congr rfl fun t _ => ?_
    --> s : Pm;  x✝¹ : s ∈ PG;  t : Pm;  x✝ : t ∈ PG
    --> ⊢ (sgn s * sgn t * ∏ l, if l = i then w (x l) * (↑(g ↑(s i)) (x l) * ↑(h ↑(t i)) (x l)) else ↑(orb ↑(s l)) (x l) * ↑(orb ↑(t l)) (x l)) = w (x i) * (sgn s * (↑(g ↑(s i)) (x i) * ∏ l ∈ {i}ᶜ, ↑(orb ↑(s l)) (x l)) * (sgn t * (↑(h ↑(t i)) (x i) * ∏ l ∈ {i}ᶜ, ↑(orb ↑(t l)) (x l))))
    rw [Fintype.prod_eq_mul_prod_compl i, if_pos rfl, prod_congr rfl fun l (h : l ∈ ({i}ᶜ : Finset _)) => if_neg (by simpa using h), prod_mul_distrib]; /-> ⊢ sgn s * sgn t * (w (x i) * (↑(g ↑(s i)) (x i) * ↑(h ↑(t i)) (x i)) * ((∏ x_1 ∈ {i}ᶜ, ↑(orb ↑(s x_1)) (x x_1)) * ∏ x_1 ∈ {i}ᶜ, ↑(orb ↑(t x_1)) (x x_1))) = … -/ ring
  --> s : Pm;  hs : s ∈ PG
  --> ⊢ (∑ i_1 ∈ PG, sgn s * sgn i_1 * ∏ l, if l = i then ((W w) (g ↑(s i))) (h ↑(i_1 i)) else if s l = i_1 l then 1 else 0) = ((W w) (g ↑(s i))) (h ↑(s i))
  rw [sum_eq_single_of_mem s hs fun t _ n => ?_]
  --> ⊢ (sgn s * sgn s * ∏ l, if l = i then ((W w) (g ↑(s i))) (h ↑(s i)) else if s l = s l then 1 else 0) = ((W w) (g ↑(s i))) (h ↑(s i))
  · simp [sgn2]
  --> t : Pm;  x✝ : t ∈ PG;  n : t ≠ s
  --> ⊢ (sgn s * sgn t * ∏ l, if l = i then ((W w) (g ↑(s i))) (h ↑(t i)) else if s l = t l then 1 else 0) = 0
  obtain ⟨l, a, c⟩ : ∃ l, l ≠ i ∧ s l ≠ t l := by
    by_contra! k; have := agree (i := i) (j := i) fun l a _ => k l a; /-> k : ∀ (l : Fin 12), l ≠ i → s l = t l;  this : t = s ∨ t = s * Equiv.swap i i  ⊢ False -/ simp [n, ← Equiv.Perm.one_def] at this
  rw [prod_eq_zero (mem_univ l) (by simp [a, c]), mul_zero]
lemma det2 {i j} (n : i ≠ j) : HI (fun x => ru 36 (x j) (x i) * (Det x * Det x)) (∑ s ∈ PG, JK (s i) (s j)) := by
  have a {s t} (hs : s ∈ PG) (ht : t ∈ PG) : HI (fun x : Cf => ru 36 (x j) (x i) * ∏ l, orb (s l) (x l) * orb (t l) (x l)) (JI (s i) (t i) (s j) (t j) * ∏ l ∈ {i, j}ᶜ, if s l = t l then 1 else 0) := by
    have I := HI.of ((ru_at (f := 36) (by simp) i (measurable_pi_apply j)).int (HI.pi (orb_hi hs ht)).1)
    --> I : HI (fun x => ru 36 (x j) (x i) * ∏ l, ↑(orb ↑(s l)) (x l) * ↑(orb ↑(t l)) (x l)) (∫ (x : Cf), ru 36 (x j) (x i) * ∏ l, ↑(orb ↑(s l)) (x l) * ↑(orb ↑(t l)) (x l))
    refine I.cg (fun _ => rfl) ((I.sl2 n).2.symm.trans ((((HI.pi2 (orb_hi hs ht) rho_hi {i, j}).mul (JI (s i) (t i) (s j) (t j))).eq fun x => ?_).trans (by rw [one_pow, one_mul])))
    --> x : Cf
    --> ⊢ JI ↑(s i) ↑(t i) ↑(s j) ↑(t j) * ((∏ l ∈ {i, j}, rho (x l)) * ∏ l ∈ {i, j}ᶜ, …) = rho (x i) * (rho (x j) * ∫ (y : Space) (z : Space), ru 36 (update (update x i y) j z j) (update (update x i y) j z i) * ∏ l, ↑(orb ↑(s l)) (update (update x i y) j z l) * ↑(orb ↑(t l)) (update (update x i y) j z l))
    have e (f : Fin 12 → Space → ℝ) (y z) : ∏ l, f l (update (update x i y) j z l) = f i y * f j z * ∏ l ∈ {i, j}ᶜ, f l (x l) := by
      rw [← prod_mul_prod_compl {i, j}, prod_pair n]; congr 1
      --> ⊢ f i (update (update x i y) j z i) * f j (update (update x i y) j z j) = f i y * f j z
      · simp [n]
      --> ⊢ ∏ i_1 ∈ {i, j}ᶜ, f i_1 (update (update x i y) j z i_1) = ∏ l ∈ {i, j}ᶜ, f l (x l)
      · exact prod_congr rfl fun l h => by simp at h; /-> l : Fin 12;  h : ¬l = i ∧ ¬l = j  ⊢ f l (update (update x i y) j z l) = f l (x l) -/ simp [h]
    simp only [e fun l z => orb (s l) z * orb (t l) z]
    --> ⊢ … = rho (x i) * (rho (x j) * ∫ (y : Space) (z : Space), … * (↑(orb ↑(s i)) y * ↑(orb ↑(t i)) y * (↑(orb ↑(s j)) z * ↑(orb ↑(t j)) z) * ∏ l ∈ {i, j}ᶜ, ↑(orb ↑(s l)) (x l) * ↑(orb ↑(t l)) (x l)))
    simp only [update_self, update_of_ne n, ← mul_assoc (ru ..) _ (∏ _ ∈ _, _), integral_mul_const, prod_pair n, JI]; /-> ⊢ (∫ (y : Space) (z : Space), ru 36 z y * (↑(orb ↑(s i)) y * ↑(orb ↑(t i)) y * (↑(orb ↑(s j)) z * ↑(orb ↑(t j)) z))) * (rho (x i) * rho (x j) * …) = rho (x i) * (rho (x j) * ((∫ (a : Space) (a_1 : Space), ru 36 a_1 a * (↑(orb ↑(s i)) a * ↑(orb ↑(t i)) a * (↑(orb ↑(s j)) a_1 * ↑(orb ↑(t j)) a_1))) * …)) -/ ring
  refine (HI.sum PG fun s hs => .sum PG fun t ht => (a hs ht).mul (sgn s * sgn t)).cg (fun x => ?_) (sum_congr rfl fun s hs => ?_)
  --> x : Cf
  --> ⊢ ∑ i_1 ∈ PG, ∑ i_2 ∈ PG, sgn i_1 * sgn i_2 * (ru 36 (x j) (x i) * ∏ l, ↑(orb ↑(i_1 l)) (x l) * ↑(orb ↑(i_2 l)) (x l)) = ru 36 (x j) (x i) * (Det x * Det x)
  · rw [Det, sum_mul_sum]; simp only [mul_sum]; refine sum_congr rfl fun s _ => sum_congr rfl fun t _ => ?_; rw [prod_mul_distrib]; /-> s : Pm;  x✝¹ : s ∈ PG;  t : Pm;  x✝ : t ∈ PG  ⊢ sgn s * sgn t * (ru 36 (x j) (x i) * ((∏ x_1, ↑(orb ↑(s x_1)) (x x_1)) * ∏ x_1, ↑(orb ↑(t x_1)) (x x_1))) = ru 36 (x j) (x i) * ((sgn s * ∏ l, ↑(orb ↑(s l)) (x l)) * (sgn t * ∏ l, ↑(orb ↑(t l)) (x l))) -/ ring
  --> s : Pm;  hs : s ∈ PG
  --> ⊢ ∑ i_1 ∈ PG, sgn s * sgn i_1 * (JI ↑(s i) ↑(i_1 i) ↑(s j) ↑(i_1 j) * ∏ l ∈ {i, j}ᶜ, if s l = i_1 l then 1 else 0) = JK ↑(s i) ↑(s j)
  have m : s * Equiv.swap i j ≠ s := by simp [n]
  rw [sum_congr rfl (g := fun t => (if t = s then JI (s i) (s i) (s j) (s j) else 0) - if t = s * Equiv.swap i j then JI (s i) (s j) (s j) (s i) else 0) fun t _ => ?_]
  --> ⊢ ∑ t ∈ PG, ((if t = s then JI ↑(s i) ↑(s i) ↑(s j) ↑(s j) else 0) - if t = s * Equiv.swap i j then JI ↑(s i) ↑(s j) ↑(s j) ↑(s i) else 0) = JK ↑(s i) ↑(s j)
  · have : (s i).1 / 6 = (s j).1 / 6 ↔ (i.1 < 6 ↔ j.1 < 6) := by have := (mPG s).1 hs i; have := (mPG s).1 hs j; /-> this✝ : ↑(s i) < 6 ↔ ↑i < 6;  this : ↑(s j) < 6 ↔ ↑j < 6 -/ omega
    simp only [sum_sub_distrib, sum_ite_eq', hs, PG_sw hs, JK, dl_eq, this]; /-> ⊢ ((if True then JI ↑(s i) ↑(s i) ↑(s j) ↑(s j) else 0) - if ↑i < 6 ↔ ↑j < 6 then JI ↑(s i) ↑(s j) ↑(s j) ↑(s i) else 0) = JI ↑(s i) ↑(s i) ↑(s j) ↑(s j) - (if ↑i < 6 ↔ ↑j < 6 then 1 else 0) * JI ↑(s i) ↑(s j) ↑(s j) ↑(s i) -/ simp
  --> t : Pm;  x✝ : t ∈ PG
  --> ⊢ sgn s * sgn t * (JI ↑(s i) ↑(t i) ↑(s j) ↑(t j) * ∏ l ∈ {i, j}ᶜ, if s l = t l then 1 else 0) = (if t = s then JI ↑(s i) ↑(s i) ↑(s j) ↑(s j) else 0) - if t = s * Equiv.swap i j then JI ↑(s i) ↑(s j) ↑(s j) ↑(s i) else 0
  clear a; by_cases e : t = s
  --> e : t = s
  · simp [e, sgn2, n]
  --> e : ¬t = s
  by_cases f : t = s * Equiv.swap i j
  --> f : t = s * Equiv.swap i j
  · rw [if_neg e, if_pos f, prod_eq_one fun l h => by simp at h; simp [f, Equiv.swap_apply_def, h]]; /-> ⊢ sgn s * sgn t * (JI ↑(s i) ↑(t i) ↑(s j) ↑(t j) * 1) = 0 - JI ↑(s i) ↑(s j) ↑(s j) ↑(s i) -/ simp [f, sgn_sw n, sgn2]
  --> f : ¬t = s * Equiv.swap i j
  obtain ⟨l, a, b, c⟩ : ∃ l, l ≠ i ∧ l ≠ j ∧ s l ≠ t l := by by_contra! k; /-> k : ∀ (l : Fin 12), l ≠ i → l ≠ j → s l = t l  ⊢ False -/ exact (agree k).elim e f
  rw [prod_eq_zero (i := l) (by simp [a, b]) (if_neg c)]; /-> ⊢ sgn s * sgn t * (JI ↑(s i) ↑(t i) ↑(s j) ↑(t j) * 0) = … -/ simp [e, f]
lemma JI_eq (k l m n) : JI k l m n = ∑ p ∈ range nU, ∑ r ∈ range nU, ∑ q ∈ range nU, ∑ s ∈ range nU, uo k p * uo l r * (uo m q * uo n s) * UE p r q s := by
  have b {a} (h : a ∈ range nU) := F12.1 a (mem_range.1 h)
  --> b : ∀ {a : ℕ}, a ∈ range nU → ui a < nB
  refine ((H2.sum _ fun p hp => .sum _ fun r hr => .sum _ fun q hq => .sum _ fun s hs => (ERI_hi (f := 36) (by simp) (b hp) (b hr) (b hq) (b hs)).mul (uo k p * uo l r * (uo m q * uo n s))).eq fun y z => ?_).trans
    (sumc fun p hp => sumc fun r hr => sumc fun q hq => sumc fun s hs => by rw [← ERI_can (f := 36) (by simp) F12.1 hp hr hq hs (T := UT) fun _ _ _ _ => rfl, UE])
  --> y z : Space
  --> ⊢ ∑ i ∈ range nU, ∑ i_1 ∈ range nU, ∑ i_2 ∈ range nU, ∑ i_3 ∈ range nU, uo k i * uo l i_1 * (uo m i_2 * uo n i_3) * (ru 36 z y * (↑(b0 (ui i)) y * ↑(b0 (ui i_1)) y * (↑(b0 (ui i_2)) z * ↑(b0 (ui i_3)) z))) = ru 36 z y * (↑(orb k) y * ↑(orb l) y * (↑(orb m) z * ↑(orb n) z))
  simp only [orb, lc, S.sum_v, S.smul_v]; rw [sum_mul_sum, sum_mul, mul_sum]; refine sumc fun _ _ => ?_; rw [sum_mul, mul_sum]; refine sumc fun _ _ => ?_
  --> x✝² : x✝³ < nU;  x✝ : x✝¹ < nU
  --> ⊢ ∑ i ∈ range nU, ∑ i_1 ∈ range nU, uo k x✝³ * uo l x✝¹ * (uo m i * uo n i_1) * (ru 36 z y * (↑(b0 (ui x✝³)) y * ↑(b0 (ui x✝¹)) y * (↑(b0 (ui i)) z * ↑(b0 (ui i_1)) z))) = ru 36 z y * (uo k x✝³ * ↑(b0 (ui x✝³)) y * (uo l x✝¹ * ↑(b0 (ui x✝¹)) y) * ((∑ i ∈ range nU, uo m i * ↑(b0 (ui i)) z) * ∑ i ∈ range nU, uo n i * ↑(b0 (ui i)) z))
  rw [sum_mul_sum]; simp only [mul_sum]; /-> ⊢ … = ∑ x ∈ range nU, ∑ i ∈ range nU, ru 36 z y * (… * (uo m x * ↑(b0 (ui x)) z * (uo n i * ↑(b0 (ui i)) z))) -/ exact sumc fun _ _ => sumc fun _ _ => by ring
def UW (Z : ℝ) : ℝ := ∑ k ∈ range 12, W (ru 37 (pt 0 Z)) (orb k) (orb k)
lemma EU_eq : EU = (1 + 11 / 2 * xe 19) * ∑ k ∈ range 12, Tx (orb k) (orb k) - ∑ A ∈ range 3, ZN A * UW (zN A) - UW (par 1) + (∑ k ∈ range 12, ∑ l ∈ range 12, JK k l) / 2 + ENN + ∑ A ∈ range 3, ZN A / (par 1 - zN A) := by
  rw [EU]; congr 3
  --> ⊢ ∑ k ∈ range 12, ∑ a ∈ range nU, ∑ b ∈ range nU, uo k a * uh a b * uo k b = …
  · simp only [UW, mul_sum (range 12), sum_comm (s := range 3) (t := range 12), ← sum_sub_distrib]; refine sumc fun k _ => ?_
    --> k : ℕ;  x✝ : k < 12
    --> ⊢ … = (1 + 11 / 2 * xe 19) * (Tx (orb k)) (orb k) - ∑ x ∈ range 3, ZN x * ((W (ru 37 (pt 0 (zN x)))) (orb k)) (orb k) - ((W (ru 37 (pt 0 (par 1)))) (orb k)) (orb k)
    have w (Z) : W (ru 37 (pt 0 Z)) (orb k) (orb k) = _ := lc_qf _ (fun a h b k => Wr_bf (f := 37) (uiE h) (uiE k) (by simp) 0 0 0 Z) _ _
    --> w : ∀ (Z : ℝ), ((W (ru 37 (pt 0 Z))) (orb k)) (orb k) = qf nU (fun a b => ∑ k ∈ range (fn 37), fc 37 k * Sg 0 0 (fe 37 k) 0 Z (ui a) (ui b)) (uo k) (uo k)
    have t : Tx (orb k) (orb k) = _ := lc_qf _ (fun a h b k => Tx_bf (uiE h) (uiE k) 0 0) _ _
    --> t : (Tx (orb k)) (orb k) = qf nU (fun a b => Tg 0 0 0 0 0 (ui a) (ui b)) (uo k) (uo k)
    simp only [w, t, ← qf_mul, ← qf_sum, ← qf_sub]; /-> ⊢ … = qf nU (fun i j => (1 + 11 / 2 * xe 19) * Tg 0 0 0 0 0 (ui i) (ui j) - ∑ k ∈ range 3, ZN k * ∑ k_1 ∈ range (fn 37), fc 37 k_1 * Sg 0 0 (fe 37 k_1) 0 (zN k) (ui i) (ui j) - ∑ k ∈ range (fn 37), fc 37 k * Sg 0 0 (fe 37 k) 0 (par 1) (ui i) (ui j)) (uo k) (uo k) -/ rfl
  --> ⊢ (∑ s ∈ range 2, ∑ t ∈ range 2, ∑ p ∈ range nU, ∑ r ∈ range nU, ∑ q ∈ range nU, ∑ u ∈ range nU, uD s p r * uD t q u * (UE p r q u - dl s t * UE p u q r)) / 2 = …
  congr 1
  --> ⊢ ∑ s ∈ range 2, … = ∑ k ∈ range 12, ∑ l ∈ range 12, JK k l
  have e (k l) : JK k l = ∑ p ∈ range nU, ∑ r ∈ range nU, ∑ q ∈ range nU, ∑ s ∈ range nU, uo k p * uo k r * (uo l q * uo l s) * (UE p r q s - dl (k / 6) (l / 6) * UE p s q r) := by
    simp only [JK, JI_eq, mul_sub, sum_sub_distrib, mul_sum]; congr 1; refine sumc fun p _ => ?_
    --> p : ℕ;  x✝ : p < nU
    --> ⊢ ∑ x ∈ range nU, ∑ x_1 ∈ range nU, ∑ i ∈ range nU, dl (k / 6) (l / 6) * (uo k p * uo l x * (uo l x_1 * uo k i) * UE p x x_1 i) = ∑ x ∈ range nU, ∑ x_1 ∈ range nU, ∑ x_2 ∈ range nU, uo k p * uo k x * (uo l x_1 * uo l x_2) * (dl (k / 6) (l / 6) * UE p x_2 x_1 x)
    rw [sum_comm_cycle]; refine sumc fun _ _ => ?_; rw [sum_comm]; /-> x✝ : x✝¹ < nU  ⊢ ∑ y ∈ range nU, ∑ x ∈ range nU, dl (k / 6) (l / 6) * (uo k p * uo l x * (uo l y * uo k x✝¹) * UE p x y x✝¹) = ∑ x ∈ range nU, ∑ x_1 ∈ range nU, uo k p * uo k x✝¹ * (uo l x * uo l x_1) * (dl (k / 6) (l / 6) * UE p x_1 x x✝¹) -/ exact sumc fun _ _ => sumc fun _ _ => by ring
  have d (f : ℕ → ℝ) : ∑ k ∈ range 12, f k = ∑ s ∈ range 2, ∑ k ∈ range 6, f (6 * s + k) := by rw [← sum_dm]; /-> ⊢ ∑ k ∈ range 12, f k = ∑ a ∈ range (2 * 6), f (6 * (a / 6) + a % 6) -/ simp only [Nat.div_add_mod]
  simp only [d]; refine sumc fun s _ => ?_; rw [sum_comm (s := range 6)]; refine sumc fun t _ => ?_
  --> s : ℕ;  x✝¹ : s < 2;  t : ℕ;  x✝ : t < 2
  --> ⊢ … = ∑ x ∈ range 6, ∑ k ∈ range 6, JK (6 * s + x) (6 * t + k)
  simp only [uD, sum_mul_sum]; simp only [sum_mul, sum_comm (s := range nU) (t := range 6)]; refine sumc fun k _ => sumc fun l _ => ?_
  --> k : ℕ;  x✝¹ : k < 6;  l : ℕ;  x✝ : l < 6
  --> ⊢ ∑ x ∈ range nU, ∑ x_1 ∈ range nU, ∑ x_2 ∈ range nU, ∑ x_3 ∈ range nU, uo (6 * s + k) x * uo (6 * s + k) x_1 * (uo (6 * t + l) x_2 * uo (6 * t + l) x_3) * (UE x x_1 x_2 x_3 - dl s t * UE x x_3 x_2 x_1) = JK (6 * s + k) (6 * t + l)
  rw [e, show (6 * s + k) / 6 = s by omega, show (6 * t + l) / 6 = t by omega]
def Wp (x : Cf) : ℝ := 1 / 2 * ∑ i, ∑ j ∈ Iio i, (ru 36 (x j) (x i) + ru 36 (x i) (x j)) - ∑ A ∈ range 3, ZN A * ∑ i, ru 37 (pt 0 (zN A)) (x i) - ∑ i, ru 37 (pt 0 (par 1)) (x i)
lemma up1 {E} (h : EU < E) : ∃ u : St, (1 + 11 / 2 * xe 19) * ∑ i, u.T i + u.ev Wp < E - ENN - ∑ A ∈ range 3, ZN A / (par 1 - zN A) := by
  have c : (0 : ℝ) < PG.card := Nat.cast_pos.2 (card_pos.2 ⟨1, by simp [mPG]⟩)
  have o (i g h) : HI (fun x => Dt i g x * Dt i h x) (∑ s ∈ PG, Sx (g (s i)) (h (s i))) := (det1 (.const 1) i g h).cg (fun _ => one_mul _) rfl
  have w (Z) : HI (fun x => (∑ i, ru 37 (pt 0 Z) (x i)) * (Det x * Det x)) (PG.card * UW Z) :=
    (HI.sum univ fun i _ => det1 (ru_bd (f := 37) (by simp) (pt 0 Z)) i orb orb).cg (fun _ => by simp only [← Det_eq, sum_mul]) (PG_sum fun k => W _ (orb k) (orb k))
  have v := HI.sum univ fun i _ => .sum (Iio i) fun j h => (det2 (mem_Iio.1 h).ne').add (det2 (mem_Iio.1 h).ne)
  --> v : HI (fun x => ∑ i, ∑ i_1 < i, (ru 36 (x i_1) (x i) * (Det x * Det x) + ru 36 (x i) (x i_1) * (Det x * Det x))) (∑ i, ∑ i_1 < i, (∑ s ∈ PG, JK ↑(s i) ↑(s i_1) + ∑ s ∈ PG, JK ↑(s i_1) ↑(s i)))
  have e : ∑ i, ∑ j, ∑ s ∈ PG, JK (s i) (s j) = PG.card * ∑ k ∈ range 12, ∑ l ∈ range 12, JK k l := by
    rw [← PG_sum]; refine sum_congr rfl fun i _ => ?_; rw [sum_comm]; /-> i : Fin 12;  x✝ : i ∈ univ  ⊢ ∑ y ∈ PG, ∑ x, JK ↑(y i) ↑(y x) = ∑ s ∈ PG, ∑ l ∈ range 12, JK (↑(s i)) l -/ exact sum_congr rfl fun s _ => by rw [sum_range]; /-> s : Pm;  x✝ : s ∈ PG  ⊢ ∑ x, JK ↑(s i) ↑(s x) = ∑ i_1, JK ↑(s i) ↑i_1 -/ exact Equiv.sum_comp s fun l => JK _ l
  have z (k) : JK k k = 0 := by simp [JK, dl_eq]
  rw [sum_Iio2 fun i j => ∑ s ∈ PG, JK (s i) (s j), e] at v; simp only [z, sum_const_zero, sub_zero] at v
  --> v : HI … (↑(#PG) * ∑ k ∈ range 12, ∑ l ∈ range 12, JK k l)
  refine cutoff (n := PG.card) (t := fun i k => ∑ s ∈ PG, Sx (D k (orb (s i))) (D k (orb (s i)))) Det_sm Det_pa ((o 0 orb orb).cg (fun _ => by simp only [← Det_eq]) (by simp [orb_on _ _ .rfl])) c
    (fun i k => by simp only [Det_d]; exact o ..) (fun i k => by simp only [Det_d, Det_eq i]; /-> i : Fin 12;  k : Fin 3  ⊢ Integrable (fun x => Dt i (fun m => (D k) (orb m)) x * Dt i orb x) volume -/ exact (o ..).1)
    ((((v.mul (1 / 2)).sub (.sum (range 3) fun A _ => (w (zN A)).mul (ZN A))).sub (w (par 1))).cg (fun _ => by simp only [Wp, ← add_mul, ← sum_mul, ← mul_assoc (ZN _)]; ring) rfl) ?_
  --> ⊢ (1 + 11 / 2 * xe 19) / 2 * ∑ i, ∑ k, ∑ s ∈ PG, (Sx ((D k) (orb ↑(s i)))) ((D k) (orb ↑(s i))) + (1 / 2 * (↑(#PG) * ∑ k ∈ range 12, ∑ l ∈ range 12, JK k l) - ∑ i ∈ range 3, ZN i * (↑(#PG) * UW (zN i)) - ↑(#PG) * UW (par 1)) < (E - ENN - …) * ↑(#PG)
  have t : ∑ i, ∑ k, ∑ s ∈ PG, Sx (D k (orb (s i))) (D k (orb (s i))) = PG.card * (2 * ∑ k ∈ range 12, Tx (orb k) (orb k)) := by
    rw [mul_sum, ← PG_sum]; refine sum_congr rfl fun i _ => ?_; rw [sum_comm]; /-> i : Fin 12;  x✝ : i ∈ univ  ⊢ ∑ y ∈ PG, ∑ x, (Sx ((D x) (orb ↑(y i)))) ((D x) (orb ↑(y i))) = ∑ s ∈ PG, 2 * (Tx (orb ↑(s i))) (orb ↑(s i)) -/ exact sum_congr rfl fun s _ => by rw [Tx, TW_eq, Sx]; /-> s : Pm;  x✝ : s ∈ PG  ⊢ ∑ x, ((W fun x => 1) ((D x) (orb ↑(s i)))) ((D x) (orb ↑(s i))) = 2 * (1 / 2 * ∑ k, ((W fun x => 1) ((D k) (orb ↑(s i)))) ((D k) (orb ↑(s i)))) -/ ring
  rw [EU_eq] at h; rw [t]; simp only [mul_left_comm (ZN _), ← mul_sum]; /-> h : (1 + 11 / 2 * xe 19) * ∑ k ∈ range 12, (Tx (orb k)) (orb k) - ∑ A ∈ range 3, ZN A * UW (zN A) - UW (par 1) + (∑ k ∈ range 12, ∑ l ∈ range 12, JK k l) / 2 + ENN + ∑ A ∈ range 3, ZN A / (par 1 - zN A) < E  ⊢ (1 + 11 / 2 * xe 19) / 2 * (↑(#PG) * (2 * ∑ k ∈ range 12, (Tx (orb k)) (orb k))) + (… - ↑(#PG) * ∑ i ∈ range 3, ZN i * UW (zN i) - ↑(#PG) * UW (par 1)) < … -/ linarith [mul_lt_mul_of_pos_left h c]
end
end Numerics
namespace Numerics
open MeasureTheory Finset Real
noncomputable section
open Function
lemma ae_np (i : Fin 12) (p : Space) : ∀ᵐ x : Cf, x i ≠ p := Measure.ae_eval_ne (fun _ : Fin 12 => (volume : Measure Space)) i p
lemma St.is (u : St) (p) : (Mol p).IsState u.v := ⟨u.sm, u.cs, u.pa, u.no⟩
lemma nuc_iff (p : Space) : (∀ n ∈ nuclei, p ≠ n.2) ↔ ∀ A < 3, p ≠ RN A := by
  have : nuclei = [(7, RN 0), (4, RN 1), (1, RN 2)] := by simp [nuclei, RN, pt, zN]
  simp [this, Nat.forall_lt_succ_right, and_assoc, -Order.lt_two_iff, -Nat.lt_one_iff, -Order.lt_one_iff]
section
variable [Fact Facts]
lemma up2 {E} (h : EU < E) : ∃ u : St, (Mol (pt 0 (par 1))).energy u.v < E := by
  obtain ⟨u, h⟩ := up1 h; refine ⟨u, ?_⟩
  --> u : St
  --> h : (1 + 11 / 2 * xe 19) * ∑ i, u.T i + u.ev Wp < E - ENN - ∑ A ∈ range 3, ZN A / (par 1 - zN A)
  --> ⊢ (Mol (pt 0 (par 1))).energy u.v < E
  have R (i j) := u.ev_hi (ru_at (f := 36) (by simp) i (measurable_pi_apply j))
  --> R : ∀ (i j : Fin 12), HI (fun x => ru 36 (x j) (x i) * (u.v x * u.v x)) (u.ev fun x => ru 36 (x j) (x i))
  have w (p : Space) (i) := u.ev_hi (ru_at (f := 37) (by simp) i (p := fun _ => p) measurable_const)
  --> w : ∀ (p : Space) (i : Fin 12), HI (fun x => ru 37 p (x i) * (u.v x * u.v x)) (u.ev fun x => ru 37 p (x i))
  have e : u.ev Wp = _ := ((((HI.sum univ fun i _ => .sum (Iio i) fun j _ => (R i j).add (R j i)).mul (1 / 2)).sub (.sum (range 3) fun A _ => (HI.sum univ fun i _ => w (pt 0 (zN A)) i).mul (ZN A))).sub (.sum univ fun i _ => w (pt 0 (par 1)) i)).eq fun _ => by
    --> x✝ : Cf
    --> ⊢ 1 / 2 * ∑ i, ∑ i_1 < i, (ru 36 (x✝ i_1) (x✝ i) * (u.v x✝ * u.v x✝) + ru 36 (x✝ i) (x✝ i_1) * (u.v x✝ * u.v x✝)) - ∑ i ∈ range 3, ZN i * ∑ i_1, ru 37 (pt 0 (zN i)) (x✝ i_1) * (u.v x✝ * u.v x✝) - ∑ i, ru 37 (pt 0 (par 1)) (x✝ i) * (u.v x✝ * u.v x✝) = Wp x✝ * (u.v x✝ * u.v x✝)
    simp only [Wp, ← add_mul, ← sum_mul, ← mul_assoc (ZN _)]; /-> ⊢ 1 / 2 * ((∑ i, ∑ i_1 < i, (ru 36 (x✝ i_1) (x✝ i) + ru 36 (x✝ i) (x✝ i_1))) * (u.v x✝ * u.v x✝)) - (∑ i ∈ range 3, ZN i * ∑ i_1, ru 37 (pt 0 (zN i)) (x✝ i_1)) * (u.v x✝ * u.v x✝) - (∑ i, ru 37 (pt 0 (par 1)) (x✝ i)) * (u.v x✝ * u.v x✝) = (1 / 2 * ∑ i, ∑ j < i, (ru 36 (x✝ j) (x✝ i) + ru 36 (x✝ i) (x✝ j)) - ∑ A ∈ range 3, ZN A * ∑ i, ru 37 (pt 0 (zN A)) (x✝ i) - ∑ i, ru 37 (pt 0 (par 1)) (x✝ i)) * (u.v x✝ * u.v x✝) -/ ring
  --> e : u.ev Wp = (1 / 2 * ∑ i, ∑ i_1 < i, ((u.ev fun x => ru 36 (x i_1) (x i)) + u.ev fun x => ru 36 (x i) (x i_1)) - ∑ i ∈ range 3, ZN i * ∑ i_1, u.ev fun x => ru 37 (pt 0 (zN i)) (x i_1)) - ∑ i, u.ev fun x => ru 37 (pt 0 (par 1)) (x i)
  have n (p : Space) := sum_le_sum fun i (_ : i ∈ univ) => (w p i).ale (u.coul i (p := fun _ => p) measurable_const fun _ _ => rfl).1 ((ae_np i p).mono fun x n => by
    --> p : Space;  i : Fin 12;  x✝ : i ∈ univ;  x : Cf;  n : x i ≠ p
    --> ⊢ ru 37 p (x i) * (u.v x * u.v x) ≤ 1 / ‖x i - p‖ * (u.v x * u.v x)
    have a := mg_pt0 F7.2.1 (by simp) F7.2.2.1 (norm_sub_pos_iff.2 n)
    --> a : -1 * (1 / ‖x i - p‖) + x0 20 + gs 37 (‖x i - p‖ ^ 2) - gs 12 (‖x i - p‖ ^ 2) - gs 12 (‖x i - p‖ ^ 2) ≤ 0
    rw [gs12, F7.2.2.2.2] at a; /-> a : -1 * (1 / ‖x i - p‖) + 0 + gs 37 (‖x i - p‖ ^ 2) - 0 - 0 ≤ 0 -/ exact mul_le_mul_of_nonneg_right (by rw [ru]; linarith) (mul_self_nonneg _))
  --> n : ∀ (p : Space), (∑ i, u.ev fun x => ru 37 p (x i)) ≤ ∑ i, u.ev fun x => 1 / ‖x i - p‖
  have m := sum_le_sum fun A (_ : A ∈ range 3) => mul_le_mul_of_nonneg_left (n (pt 0 (zN A))) (ZN_pos A)
  --> m : (∑ i ∈ range 3, ZN i * ∑ i_1, u.ev fun x => ru 37 (pt 0 (zN i)) (x i_1)) ≤ ∑ i ∈ range 3, ZN i * ∑ i_1, u.ev fun x => 1 / ‖x i_1 - pt 0 (zN i)‖
  have c {i j} (n : j ≠ i) := (u.coul i (measurable_pi_apply j) fun _ _ => update_of_ne n ..).2
  --> c : ∀ {i j : Fin 12}, j ≠ i → (u.ev fun x => 1 / ‖x i - x j‖) ≤ xe 19 * u.T i + u.ev fun x => ru 36 (x j) (x i)
  have s : ∑ i, ∑ j ∈ Iio i, 2 * u.ev (fun x => 1 / ‖x i - x j‖) ≤ ∑ i, ∑ j ∈ Iio i, (xe 19 * (u.T i + u.T j) + ((u.ev fun x => ru 36 (x j) (x i)) + u.ev fun x => ru 36 (x i) (x j))) :=
    sum_le_sum fun i _ => sum_le_sum fun j h => by
      --> i : Fin 12;  x✝ : i ∈ univ;  j : Fin 12;  h : j ∈ Iio i
      --> ⊢ (2 * u.ev fun x => 1 / ‖x i - x j‖) ≤ xe 19 * (u.T i + u.T j) + ((u.ev fun x => ru 36 (x j) (x i)) + u.ev fun x => ru 36 (x i) (x j))
      have a := c (mem_Iio.1 h).ne; have b := c (mem_Iio.1 h).ne'; simp only [fun x : Cf => norm_sub_rev (x j) (x i)] at b; /-> a : (u.ev fun x => 1 / ‖x i - x j‖) ≤ xe 19 * u.T i + u.ev fun x => ru 36 (x j) (x i);  b : (u.ev fun x => 1 / ‖x i - x j‖) ≤ xe 19 * u.T j + u.ev fun x => ru 36 (x i) (x j) -/ linarith
  have t := sum_Iio2 fun i _ => u.T i
  --> t : ∑ i, ∑ j < i, (u.T i + u.T j) = ∑ i, ∑ j, u.T i - ∑ i, u.T i
  simp only [sum_const, card_univ, Fintype.card_fin, nsmul_eq_mul, ← mul_sum, sum_add_distrib] at t s e
  --> t : ∑ x, ↑(#(Iio x)) * u.T x + ∑ x, ∑ x < x, u.T x = ↑12 * ∑ x, u.T x - ∑ x, u.T x
  --> s : (2 * ∑ i, ∑ i_1 < i, u.ev fun x => 1 / ‖x i - x i_1‖) ≤ xe 19 * (∑ x, ↑(#(Iio x)) * u.T x + ∑ x, ∑ x < x, u.T x) + ((∑ x, ∑ x_1 < x, u.ev fun x_2 => ru 36 (x_2 x_1) (x_2 x)) + ∑ x, ∑ x_1 < x, u.ev fun x_2 => ru 36 (x_2 x) (x_2 x_1))
  --> e : u.ev Wp = (1 / 2 * ((∑ x, ∑ x_1 < x, u.ev fun x_2 => ru 36 (x_2 x_1) (x_2 x)) + ∑ x, ∑ x_1 < x, u.ev fun x_2 => ru 36 (x_2 x) (x_2 x_1)) - …) - …
  rw [t] at s; push_cast at s
  --> s : … ≤ xe 19 * (12 * ∑ x, u.T x - ∑ x, u.T x) + …
  have r : NR (pt 0 (par 1)) = ∑ A ∈ range 3, ZN A / (par 1 - zN A) := sumc fun A _ => by
    --> A : ℕ;  x✝ : A < 3  ⊢ ZN A / ‖pt 0 (par 1) - RN A‖ = ZN A / (par 1 - zN A)
    rw [RN, n_ax, abs_of_pos]; have := F12.2.2.1; unfold zN; /-> this : 2 < par 1  ⊢ 0 < par 1 - if A = 0 then 1.472 else if A = 1 then -1.561 else -4.06 -/ split_ifs <;> linarith
  rw [en_eq, r, St.A]; simp only [RN]; /-> ⊢ (∑ i, u.T i + (((∑ i, ∑ j < i, u.ev fun x => 1 / ‖x i - x j‖) - ∑ A ∈ range 3, ZN A * ∑ i, u.ev fun x => 1 / ‖x i - pt 0 (zN A)‖) + ENN) - ∑ i, u.ev fun x => 1 / ‖x i - pt 0 (par 1)‖) + ∑ A ∈ range 3, ZN A / (par 1 - zN A) < E -/ linarith [n (pt 0 (par 1))]
lemma final {L E : ℝ} (hl : L ≤ LB) (hu : EU < E) : Claim L ∧ ¬Claim E := by
  obtain ⟨u, h⟩ := up2 hu
  --> u : St;  h : (Mol (pt 0 (par 1))).energy u.v < E
  have P : ∀ n ∈ nuclei, pt 0 (par 1) ≠ n.2 := (nuc_iff _).2 fun A _ e => by
    --> A : ℕ;  x✝ : A < 3;  e : pt 0 (par 1) = RN A  ⊢ False
    have e := congrArg (· 2) e; have := F12.2.2.1; simp only [RN, pt2, zN] at e; /-> e : par 1 = if A = 0 then 1.472 else if A = 1 then -1.561 else -4.06;  this : 2 < par 1 -/ split_ifs at e <;> linarith
  have a {p} (hp : ∀ n ∈ nuclei, p ≠ n.2) : L ∈ lowerBounds ((Mol p).energy '' {ψ | (Mol p).IsState ψ}) := by
    rintro _ ⟨v, ⟨a, b, c, d⟩, rfl⟩; /-> v : (Fin 12 → Space) → ℝ;  a : ContDiff ℝ (↑⊤) v;  b : HasCompactSupport v;  c : (Mol p).Allowed v;  d : ∫ (x : Fin 12 → Space), v x ^ 2 = 1  ⊢ L ≤ (Mol p).energy v -/ exact hl.trans (lowN ⟨v, a, b, c, d⟩ ((nuc_iff p).1 hp))
  have b : L ∈ lowerBounds ((fun p => (Mol p).groundEnergy) '' {p | ∀ n ∈ nuclei, p ≠ n.2}) := by
    rintro _ ⟨p, hp, rfl⟩; /-> p : Space;  hp : p ∈ {p | ∀ n ∈ nuclei, p ≠ n.2}  ⊢ L ≤ (fun p => (Mol p).groundEnergy) p -/ exact le_csInf ⟨_, u.v, u.is p, rfl⟩ (a hp)
  exact ⟨le_csInf ⟨_, _, P, rfl⟩ b, not_le.2 ((csInf_le ⟨L, b⟩ ⟨_, P, rfl⟩).trans_lt ((csInf_le ⟨L, a P⟩ ⟨u.v, u.is _, rfl⟩).trans_lt h))⟩
end
end
end Numerics
theorem main : Facts → Claim (-73.1965) ∧ ¬Claim (-69.85566) := fun h =>
  haveI : Fact Facts := ⟨h⟩
  Numerics.final (by rw [Numerics.LB]) Numerics.F12.2.2.2
```
